# Free energy of a random copolymer at an interface: bounds proved in Lean

## Problem

A directed polymer is a simple random walk S on the integers that starts at 0 and takes n steps. Each step is a monomer with a charge ω = ±1, independent and equally likely. Its side is +1 if the step lies above height 0, and −1 if it lies below. Given the charges, Z(n) is the average over the walk of exp(Σ charge × side), where the sum is over the monomers. The number is the quenched free energy: the limit of E[log Z(n)]/n, with the natural logarithm.

## Result

The exact value is between 0.2687977519254048185489293030745134 and 0.2687977519254048185489294122494181. The gap is 4.1e-25 of its size. This result is probabilistic: some of the numerical facts use random numbers, and the proof shows that the chance of a false bound passing is at most 10⁻⁹.

## The claim in Lean 4

```lean
import Mathlib

namespace Problem

noncomputable section

def sign (b : Bool) : ℤ := if b then 1 else -1

def height {n : ℕ} (s : Fin n → Bool) (t : ℕ) : ℤ := ∑ k : Fin n with k.val < t, sign (s k)

/-- The side of the step from time `t` to time `t + 1`. -/
def side {n : ℕ} (s : Fin n → Bool) (t : ℕ) : ℤ :=
  if 0 < height s t + height s (t + 1) then 1 else -1

def partition {n : ℕ} (ω : Fin n → Bool) : ℝ :=
  (∑ s : Fin n → Bool, Real.exp (∑ k : Fin n, (sign (ω k) : ℝ) * (side s k : ℝ))) / 2 ^ n

def meanLog (n : ℕ) : ℝ := (∑ ω : Fin n → Bool, Real.log (partition ω)) / 2 ^ n

end

end Problem

noncomputable def value : ℝ :=
  Filter.limsup (fun n : ℕ => Problem.meanLog n / (n : ℝ)) Filter.atTop

def Lower (b : ℝ) : Prop := b ≤ value

def Upper (b : ℝ) : Prop := value ≤ b
```

## Numerical facts for the lower bound

The proof assumes some finite numerical facts, as the proposition `Facts`, with their definitions in the namespace `Numerics`. They were checked in ball arithmetic by a generated program, which isn't shown.

Some assertions are random. `Passes d` says that those hold for a draw `d` of independent uniform numbers, whose law is `Chance.law`. Of them, `Facts` says only that they hold with probability above 10⁻⁹.

## Proof for the lower bound

Comments that start with `-->` or `/->` are Lean's own output: what is new in the first goal and its hypotheses before the next tactic, apart from very long entries. In them, … is a subterm that hasn't changed since that goal or hypothesis was last shown.

```lean
section -- C.Env


/-! Generated by tools/generate.py. -/

namespace Copolymer
set_option genInjectivity false
set_option genSizeOf false

lemma dead₁ (a b : ℕ) : (if 0 = 7 then a else b) = b := by simp
lemma dead₂ (a b : ℕ) (p) [Decidable p] : (if 0 = 7 ∧ p then a else b) = b := by simp
lemma dead₃ (a b : ℕ) (p) [Decidable p] : (if 0 + 0 = 7 ∧ p then a else b) = b := by simp
macro "clean" : tactic => `(tactic| simp only [↓dead₁, ↓dead₂, ↓dead₃])
open Lean Meta Elab.Term in
/-- From a proof of `∀ d, _ = let x := _; b`, the term `let x := _; fun d => b`. -/
elab "inward% " e:term : term => do
  forallTelescope (← inferType (← elabTerm e none)) fun ds t => letTelescope t.appArg! fun xs b => do
    mkLetFVars (usedLetOnly := false) (generalizeNondepLet := false) xs (← mkLambdaFVars ds b)

structure Trial (d : Chance.Draw) (out : ℝ) where
  letter : ℕ → ℕ
  letter_eq : ∀ (n : ℕ), letter n = ((((Chance.randint (Chance.part «d» «n») (0 : ℕ) (4 : ℕ)) + (1 : ℕ)) / (2 : ℕ)))
  path : ℕ → ℕ → ℕ → ℕ → ℕ → ℝ
  path_eq : ∀ (n : ℕ) (v : ℕ) (b : ℕ) (a : ℕ) (h : ℕ), path n v b a h = ((if («n» = … (the rest restates the numerics in Lean)

lemma open_trial (d : Chance.Draw) : Nonempty (Trial d (Numerics.trial d)) := by
  (unfold Numerics.trial; try beta_reduce); extract_lets -underBinder -merge letter form rowSum colSum minor ratio early late least; exact ⟨⟨letter
    , (by have h : letter = (value_of% letter) := rfl; /-> letter : ℕ → ℕ;  form : ℕ → ℕ → ℕ → ℕ → ℕ → ℝ;  rowSum colSum minor ratio : ℕ → ℕ → ℕ → ℝ;  early : ℝ;  late : ℕ;  least : ℝ  ⊢ ∀ (n : ℕ), letter n = (Chance.randint (Chance.part d n) 0 4 + 1) / 2 -/ as_aux_lemma => rewrite [h]; clear h; intros; /-> ⊢ (fun n => (Chance.randint (Chance.part d n) 0 4 + 1) / 2) n✝ = (Chance.randint (Chance.part d n✝) 0 4 + 1) / 2 -/ clean)
    , (Numerics.trial.path letter)
    , (by as_aux_lemma => exact fun n v b a h => (Numerics.trial.path.eq_def ..).trans (by clean))
    , form
    , (by have h : form = (value_of% form) := rfl; /-> letter : ℕ → ℕ;  form : ℕ → ℕ → ℕ → ℕ → ℕ → ℝ;  rowSum colSum minor ratio : ℕ → ℕ → ℕ → ℝ;  early : ℝ;  late : ℕ;  least : ℝ  ⊢ ∀ (n u a v b : ℕ), form n u a v b = if u = 1 then ∑ h ∈ Finset.range 56, Numerics.profile h * Numerics.trial.path letter n v b a h else Numerics.trial.path letter n v b a 0 -/ as_aux_lemma => rewrite [h]; clear h; intros; /-> ⊢ (fun n u a v b => …) n✝ u✝ a✝ v✝ b✝ = if u✝ = 1 then ∑ h ∈ Finset.range 56, Numerics.profile h * Numerics.trial.path letter n✝ v✝ b✝ a✝ h else Numerics.trial.path letter n✝ v✝ b✝ a✝ 0 -/ clean)
    , rowSum
    , (by have h : rowSum = (value_of% rowSum) := rfl; /-> letter : ℕ → ℕ;  form : ℕ → ℕ → ℕ → ℕ → ℕ → ℝ;  rowSum colSum minor ratio : ℕ → ℕ → ℕ → ℝ;  early : ℝ;  late : ℕ;  least : ℝ  ⊢ ∀ (n u a : ℕ), rowSum n u a = form n u a 0 0 + form n u a 0 1 -/ as_aux_lemma => rewrite [h]; clear h; intros; /-> ⊢ (fun n u a => form n u a 0 0 + form n u a 0 1) n✝ u✝ a✝ = form n✝ u✝ a✝ 0 0 + form n✝ u✝ a✝ 0 1 -/ clean)
    , colSum
    , (by have h : colSum = (value_of% colSum) := rfl; /-> letter : ℕ → ℕ;  form : ℕ → ℕ → ℕ → ℕ → ℕ → ℝ;  rowSum colSum minor ratio : ℕ → ℕ → ℕ → ℝ;  early : ℝ;  late : ℕ;  least : ℝ  ⊢ ∀ (n v b : ℕ), colSum n v b = form n 0 0 v b + form n 0 1 v b -/ as_aux_lemma => rewrite [h]; clear h; intros; /-> ⊢ (fun n v b => form n 0 0 v b + form n 0 1 v b) n✝ v✝ b✝ = form n✝ 0 0 v✝ b✝ + form n✝ 0 1 v✝ b✝ -/ clean)
    , minor
    , (by have h : minor = (value_of% minor) := rfl; /-> letter : ℕ → ℕ;  form : ℕ → ℕ → ℕ → ℕ → ℕ → ℝ;  rowSum colSum minor ratio : ℕ → ℕ → ℕ → ℝ;  early : ℝ;  late : ℕ;  least : ℝ  ⊢ ∀ (n a b : ℕ), minor n a b = |(rowSum n 0 0 + rowSum n 0 1) * form n 1 a 1 b - colSum n 1 b * rowSum n 1 a| -/ as_aux_lemma => rewrite [h]; clear h; intros; /-> ⊢ (fun n a b => …) n✝ a✝ b✝ = |(rowSum n✝ 0 0 + rowSum n✝ 0 1) * form n✝ 1 a✝ 1 b✝ - colSum n✝ 1 b✝ * rowSum n✝ 1 a✝| -/ clean)
    , ratio
    , (by have h : ratio = (value_of% ratio) := rfl; /-> letter : ℕ → ℕ;  form : ℕ → ℕ → ℕ → ℕ → ℕ → ℝ;  rowSum colSum minor ratio : ℕ → ℕ → ℕ → ℝ;  early : ℝ;  late : ℕ;  least : ℝ  ⊢ ∀ (n a b : ℕ), ratio n a b = minor n a b / (rowSum n 0 a * colSum n 0 b) -/ as_aux_lemma => rewrite [h]; clear h; intros; /-> ⊢ (fun n a b => …) n✝ a✝ b✝ = minor n✝ a✝ b✝ / (rowSum n✝ 0 a✝ * colSum n✝ 0 b✝) -/ clean)
    , early
    , (by have h : early = (value_of% early) := rfl; /-> letter : ℕ → ℕ;  form : ℕ → ℕ → ℕ → ℕ → ℕ → ℝ;  rowSum colSum minor ratio : ℕ → ℕ → ℕ → ℝ;  early : ℝ;  late : ℕ;  least : ℝ  ⊢ early = ∑ n ∈ Finset.range (Numerics.LENGTH + 1), min 1 (max (max (ratio n 0 0) (ratio n 0 1)) (max (ratio n 1 0) (ratio n 1 1))) -/ as_aux_lemma => rewrite [h]; clear h; /-> ⊢ … = ∑ n ∈ Finset.range (Numerics.LENGTH + 1), min 1 (max (max (ratio n 0 0) (ratio n 0 1)) (max (ratio n 1 0) (ratio n 1 1))) -/ rfl)
    , late
    , (by have h : late = (value_of% late) := rfl; /-> letter : ℕ → ℕ;  form : ℕ → ℕ → ℕ → ℕ → ℕ → ℝ;  rowSum colSum minor ratio : ℕ → ℕ → ℕ → ℝ;  early : ℝ;  late : ℕ;  least : ℝ  ⊢ late = Numerics.LENGTH - 1 -/ as_aux_lemma => rewrite [h]; clear h; /-> ⊢ Numerics.LENGTH - 1 = Numerics.LENGTH - 1 -/ rfl)
    , least
    , (by have h : least = (value_of% least) := rfl; as_aux_lemma => rewrite [h]; clear h; rfl), rfl⟩⟩

lemma state_eq (p : ℕ) : Numerics.state p = (let «j» : ℕ := («p» % (115 : ℕ)); let «site» : ℕ := (let «e» : ℕ := (Numerics.«origin» («p» / (115 : ℕ))); let «b» : ℕ := ((«e» / (3 : ℕ)) * (115 : ℕ)); (if ((«e» / (3 : ℕ)) < («p» / (115 : ℕ))) then (Numerics.«advance» («e» % (3 : ℕ)) «j» (if ((«p» ≤ … (the rest restates the numerics in Lean)

lemma successor_eq (e : ℕ) (j : ℕ) : Numerics.successor e j = (let «b» : ℕ := ((«e» / (3 : ℕ)) * (115 : ℕ)); (Numerics.«advance» («e» % (3 : ℕ)) «j» (Numerics.«state» ((«b» + (112 : ℕ)) + («e» % (3 : ℕ)))) (Numerics.«state» («b» + (((1 : ℕ) - «j») + («j» - (2 : ℕ))))) (Numerics.«state» («b» + «j»)) (Numerics.«state» («b» + («j» + (2 : ℕ)))))) :=
  (Numerics.successor.eq_def e j).trans (by clean)

structure Sketch (c : ℕ) (n : ℕ) (levels : ℕ) (X : ℕ → ℕ) (roughLast : ℕ → ℕ) (roughSteps : ℕ) (roughCode : ℕ → ℕ) (roughHead : ℕ → ℕ) (roughRaise : ℕ → ℕ) (sharpLast : ℕ → ℕ) (sharpSteps : ℕ) (sharpCode : ℕ → ℕ) (sharpHead : ℕ → ℕ) (sharpRaise : ℕ → ℕ) (net : ℕ → ℝ) (truncation : ℝ) (whole : ℕ → … (the rest restates the numerics in Lean)

structure Cell (c : ℕ) (out : Chance.Draw → ℝ) where
  n : ℕ
  n_eq : n = (Numerics.«cellNat» «c» (2 : ℕ))
  levels : ℕ
  levels_eq : levels = (Numerics.«cellNat» «c» (4 : ℕ))
  name : ℕ → ℕ
  name_eq : ∀ (i : ℕ), name i = ((((Numerics.«item» «c» «i») * (2 : ℕ)) + ((Numerics.«route» … (the rest restates the numerics in Lean)

lemma open_cell (c : ℕ) : Nonempty (Cell c (Numerics.cell c)) := by
  rewrite [show Numerics.cell c = inward% Numerics.cell.eq_def c from funext (Numerics.cell.eq_def c)]; extract_lets -underBinder -merge n levels name St tol blocks sink rowTotal lowSpan lowDot highSpan highDot keptBlock scaled coarse fine normalised X reachBlock blockSquares lost squares radius blur depth split roughSteps roughHeadBlock roughRaise sharpSteps sharpHeadBlock sharpRaise error net truncation whole misfits sketch shaped placed verdict; exact ⟨⟨n
    , (by have h : n = (value_of% n) := rfl; as_aux_lemma => rewrite [h]; clear h; rfl)
    , levels
    , (by have h : levels = (value_of% levels) := rfl; as_aux_lemma => rewrite [h]; clear h; rfl)
    , name
    , (by have h : name = (value_of% name) := rfl; as_aux_lemma => rewrite [h]; clear h; intros; clean)
    , St
    , (by have h : St = (value_of% St) := rfl; as_aux_lemma => rewrite [h]; clear h; intros; clean)
    , tol
    , blocks
    , sink
    , (by have h : sink = (value_of% sink) := rfl; as_aux_lemma => rewrite [h]; clear h; intros; clean)
    , rowTotal
    , (by have h : rowTotal = (value_of% rowTotal) := rfl; as_aux_lemma => rewrite [h]; clear h; intros; clean)
    , lowSpan
    , (by have h : lowSpan = (value_of% lowSpan) := rfl; as_aux_lemma => rewrite [h]; clear h; intros; clean)
    , lowDot
    , (by have h : lowDot = (value_of% lowDot) := rfl; as_aux_lemma => rewrite [h]; clear h; intros; clean)
    , highSpan
    , (by have h : highSpan = (value_of% highSpan) := rfl; as_aux_lemma => rewrite [h]; clear h; intros; clean)
    , highDot
    , (by have h : highDot = (value_of% highDot) := rfl; as_aux_lemma => rewrite [h]; clear h; intros; clean)
    , keptBlock
    , (by have h : keptBlock = (value_of% keptBlock) := rfl; as_aux_lemma => rewrite [h]; clear h; intros; clean)
    , (Numerics.cell.kept keptBlock)
    , (by as_aux_lemma => exact fun p => (Numerics.cell.kept.eq_def ..).trans (by clean))
    , scaled
    , (by have h : scaled = (value_of% scaled) := rfl; as_aux_lemma => rewrite [h]; clear h; intros; clean)
    , coarse
    , fine
    , normalised
    , (by have h : normalised = (value_of% normalised) := rfl; as_aux_lemma => rewrite [h]; clear h; intros; clean)
    , X
    , (by have h : X = (value_of% X) := rfl; as_aux_lemma => rewrite [h]; clear h; intros; clean)
    , reachBlock
    , (by have h : reachBlock = (value_of% reachBlock) := rfl; as_aux_lemma => rewrite [h]; clear h; intros; clean)
    , (Numerics.cell.reach reachBlock)
    , (by as_aux_lemma => exact fun p => (Numerics.cell.reach.eq_def ..).trans (by clean))
    , blockSquares
    , (by have h : blockSquares = (value_of% blockSquares) := rfl; as_aux_lemma => rewrite [h]; clear h; intros; clean)
    , lost
    , (by have h : lost = (value_of% lost) := rfl; as_aux_lemma => rewrite [h]; clear h; intros; clean)
    , squares
    , (by have h : squares = (value_of% squares) := rfl; as_aux_lemma => rewrite [h]; clear h; intros; clean)
    , radius
    , blur
    , (by have h : blur = (value_of% blur) := rfl; as_aux_lemma => rewrite [h]; clear h; intros; clean)
    , depth
    , split
    , (Numerics.cell.roughLast depth split)
    , roughSteps
    , (Numerics.cell.roughCode tol reachBlock radius depth split)
    , roughHeadBlock
    , (by have h : roughHeadBlock = (value_of% roughHeadBlock) := rfl; as_aux_lemma => rewrite [h]; clear h; intros; clean)
    , (Numerics.cell.roughHead roughHeadBlock)
    , (by as_aux_lemma => exact fun p => (Numerics.cell.roughHead.eq_def ..).trans (by clean))
    , roughRaise
    , (by have h : roughRaise = (value_of% roughRaise) := rfl; as_aux_lemma => rewrite [h]; clear h; intros; clean)
    , (Numerics.cell.sharpLast split)
    , sharpSteps
    , (Numerics.cell.sharpCode tol reachBlock radius split)
    , sharpHeadBlock
    , (by have h : sharpHeadBlock = (value_of% sharpHeadBlock) := rfl; as_aux_lemma => rewrite [h]; clear h; intros; clean)
    , (Numerics.cell.sharpHead sharpHeadBlock)
    , (by as_aux_lemma => exact fun p => (Numerics.cell.sharpHead.eq_def ..).trans (by clean))
    , sharpRaise
    , (by have h : sharpRaise = (value_of% sharpRaise) := rfl; as_aux_lemma => rewrite [h]; clear h; intros; clean)
    , error
    , (by have h : error = (value_of% error) := rfl; as_aux_lemma => rewrite [h]; clear h; intros; clean)
    , net
    , (by have h : net = (value_of% net) := rfl; as_aux_lemma => rewrite [h]; clear h; intros; clean)
    , truncation
    , (by have h : truncation = (value_of% truncation) := rfl; as_aux_lemma => rewrite [h]; clear h; rfl)
    , whole
    , misfits
    , (by have h : misfits = (value_of% misfits) := rfl; as_aux_lemma => rewrite [h]; clear h; intros; clean)
    , sketch
    , (by have h : sketch = (value_of% sketch) := rfl; as_aux_lemma => rewrite [h]; clear h; exact fun e => by (try beta_reduce); extract_lets -underBinder -merge guarded differ spaced joined sharpProbe roughProbe bias roughBase roughSpan roughDot roughFactor copied sharpBase sharpSpan sharpDot sharpFactor result batch batches size; exact ⟨⟨guarded   , (by have h : guarded = (value_of% guarded) := rfl; as_aux_lemma => rewrite [h]; clear h; intros; clean)   , differ   , (by have h : differ = (value_of% differ) := rfl; as_aux_lemma => rewrite [h]; clear h; intros; clean)   , spaced   , (by have  … (2532 more characters)
    , shaped
    , (by have h : shaped = (value_of% shaped) := rfl; as_aux_lemma => rewrite [h]; clear h; intros; clean)
    , placed
    , (by have h : placed = (value_of% placed) := rfl; as_aux_lemma => rewrite [h]; clear h; intros; clean)
    , verdict
    , (by have h : verdict = (value_of% verdict) := rfl; as_aux_lemma => rewrite [h]; clear h; intros; clean), by as_aux_lemma => exact fun _ => rfl⟩⟩

-- Left out here: 19 repetitive declarations (rest_eq, fetch, winograd, …, Pass).

lemma pass_of {d} (h : Passes d) : Pass d := ⟨h.1, h.2.1⟩

lemma ok_of (h : Facts) : Ok ∧ (1 : ℝ) / 10 ^ 9 < Chance.law.real {d | Pass d} :=
  ⟨⟨h.1, h.2.1, h.2.2.1, h.2.2.2.1, h.2.2.2.2.1, h.2.2.2.2.2.1, h.2.2.2.2.2.2.1, h.2.2.2.2.2.2.2.1, h.2.2.2.2.2.2.2.2.1, h.2.2.2.2.2.2.2.2.2.1, h.2.2.2.2.2.2.2.2.2.2.1, h.2.2.2.2.2.2.2.2.2.2.2.1, h.2.2.2.2.2.2.2.2.2.2.2.2.1, h.2.2.2.2.2.2.2.2.2.2.2.2.2.1, h.2.2.2.2.2.2.2.2.2.2.2.2.2.2.1, h.2.2.2.2.2.2.2.2.2.2.2.2.2.2.2.1, h.2.2.2.2.2.2.2.2.2.2.2.2.2.2.2.2.1, h.2.2.2.2.2.2.2.2.2.2.2.2.2.2.2.2.2.1, h.2.2.2.2.2.2.2.2.2.2.2.2.2.2.2.2.2.2.1, h.2.2.2.2.2.2.2.2.2.2.2.2.2.2.2.2.2.2.2.1, h.2.2.2.2.2.2.2.2.2.2.2.2.2.2.2.2.2.2.2.2.1, h.2.2.2.2.2.2.2.2.2.2.2.2.2.2.2.2.2.2.2.2.2.1, h.2.2.2.2.2.2.2.2.2.2.2.2.2.2.2.2.2.2.2.2.2.2.1, h.2.2.2.2.2.2.2.2.2.2.2.2.2.2.2.2.2.2.2.2.2.2.2.1, h.2.2.2.2.2.2.2.2.2.2.2.2.2.2.2.2.2.2.2.2.2.2.2.2.1, h.2.2.2.2.2.2.2.2.2.2.2.2.2.2.2.2.2.2.2.2.2.2.2.2.2.1, h.2.2.2.2.2.2.2.2.2.2.2.2.2.2.2.2.2.2.2.2.2.2.2.2.2.2.1, h.2.2.2.2.2.2.2.2.2.2.2.2.2.2.2.2.2.2.2.2.2.2.2.2.2.2.2.1, h.2.2.2.2.2.2.2.2.2.2.2.2.2.2.2.2.2.2.2.2.2.2.2.2.2.2.2.2.1, h.2.2.2.2.2.2.2.2.2.2.2.2.2.2.2.2.2.2.2.2.2.2.2.2.2.2.2.2.2.1, h.2.2.2.2.2.2.2.2.2.2.2.2.2.2.2.2.2.2.2.2.2.2.2.2.2.2.2.2.2.2.1, h.2.2.2.2.2.2.2.2.2.2.2.2.2.2.2.2.2.2.2.2.2.2.2.2.2.2.2.2.2.2.2.1, h.2.2.2.2.2.2.2.2.2.2.2.2.2.2.2.2.2.2.2.2.2.2.2.2.2.2.2.2.2.2.2.2.1, h.2.2.2.2.2.2.2.2.2.2.2.2.2.2.2.2.2.2.2.2.2.2.2.2.2.2.2.2.2.2.2.2.2.1⟩,
    h.2.2.2.2.2.2.2.2.2.2.2.2.2.2.2.2.2.2.2.2.2.2.2.2.2.2.2.2.2.2.2.2.2.2.1.trans_le (MeasureTheory.measureReal_mono fun _ => pass_of)⟩

end Copolymer
end

section -- C.Energy


/-! Double sums against a kernel, and positive semidefinite kernels. -/

noncomputable section
namespace Copolymer
open Finset Real

variable {ι κ : Type} [Fintype ι] [Fintype κ] {u : ι → ℝ} {v : κ → ℝ}

/-- The mutual energy of the weights `u` and `v`. -/
def en (u : ι → ℝ) (v : κ → ℝ) (k : ι → κ → ℝ) : ℝ := ∑ i, ∑ j, u i * v j * k i j

lemma en_add (k l : ι → κ → ℝ) : en u v (fun i j => k i j + l i j) = en u v k + en u v l := by
  simp [en, mul_add, sum_add_distrib]

lemma en_sub (k l : ι → κ → ℝ) : en u v (fun i j => k i j - l i j) = en u v k - en u v l := by
  simp [en, mul_sub]

lemma en_neg (k : ι → κ → ℝ) : en u v (fun i j => -k i j) = -en u v k := by simp [en]

lemma en_mul (c : ℝ) (k : ι → κ → ℝ) : en u v (fun i j => c * k i j) = c * en u v k := by
  simp [en, mul_sum, mul_left_comm c]

lemma en_comm (k : ι → κ → ℝ) : en u v k = en v u fun j i => k i j := by
  rw [en, sum_comm]; /-> ⊢ ∑ y, ∑ x, u x * v y * k x y = en v u fun j i => k i j -/ simp [en, mul_comm]

lemma en_prod (f : ι → ℝ) (g : κ → ℝ) :
    en u v (fun i j => f i * g j) = (∑ i, u i * f i) * ∑ j, v j * g j := by
  simp only [en, sum_mul_sum, mul_mul_mul_comm (u _) (v _)]

lemma en_mod (hu : ∑ i, u i = 0) (hv : ∑ j, v j = 0) {k l : ι → κ → ℝ} (f : ι → ℝ) (g : κ → ℝ)
    (h : ∀ i j, k i j = l i j + f i * 1 + 1 * g j) : en u v k = en u v l := by
  rw [funext₂ h, en_add, en_add, en_prod, en_prod]; /-> ⊢ en u v l + (∑ i, u i * f i) * ∑ j, v j * 1 + (∑ i, u i * 1) * ∑ j, v j * g j = en u v l -/ simp [hu, hv]

lemma en_hasSum {f : ℕ → ι → κ → ℝ} {k : ι → κ → ℝ} (h : ∀ i j, HasSum (f · i j) (k i j)) :
    HasSum (fun n => en u v (f n)) (en u v k) :=
  hasSum_sum fun i _ => hasSum_sum fun j _ => (h i j).mul_left _

structure Psd (k : ι → ι → ℝ) : Prop where
  symm : ∀ i j, k i j = k j i
  nonneg : ∀ u, 0 ≤ en u u k

variable {k l : ι → ι → ℝ}

lemma psd_iff : Psd k ↔ (Matrix.of k).PosSemidef := by
  have (u : ι → ℝ) : star u ⬝ᵥ (Matrix.of k).mulVec u = en u u k := by
    simp [en, dotProduct, Matrix.mulVec, mul_sum, mul_assoc, mul_comm (k _ _)]
  simp only [Matrix.posSemidef_iff_dotProduct_mulVec, this]
  --> ⊢ Psd k ↔ (Matrix.of k).IsHermitian ∧ ∀ (x : ι → ℝ), 0 ≤ en x x k
  exact ⟨fun h => ⟨funext₂ fun i j => h.symm j i, h.2⟩, fun h => ⟨fun i j => h.1.apply j i, h.2⟩⟩

lemma Psd.mul (hk : Psd k) (hl : Psd l) : Psd fun i j => k i j * l i j :=
  psd_iff.2 ((psd_iff.1 hk).hadamard (psd_iff.1 hl))

lemma Psd.congr (hk : Psd k) (h : ∀ i j, k i j = l i j) : Psd l := funext₂ h ▸ hk

lemma Psd.rankOne {c : ℝ} (hc : 0 ≤ c) (f : ι → ℝ) : Psd fun i j => c * (f i * f j) :=
  ⟨fun i j => by ring, fun u => by rw [en_mul, en_prod]; /-> ⊢ 0 ≤ c * ((∑ i, u i * f i) * ∑ j, u j * f j) -/ exact mul_nonneg hc (mul_self_nonneg _)⟩

lemma Psd.bilin {V : Type} [AddCommGroup V] [Module ℝ V] (B : V →ₗ[ℝ] V →ₗ[ℝ] ℝ)
    (h : ∀ x y, B x y = B y x) (h0 : ∀ x, 0 ≤ B x x) (s : ι → V) : Psd fun i j => B (s i) (s j) := by
  refine ⟨fun i j => h _ _, fun u => (h0 (∑ i, u i • s i)).trans_eq ?_⟩
  --> u : ι → ℝ  ⊢ (B (∑ i, u i • s i)) (∑ i, u i • s i) = en u u fun i j => (B (s i)) (s j)
  rw [en_comm]; /-> ⊢ (B (∑ i, u i • s i)) (∑ i, u i • s i) = en u u fun j i => (B (s i)) (s j) -/ simp [en, mul_sum, mul_assoc]

lemma Psd.pow (hk : Psd k) : ∀ n : ℕ, Psd fun i j => k i j ^ n
  | 0 => (Psd.rankOne zero_le_one 1).congr (by simp)
  | n + 1 => (hk.pow n).mul hk

lemma Psd.abs_lt (hk : Psd k) (h : ∀ i, k i i < 1) (i j : ι) : |k i j| < 1 := by
  classical
  have a (c : ℝ) := hk.nonneg (Pi.single i 1 + Pi.single j c)
  --> a : ∀ (c : ℝ), 0 ≤ en (Pi.single i 1 + Pi.single j c) (Pi.single i 1 + Pi.single j c) k
  simp [en, add_mul, mul_add, sum_add_distrib, Pi.single_apply] at a
  --> a : ∀ (c : ℝ), 0 ≤ k i i + c * k j i + (c * k i j + c * c * k j j)
  rw [_root_.abs_lt]; /-> ⊢ -1 < k i j ∧ k i j < 1 -/ constructor <;> linarith [a 1, a (-1), h i, h j, hk.symm i j]

lemma Psd.inv (hk : Psd k) (h : ∀ i, k i i < 1) : Psd fun i j => (1 - k i j)⁻¹ :=
  ⟨fun i j => by rw [hk.symm], fun u =>
    (en_hasSum fun i j => hasSum_geometric_of_abs_lt_one (hk.abs_lt h i j)).nonneg
      fun n => (hk.pow n).2 u⟩

lemma en_log (h : ∀ i j, |k i j| < 1) :
    HasSum (fun n : ℕ => (n + 1 : ℝ)⁻¹ * en u u fun i j => k i j ^ (n + 1))
      (en u u fun i j => -log (1 - k i j)) := by
  simpa only [div_eq_inv_mul, en_mul] using
    en_hasSum (u := u) (v := u) fun i j => hasSum_pow_div_log_of_abs_lt_one (h i j)

lemma Psd.log_le (hk : Psd k) (h : ∀ i, k i i < 1) {c : ℝ} (h0 : 0 ≤ c) (h1 : c ≤ 1) :
    en u u (fun i j => -log (1 - c * k i j)) ≤ c * en u u fun i j => -log (1 - k i j) := by
  refine hasSum_le (fun n => ?_) (en_log fun i j => ?_) ((en_log (hk.abs_lt h)).mul_left c)
  --> n : ℕ
  --> ⊢ ((↑n + 1)⁻¹ * en u u fun i j => (c * k i j) ^ (n + 1)) ≤ c * ((↑n + 1)⁻¹ * en u u fun i j => k i j ^ (n + 1))
  · have := (hk.pow (n + 1)).2 u
    --> this : 0 ≤ en u u fun i j => k i j ^ (n + 1)
    simp only [mul_pow, en_mul, mul_left_comm c]
    --> ⊢ (↑n + 1)⁻¹ * (c ^ (n + 1) * en u u fun i j => k i j ^ (n + 1)) ≤ (↑n + 1)⁻¹ * (c * en u u fun i j => k i j ^ (n + 1))
    gcongr; /-> ⊢ c ^ (n + 1) ≤ c -/ exact pow_le_of_le_one h0 h1 (by simp)
  --> i j : ι  ⊢ |c * k i j| < 1
  · rw [abs_mul, abs_of_nonneg h0]; /-> ⊢ c * |k i j| < 1 -/ nlinarith [hk.abs_lt h i j, abs_nonneg (k i j)]

lemma Psd.log_nonneg (hk : Psd k) (h : ∀ i, k i i < 1) : 0 ≤ en u u fun i j => -log (1 - k i j) :=
  (en_log (hk.abs_lt h)).nonneg fun n => mul_nonneg (by positivity) ((hk.pow _).2 u)

end Copolymer
end
end

section -- C.Lorentz


/-! Lorentz cones, their Dirichlet norms, and a Grunsky inequality for bilinear forms that are
positive on two of them. -/

noncomputable section
namespace Copolymer
open Finset Real Filter Topology

variable {ι κ V : Type} [Fintype ι] [Fintype κ] [AddCommGroup V] [Module ℝ V]

structure Lor (V : Type) [AddCommGroup V] [Module ℝ V] where
  Q : V →ₗ[ℝ] V →ₗ[ℝ] ℝ
  p : V
  symm : ∀ s t, Q s t = Q t s
  pos : 0 < Q p p
  rev : ∀ s t, 0 < Q s s → Q s s * Q t t ≤ Q s t ^ 2

namespace Lor
variable (A : Lor V)

/-- The open forward cone. -/
def In (s : V) : Prop := 0 < A.Q s s ∧ 0 < A.Q A.p s

/-- A measure of mass zero in the cone. -/
def Holds (u : ι → ℝ) (s : ι → V) : Prop := ∑ i, u i = 0 ∧ ∀ i, A.In (s i)

def energy (u : ι → ℝ) (s : ι → V) : ℝ := en u u fun i j => -log (A.Q (s i) (s j))

def norm (u : ι → ℝ) (s : ι → V) : ℝ := √(A.energy u s)

def chart (z x y : V) : ℝ := 1 - A.Q x y * A.Q z z / (A.Q z x * A.Q z y)

variable {A} {B : Lor V} {u : ι → ℝ} {v : κ → ℝ} {s : ι → V} {t : κ → V} {x y z : V}

lemma in_p : A.In A.p := ⟨A.pos, A.pos⟩

lemma In.pos (hx : A.In x) (hy : A.In y) : 0 < A.Q x y := by
  have h := A.rev A.p (A.Q A.p y • x - A.Q A.p x • y) A.pos
  --> h : (A.Q A.p) A.p * (A.Q ((A.Q A.p) y • x - (A.Q A.p) x • y)) ((A.Q A.p) y • x - (A.Q A.p) x • y) ≤ (A.Q A.p) ((A.Q A.p) y • x - (A.Q A.p) x • y) ^ 2
  simp [A.symm y x, mul_comm (A.Q A.p y) (A.Q A.p x)] at h
  --> h : (A.Q A.p) A.p * ((A.Q A.p) y * ((A.Q A.p) y * (A.Q x) x - (A.Q A.p) x * (A.Q x) y) - (A.Q A.p) x * ((A.Q A.p) y * (A.Q x) y - (A.Q A.p) x * (A.Q y) y)) ≤ 0
  have := nonpos_of_mul_nonpos_right h A.pos
  --> this : (A.Q A.p) y * ((A.Q A.p) y * (A.Q x) x - (A.Q A.p) x * (A.Q x) y) - (A.Q A.p) x * ((A.Q A.p) y * (A.Q x) y - (A.Q A.p) x * (A.Q y) y) ≤ 0
  refine pos_of_mul_pos_right ?_ (mul_pos hx.2 hy.2).le
  --> ⊢ 0 < (A.Q A.p) x * (A.Q A.p) y * (A.Q x) y
  linarith [mul_pos hx.1 (mul_pos hy.2 hy.2), mul_pos hy.1 (mul_pos hx.2 hx.2)]

lemma In.of_pos (hz : A.In z) (h : 0 < A.Q x x) (h' : 0 < A.Q z x) : A.In x := by
  refine ⟨h, ?_⟩
  --> ⊢ 0 < (A.Q A.p) x
  rcases lt_trichotomy (A.Q A.p x) 0 with e | e | e
  --> e : (A.Q A.p) x < 0
  · have := hz.pos (y := -x) (by simp [In, h, e]); simp at this; /-> this : (A.Q z) x < 0 -/ linarith
  --> e : (A.Q A.p) x = 0
  · nlinarith [A.rev A.p x A.pos, A.pos]
  --> e : 0 < (A.Q A.p) x
  · exact e

lemma In.vanish (hx : A.In x) (f : V →ₗ[ℝ] ℝ) (h : ∀ y, A.In y → 0 ≤ f y) (e : f x = 0) (z) : f z = 0 := by
  have k (g : ℝ → ℝ) (c : Continuous g) (p : 0 < g 0) := (c.tendsto 0).eventually_const_lt p
  --> k : ∀ (g : ℝ → ℝ), Continuous g → 0 < g 0 → ∀ᶠ (a : ℝ) in 𝓝 0, 0 < g a
  refine IsLocalMin.hasDerivAt_eq_zero (a := 0) ?_ (hasDerivAt_mul_const _)
  --> ⊢ IsLocalMin (fun x => x * f z) 0
  filter_upwards [k (fun d => A.Q (x + d • z) (x + d • z)) (by simp; fun_prop) (by simpa using hx.1),
    k (fun d => A.Q A.p (x + d • z)) (by simp; fun_prop) (by simpa using hx.2)] with d a b
  --> d : ℝ;  a : 0 < (A.Q (x + d • z)) (x + d • z);  b : 0 < (A.Q A.p) (x + d • z)  ⊢ 0 * f z ≤ d * f z
  simpa [e] using h _ ⟨a, b⟩

lemma chart_psd (hz : A.In z) (hs : ∀ i, A.In (s i)) : Psd fun i j => A.chart z (s i) (s j) := by
  refine (Psd.bilin ((A.Q z).smulRight (A.Q z) - A.Q z z • A.Q) (fun x y => ?_) (fun x => ?_)
    fun i => (A.Q z (s i))⁻¹ • s i).congr fun i j => ?_
  --> x y : V
  --> ⊢ (((A.Q z).smulRight (A.Q z) - (A.Q z) z • A.Q) x) y = (((A.Q z).smulRight (A.Q z) - (A.Q z) z • A.Q) y) x
  · simp [A.symm x y, mul_comm]
  --> x : V  ⊢ 0 ≤ (((A.Q z).smulRight (A.Q z) - (A.Q z) z • A.Q) x) x
  · simpa [sq] using A.rev z x hz.1
  --> i j : ι
  --> ⊢ (((A.Q z).smulRight (A.Q z) - (A.Q z) z • A.Q) (((A.Q z) (s i))⁻¹ • s i)) (((A.Q z) (s j))⁻¹ • s j) = A.chart z (s i) (s j)
  · have := hz.pos (hs i); have := hz.pos (hs j); simp [chart]; /-> this✝ : 0 < (A.Q z) (s i);  this : 0 < (A.Q z) (s j)  ⊢ ((A.Q z) (s j))⁻¹ * (((A.Q z) (s i))⁻¹ * ((A.Q z) (s i) * (A.Q z) (s j) - (A.Q z) z * (A.Q (s i)) (s j))) = 1 - (A.Q (s i)) (s j) * (A.Q z) z / ((A.Q z) (s i) * (A.Q z) (s j)) -/ field_simp

lemma chart_lt (hz : A.In z) (hx : A.In x) : A.chart z x x < 1 := by
  have := hz.pos hx; have := hz.1; have := hx.1; /-> this✝¹ : 0 < (A.Q z) x;  this✝ : 0 < (A.Q z) z;  this : 0 < (A.Q x) x -/ exact sub_lt_self _ (by positivity)

lemma Holds.energy_eq (h : A.Holds u s) (hz : A.In z) :
    A.energy u s = en u u fun i j => -log (1 - A.chart z (s i) (s j)) := by
  refine en_mod h.1 h.1 (fun i => log (A.Q z z) - log (A.Q z (s i))) (fun i => -log (A.Q z (s i)))
    fun i j => ?_
  --> i j : ι
  --> ⊢ -log ((A.Q (s i)) (s j)) = -log (1 - A.chart z (s i) (s j)) + (log ((A.Q z) z) - log ((A.Q z) (s i))) * 1 + 1 * -log ((A.Q z) (s j))
  simp [chart, log_div, log_mul, (hz.pos (h.2 _)).ne', ((h.2 i).pos (h.2 j)).ne', hz.1.ne']; /-> ⊢ -log ((A.Q (s i)) (s j)) = log ((A.Q z) (s i)) + log ((A.Q z) (s j)) - (log ((A.Q (s i)) (s j)) + log ((A.Q z) z)) + … + -log ((A.Q z) (s j)) -/ ring

lemma Holds.nonneg (h : A.Holds u s) : 0 ≤ A.energy u s :=
  h.energy_eq in_p ▸ (chart_psd in_p h.2).log_nonneg fun i => chart_lt in_p (h.2 i)

lemma cauchy (hs : A.Holds u s) (ht : A.Holds v t) :
    |en u v fun i j => log (A.Q (s i) (t j))| ≤ A.norm u s * A.norm v t := by
  have := discrim_le_zero (a := A.energy u s) (c := A.energy v t)
      (b := en u v (fun i j => -log (A.Q (s i) (t j))) + en v u fun j i => -log (A.Q (t j) (s i)))
      fun c => by
    --> c : ℝ
    --> ⊢ 0 ≤ A.energy u s * (c * c) + ((en u v fun i j => -log ((A.Q (s i)) (t j))) + en v u fun j i => -log ((A.Q (t j)) (s i))) * c + A.energy v t
    have h : A.Holds (Sum.elim (c • u) v) (Sum.elim s t) := by
      simp [Holds, ← mul_sum, hs.1, ht.1, hs.2, ht.2]
    refine h.nonneg.trans_eq ?_
    --> ⊢ A.energy (Sum.elim (c • u) v) (Sum.elim s t) = …
    simp only [energy, en, Fintype.sum_sum_type, Sum.elim_inl, Sum.elim_inr, sum_add_distrib,
      Pi.smul_apply, smul_eq_mul, mul_assoc c, mul_left_comm (u _) c, mul_left_comm (v _) c, ← mul_sum]
    ring
  --> this : discrim (A.energy u s) ((en u v fun i j => -log ((A.Q (s i)) (t j))) + en v u fun j i => -log ((A.Q (t j)) (s i))) (A.energy v t) ≤ 0
  rw [en_comm (u := v)] at this
  --> this : discrim (A.energy u s) (… + en u v fun j i => -log ((A.Q (t i)) (s j))) (A.energy v t) ≤ 0
  simp only [A.symm (t _), en_neg, discrim] at this
  --> this : ((-en u v fun i j => log ((A.Q (s i)) (t j))) + -en u v fun i j => log ((A.Q (s i)) (t j))) ^ 2 - 4 * A.energy u s * A.energy v t ≤ 0
  rw [norm, norm, ← sqrt_mul hs.nonneg]
  --> ⊢ |en u v fun i j => log ((A.Q (s i)) (t j))| ≤ √(A.energy u s * A.energy v t)
  exact abs_le_sqrt (by linarith)

/-- The S-lemma. -/
lemma multiplier (P : V →ₗ[ℝ] V →ₗ[ℝ] ℝ) {c : ℝ} (h : ∀ x, A.In x → c * A.Q x x ≤ P x x) :
    ∃ l, c ≤ l ∧ ∀ x, l * A.Q x x ≤ P x x := by
  have unit (x) (hx : 0 < A.Q x x) : c ≤ P x x / A.Q x x := by
    rw [le_div_iff₀ hx]
    --> ⊢ c * (A.Q x) x ≤ (P x) x
    rcases lt_trichotomy (A.Q A.p x) 0 with e | e | e
    --> e : (A.Q A.p) x < 0
    · simpa using h (-x) (by simp [In, hx, e])
    --> e : (A.Q A.p) x = 0
    · nlinarith [A.rev A.p x A.pos, A.pos]
    --> e : 0 < (A.Q A.p) x
    · exact h x ⟨hx, e⟩
  obtain ⟨l, h1, h2⟩ := Real.exists_isGLB (s := (fun x => P x x / A.Q x x) '' {x | 0 < A.Q x x})
    ⟨_, A.p, A.pos, rfl⟩ ⟨c, Set.forall_mem_image.2 unit⟩
  --> l : ℝ;  h1 : l ∈ lowerBounds ((fun x => (P x) x / (A.Q x) x) '' {x | 0 < (A.Q x) x})
  --> h2 : l ∈ upperBounds (lowerBounds ((fun x => (P x) x / (A.Q x) x) '' {x | 0 < (A.Q x) x}))
  have low (x) (hx : 0 < A.Q x x) := (le_div_iff₀ hx).1 (h1 ⟨x, hx, rfl⟩)
  --> low : ∀ (x : V), 0 < (A.Q x) x → l * (A.Q x) x ≤ (P x) x
  refine ⟨l, h2 (Set.forall_mem_image.2 unit), fun y => (lt_or_ge 0 _).elim (low y) fun hy => ?_⟩
  --> y : V;  hy : (A.Q y) y ≤ 0  ⊢ l * (A.Q y) y ≤ (P y) y
  suffices (l - P y y) / (1 - A.Q y y) ≤ l by rw [div_le_iff₀ (by linarith)] at this; /-> this : l - (P y) y ≤ l * (1 - (A.Q y) y) -/ linarith
  refine h2 (Set.forall_mem_image.2 fun x (hx : 0 < A.Q x x) => ?_)
  --> x : V;  hx : 0 < (A.Q x) x  ⊢ (l - (P y) y) / (1 - (A.Q y) y) ≤ (P x) x / (A.Q x) x
  rw [div_le_div_iff₀ (by linarith) hx]
  --> ⊢ (l - (P y) y) * (A.Q x) x ≤ (P x) x * (1 - (A.Q y) y)
  obtain ⟨r, r0, hr⟩ : ∃ r, |A.Q x y| < r ∧ r ^ 2 = A.Q x y ^ 2 + A.Q x x * (1 - A.Q y y) :=
    ⟨_, lt_sqrt_of_sq_lt (by rw [sq_abs]; nlinarith), sq_sqrt (by nlinarith)⟩
  have key (r) (hr : r ^ 2 = A.Q x y ^ 2 + A.Q x x * (1 - A.Q y y)) (w)
      (hw : w = A.Q x x • y + (r - A.Q x y) • x) : l * A.Q x x ^ 2 ≤ P w w := by
    have e : A.Q w w = A.Q x x ^ 2 := by simp [hw, A.symm y x]; /-> ⊢ (A.Q x) x * ((A.Q x) x * (A.Q y) y + (r - (A.Q x) y) * (A.Q x) y) + (r - (A.Q x) y) * ((A.Q x) x * (A.Q x) y + (r - (A.Q x) y) * (A.Q x) x) = (A.Q x) x ^ 2 -/ linear_combination A.Q x x * hr
    exact e ▸ low w (e ▸ pow_pos hx 2)
  rw [abs_lt] at r0
  --> r0 : -r < (A.Q x) y ∧ (A.Q x) y < r
  have a := mul_le_mul_of_nonneg_left (key r hr _ rfl) (by linarith : 0 ≤ r + A.Q x y)
  --> a : (r + (A.Q x) y) * (l * (A.Q x) x ^ 2) ≤ (r + (A.Q x) y) * (P ((A.Q x) x • y + (r - (A.Q x) y) • x)) ((A.Q x) x • y + (r - (A.Q x) y) • x)
  have b := mul_le_mul_of_nonneg_left (key (-r) (by linarith) _ rfl) (by linarith : 0 ≤ r - A.Q x y)
  --> b : (r - (A.Q x) y) * (l * (A.Q x) x ^ 2) ≤ (r - (A.Q x) y) * (P ((A.Q x) x • y + (-r - (A.Q x) y) • x)) ((A.Q x) x • y + (-r - (A.Q x) y) • x)
  simp only [map_add, map_smul, LinearMap.add_apply, LinearMap.smul_apply, smul_eq_mul] at a b
  --> a : … ≤ (r + (A.Q x) y) * ((A.Q x) x * ((A.Q x) x * (P y) y + (r - (A.Q x) y) * (P x) y) + (r - (A.Q x) y) * ((A.Q x) x * (P y) x + (r - (A.Q x) y) * (P x) x))
  --> b : … ≤ (r - (A.Q x) y) * ((A.Q x) x * ((A.Q x) x * (P y) y + (-r - (A.Q x) y) * (P x) y) + (-r - (A.Q x) y) * ((A.Q x) x * (P y) x + (-r - (A.Q x) y) * (P x) x))
  refine le_of_mul_le_mul_left ?_ (mul_pos (by linarith : 0 < 2 * r) hx)
  --> ⊢ 2 * r * (A.Q x) x * ((l - (P y) y) * (A.Q x) x) ≤ 2 * r * (A.Q x) x * ((P x) x * (1 - (A.Q y) y))
  linear_combination a + b + 2 * r * P x x * hr

lemma energy_map (Z : V →ₗ[ℝ] V) {c : ℝ} (hc : 0 < c) (ht : B.Holds v t)
    (h : ∀ x, B.In x → c * B.Q x x ≤ A.Q (Z x) (Z x)) (hZ : ∀ j, A.In (Z (t j))) :
    A.energy v (fun j => Z (t j)) ≤ B.energy v t := by
  obtain ⟨l, hl, h⟩ := multiplier (A.Q.compl₁₂ Z Z) h
  --> l : ℝ;  hl : c ≤ l;  h : ∀ (x : V), l * (B.Q x) x ≤ ((A.Q.compl₁₂ Z Z) x) x
  replace hl := hc.trans_le hl
  --> hl : 0 < l
  have k : Psd fun i j => 1 - l * B.Q (t i) (t j) / A.Q (Z (t i)) (Z (t j)) := by
    refine (((Psd.bilin (A.Q.compl₁₂ Z Z - l • B.Q) (fun x y => by simp [A.symm (Z x), B.symm x])
      (by simpa using h) t).mul ((chart_psd in_p hZ).inv fun i => chart_lt in_p (hZ i))).mul
      (Psd.rankOne A.pos.le fun i => (A.Q A.p (Z (t i)))⁻¹)).congr fun i j => ?_
    --> i j : κ
    --> ⊢ ((A.Q.compl₁₂ Z Z - l • B.Q) (t i)) (t j) * (1 - A.chart A.p (Z (t i)) (Z (t j)))⁻¹ * ((A.Q A.p) A.p * (((A.Q A.p) (Z (t i)))⁻¹ * ((A.Q A.p) (Z (t j)))⁻¹)) = …
    have := (hZ i).2; have := (hZ j).2; have := (hZ i).pos (hZ j); have := A.pos
    --> this✝² : 0 < (A.Q A.p) (Z (t i));  this✝¹ : 0 < (A.Q A.p) (Z (t j))
    --> this✝ : 0 < (A.Q (Z (t i))) (Z (t j));  this : 0 < (A.Q A.p) A.p
    simp [chart]; /-> ⊢ ((A.Q (Z (t i))) (Z (t j)) - l * (B.Q (t i)) (t j)) * ((A.Q A.p) (Z (t i)) * (A.Q A.p) (Z (t j)) / ((A.Q (Z (t i))) (Z (t j)) * (A.Q A.p) A.p)) * … = … -/ field_simp
  rw [← sub_nonneg, energy, energy, ← en_sub]
  --> ⊢ 0 ≤ en v v fun i j => -log ((B.Q (t i)) (t j)) - -log ((A.Q (Z (t i))) (Z (t j)))
  refine (k.log_nonneg fun i => sub_lt_self _ (div_pos (mul_pos hl (ht.2 i).1) (hZ i).1)).trans_eq
    (en_mod ht.1 ht.1 (fun _ => -log l) 0 fun i j => ?_)
  --> i j : κ
  --> ⊢ -log (1 - (1 - l * (B.Q (t i)) (t j) / (A.Q (Z (t i))) (Z (t j)))) = … + -log l * 1 + 1 * 0 j
  simp [log_div, log_mul, hl.ne', ((hZ i).pos (hZ j)).ne', ((ht.2 i).pos (ht.2 j)).ne']; /-> ⊢ log ((A.Q (Z (t i))) (Z (t j))) - (log l + log ((B.Q (t i)) (t j))) = -log ((B.Q (t i)) (t j)) + log ((A.Q (Z (t i))) (Z (t j))) + -log l -/ ring

lemma self_dual (h : ∀ x, A.In x → 0 ≤ A.Q x z) : 0 ≤ A.Q z z := by
  by_contra! c
  --> c : (A.Q z) z < 0  ⊢ False
  have a := mul_pos (neg_pos.2 c) A.pos; have b := h _ in_p
  --> a : 0 < -(A.Q z) z * (A.Q A.p) A.p;  b : 0 ≤ (A.Q A.p) z
  obtain ⟨r, r0, hr⟩ : ∃ r, 0 < r ∧ r ^ 2 = _ := ⟨_, sqrt_pos.2 a, sq_sqrt a.le⟩
  --> r : ℝ;  r0 : 0 < r;  hr : r ^ 2 = -(A.Q z) z * (A.Q A.p) A.p
  have := h (-A.Q z z • A.p + (A.Q A.p z + r / 2) • z) (by
    --> ⊢ A.In (-(A.Q z) z • A.p + ((A.Q A.p) z + r / 2) • z)
    simp [In, A.symm z A.p]
    --> ⊢ (A.Q z) z * (-((A.Q z) z * (A.Q A.p) A.p) + ((A.Q A.p) z + r / 2) * (A.Q A.p) z) < ((A.Q A.p) z + r / 2) * (-((A.Q z) z * (A.Q A.p) z) + ((A.Q A.p) z + r / 2) * (A.Q z) z) ∧ (A.Q z) z * (A.Q A.p) A.p < ((A.Q A.p) z + r / 2) * (A.Q A.p) z
    constructor
    --> ⊢ (A.Q z) z * (-((A.Q z) z * (A.Q A.p) A.p) + ((A.Q A.p) z + r / 2) * (A.Q A.p) z) < ((A.Q A.p) z + r / 2) * (-((A.Q z) z * (A.Q A.p) z) + ((A.Q A.p) z + r / 2) * (A.Q z) z)
    · nlinarith [mul_pos (neg_pos.2 c) a, mul_nonneg (neg_pos.2 c).le (mul_nonneg b b)]
    --> ⊢ (A.Q z) z * (A.Q A.p) A.p < ((A.Q A.p) z + r / 2) * (A.Q A.p) z
    · nlinarith)
  --> this : 0 ≤ (A.Q (-(A.Q z) z • A.p + ((A.Q A.p) z + r / 2) • z)) z
  simp at this; /-> this : (A.Q z) z * (A.Q A.p) z ≤ ((A.Q A.p) z + r / 2) * (A.Q z) z -/ nlinarith

lemma exists_section {U : Type} [AddCommGroup U] [Module ℝ U] (f : V →ₗ[ℝ] U) :
    ∃ g : U →ₗ[ℝ] V, ∀ y ∈ f.range, f (g y) = y := by
  obtain ⟨g, hg⟩ := f.rangeRestrict.exists_rightInverse_of_surjective (by simp)
  --> g : ↥f.range →ₗ[ℝ] V;  hg : f.rangeRestrict ∘ₗ g = LinearMap.id
  obtain ⟨Z, rfl⟩ := g.exists_extend
  --> Z : U →ₗ[ℝ] V;  hg : f.rangeRestrict ∘ₗ Z ∘ₗ f.range.subtype = LinearMap.id
  exact ⟨Z, fun y hy => congr(($hg ⟨y, hy⟩).1)⟩

variable [FiniteDimensional ℝ V]

lemma exists_lift (A : Lor V) : ∃ Z : (V →ₗ[ℝ] ℝ) →ₗ[ℝ] V, ∀ f : V →ₗ[ℝ] ℝ,
    (∀ x, A.In x → 0 ≤ f x) → (∀ x, A.Q x (Z f) = f x) ∧ ∀ d : ℝ, 0 < d →
      A.In (Z f + d • A.p) ∧ d ^ 2 * A.Q A.p A.p ≤ A.Q (Z f + d • A.p) (Z f + d • A.p) := by
  obtain ⟨Z, hg⟩ := exists_section A.Q.flip
  --> Z : (V →ₗ[ℝ] ℝ) →ₗ[ℝ] V;  hg : ∀ y ∈ A.Q.flip.range, A.Q.flip (Z y) = y
  refine ⟨Z, fun f hf => ?_⟩
  --> f : V →ₗ[ℝ] ℝ;  hf : ∀ (x : V), A.In x → 0 ≤ f x
  have : f ∈ LinearMap.range A.Q.flip := by
    rw [← LinearMap.dualAnnihilator_ker_eq_range_flip, Submodule.mem_dualAnnihilator]
    --> ⊢ ∀ w ∈ A.Q.ker, f w = 0
    intro w (hw : A.Q w = 0)
    --> w : V;  hw : A.Q w = 0
    by_contra c
    --> c : ¬f w = 0  ⊢ False
    have := hf (A.p - ((f A.p + 1) / f w) • w) (by simp [In, A.symm A.p w, hw, A.pos])
    --> this : 0 ≤ f (A.p - ((f A.p + 1) / f w) • w)
    norm_num [c] at this
  have e (x) : A.Q x (Z f) = f x := congr($(hg f this) x)
  simp only [← e] at hf
  --> hf : ∀ (x : V), A.In x → 0 ≤ (A.Q x) (Z f)
  refine ⟨e, fun d hd => ?_⟩
  --> d : ℝ;  hd : 0 < d
  have := self_dual hf; have := hf _ in_p; have := mul_pos hd A.pos
  --> this✝¹ : 0 ≤ (A.Q (Z f)) (Z f);  this✝ : 0 ≤ (A.Q A.p) (Z f);  this : 0 < d * (A.Q A.p) A.p
  simp [In, A.symm (Z f) A.p]
  --> ⊢ (0 < (A.Q (Z f)) (Z f) + d * (A.Q A.p) (Z f) + d * ((A.Q A.p) (Z f) + d * (A.Q A.p) A.p) ∧ 0 < (A.Q A.p) (Z f) + d * (A.Q A.p) A.p) ∧ d ^ 2 * (A.Q A.p) A.p ≤ (A.Q (Z f)) (Z f) + d * (A.Q A.p) (Z f) + d * ((A.Q A.p) (Z f) + d * (A.Q A.p) A.p)
  refine ⟨⟨?_, ?_⟩, ?_⟩ <;> nlinarith

lemma limit {k : ι → κ → ℝ} (l : ι → κ → ℝ) {b : ℝ → ℝ} (hk : ∀ i j, 0 < k i j) (hb : Continuous b)
    (h : ∀ d, 0 < d → |en u v fun i j => log (k i j + d * l i j)| ≤ b d) :
    |en u v fun i j => log (k i j)| ≤ b 0 := by
  refine le_of_tendsto_of_tendsto (b := 𝓝[>] 0) (.mono_left (.abs ?_) nhdsWithin_le_nhds)
    hb.continuousWithinAt (eventually_nhdsWithin_of_forall h)
  --> ⊢ Tendsto (fun x => en u v fun i j => log (k i j + x * l i j)) (𝓝 0) (𝓝 (en u v fun i j => log (k i j)))
  exact tendsto_finsetSum _ fun i _ => tendsto_finsetSum _ fun j _ =>
    .const_mul _ (.log (Continuous.tendsto' (by fun_prop) _ _ (by simp)) (hk i j).ne')

variable (hs : A.Holds u s) (ht : B.Holds v t) (W : V →ₗ[ℝ] V →ₗ[ℝ] ℝ)
  (hp : ∀ i j, 0 < W (s i) (t j))
include hs ht hp

theorem grunsky (hW : ∀ x y, A.In x → B.In y → 0 ≤ W x y) :
    |en u v fun i j => log (W (s i) (t j))| ≤ A.norm u s * B.norm v t := by
  obtain ⟨Z, hZ⟩ := A.exists_lift
  --> Z : (V →ₗ[ℝ] ℝ) →ₗ[ℝ] V
  --> hZ : ∀ (f : V →ₗ[ℝ] ℝ), (∀ (x : V), A.In x → 0 ≤ f x) → (∀ (x : V), (A.Q x) (Z f) = f x) ∧ ∀ (d : ℝ), 0 < d → A.In (Z f + d • A.p) ∧ d ^ 2 * (A.Q A.p) A.p ≤ (A.Q (Z f + d • A.p)) (Z f + d • A.p)
  refine limit (fun i j => B.Q B.p (t j) * A.Q (s i) A.p) hp continuous_const fun d hd => ?_
  --> d : ℝ;  hd : 0 < d
  --> ⊢ |en u v fun i j => log ((W (s i)) (t j) + d * ((B.Q B.p) (t j) * (A.Q (s i)) A.p))| ≤ A.norm u s * B.norm v t
  let Y := Z ∘ₗ W.flip + (d • B.Q B.p).smulRight A.p
  have h (y) (hy : B.In y) := hZ (W.flip y) (hW · y · hy)
  --> h : ∀ (y : V), B.In y → (∀ (x : V), (A.Q x) (Z (W.flip y)) = (W.flip y) x) ∧ ∀ (d : ℝ), 0 < d → A.In (Z (W.flip y) + d • A.p) ∧ d ^ 2 * (A.Q A.p) A.p ≤ (A.Q (Z (W.flip y) + d • A.p)) (Z (W.flip y) + d • A.p)
  have k (y) (hy : B.In y) : A.In (Y y) ∧ _ ≤ A.Q (Y y) (Y y) := (h y hy).2 (d * B.Q B.p y) (mul_pos hd hy.2)
  --> k : ∀ (y : V), B.In y → A.In (Y y) ∧ (d * (B.Q B.p) y) ^ 2 * (A.Q A.p) A.p ≤ (A.Q (Y y)) (Y y)
  have c := cauchy hs (t := fun j => Y (t j)) ⟨ht.1, fun j => (k _ (ht.2 j)).1⟩
  --> c : |en u v fun i j => log ((A.Q (s i)) (Y (t j)))| ≤ A.norm u s * A.norm v fun j => Y (t j)
  have a := mul_pos (pow_pos hd 2) A.pos
  --> a : 0 < d ^ 2 * (A.Q A.p) A.p
  refine le_trans (by simp [Y, (h _ (ht.2 _)).1, mul_assoc]) (c.trans (mul_le_mul_of_nonneg_left
    (sqrt_le_sqrt (energy_map Y (mul_pos a B.pos) ht (fun y hy => le_trans ?_ (k y hy).2)
    fun j => (k _ (ht.2 j)).1)) (sqrt_nonneg _)))
  --> y : V;  hy : B.In y
  --> ⊢ d ^ 2 * (A.Q A.p) A.p * (B.Q B.p) B.p * (B.Q y) y ≤ (d * (B.Q B.p) y) ^ 2 * (A.Q A.p) A.p
  linarith [mul_le_mul_of_nonneg_left (B.rev B.p y B.pos) a.le]

lemma grunsky_about {e : ℝ} (e0 : 0 < e) (e1 : e ≤ 1) (f : V → ℝ) (hz : B.In z)
    (hW : ∀ x y, A.In x → B.In y → |W x y - f x * B.Q z y| ≤ e * (f x * B.Q z y)) :
    |en u v fun i j => log (W (s i) (t j))| ≤ e * (A.norm u s * B.norm v t) := by
  have z0 := hz.1
  --> z0 : 0 < (B.Q z) z
  let L (c : ℝ) : V →ₗ[ℝ] V := c • .id + (((1 - c) / B.Q z z) • B.Q z).smulRight z
  have a (c x) : B.Q z (L c x) = B.Q z x := by simp [L]; /-> ⊢ c * (B.Q z) x + (1 - c) / (B.Q z) z * (B.Q z) x * (B.Q z) z = (B.Q z) x -/ field
  have b (c x y) : B.Q (L c x) (L c y) = B.Q x y + (1 - c ^ 2) * (B.Q z x * B.Q z y / B.Q z z - B.Q x y) := by
    simp [L, B.symm x z]; /-> ⊢ c * (c * (B.Q x) y + (1 - c) / (B.Q z) z * (B.Q z) y * (B.Q z) x) + (1 - c) / (B.Q z) z * (B.Q z) x * (c * (B.Q z) y + (1 - c) / (B.Q z) z * (B.Q z) y * (B.Q z) z) = … -/ field
  have m (c x) (hc : c ^ 2 ≤ 1) (hx : B.In x) : B.In (L c x) := by
    refine hz.of_pos ?_ (a c x ▸ hz.pos hx)
    --> ⊢ 0 < (B.Q ((L c) x)) ((L c) x)
    rw [b, ← sq]; /-> ⊢ 0 < (B.Q x) x + (1 - c ^ 2) * ((B.Q z) x ^ 2 / (B.Q z) z - (B.Q x) x) -/ nlinarith [(le_div_iff₀' z0).2 (B.rev z x z0), hx.1]
  have inv (x y) : W x (L e⁻¹ (L e y)) = W x y := by simp [L]; /-> ⊢ e⁻¹ * (e * (W x) y) + e⁻¹ * ((1 - e) / (B.Q z) z * (B.Q z) y * (W x) z) + (1 - e⁻¹) / (B.Q z) z * (e * (B.Q z) y + (1 - e) / (B.Q z) z * (B.Q z) y * (B.Q z) z) * (W x) z = (W x) y -/ field
  have e2 : e ^ 2 ≤ 1 := by nlinarith
  have ht' : B.Holds v fun j => L e (t j) := ⟨ht.1, fun j => m _ _ e2 (ht.2 j)⟩
  have g := grunsky hs ht' (W.compl₂ (L e⁻¹)) (by simpa [inv] using hp) fun x y hx hy => by
    --> x y : V;  hx : A.In x;  hy : B.In y  ⊢ 0 ≤ ((W.compl₂ (L e⁻¹)) x) y
    have h1 := (abs_le.1 (hW x y hx hy)).1
    --> h1 : -(e * (f x * (B.Q z) y)) ≤ (W x) y - f x * (B.Q z) y
    have h2 := (abs_le.1 (hW x _ hx (m (-1) y (by simp) hy))).2
    --> h2 : (W x) ((L (-1)) y) - f x * (B.Q z) ((L (-1)) y) ≤ e * (f x * (B.Q z) ((L (-1)) y))
    have : 2 * e * W x (L e⁻¹ y) = (1 + e) * W x y - (1 - e) * W x (L (-1) y) := by simp [L]; /-> ⊢ 2 * e * (e⁻¹ * (W x) y + (1 - e⁻¹) / (B.Q z) z * (B.Q z) y * (W x) z) = (1 + e) * (W x) y - (1 - e) * (-(W x) y + (1 + 1) / (B.Q z) z * (B.Q z) y * (W x) z) -/ field
    rw [a] at h2
    --> h2 : (W x) ((L (-1)) y) - f x * (B.Q z) y ≤ e * (f x * (B.Q z) y)
    show 0 ≤ W x (L e⁻¹ y); nlinarith
  --> g : |en u v fun i j => log (((W.compl₂ (L e⁻¹)) (s i)) ((L e) (t j)))| ≤ A.norm u s * B.norm v fun j => (L e) (t j)
  simp only [LinearMap.compl₂_apply, inv] at g
  --> g : |en u v fun i j => log ((W (s i)) (t j))| ≤ A.norm u s * B.norm v fun j => (L e) (t j)
  rw [mul_left_comm]
  --> ⊢ |en u v fun i j => log ((W (s i)) (t j))| ≤ A.norm u s * (e * B.norm v t)
  refine g.trans (mul_le_mul_of_nonneg_left (sqrt_le_iff.2 ⟨mul_nonneg e0.le (sqrt_nonneg _), ?_⟩) (sqrt_nonneg _))
  --> ⊢ (B.energy v fun j => (L e) (t j)) ≤ (e * B.norm v t) ^ 2
  rw [mul_pow, norm, sq_sqrt ht.nonneg, ht.energy_eq hz, ht'.energy_eq hz]
  --> ⊢ (en v v fun i j => -log (1 - B.chart z ((L e) (t i)) ((L e) (t j)))) ≤ e ^ 2 * en v v fun i j => -log (1 - B.chart z (t i) (t j))
  convert (chart_psd hz ht.2).log_le (u := v) (fun i => chart_lt hz (ht.2 i)) (sq_nonneg e) e2 using 6 with i j
  --> i j : κ  ⊢ 1 - B.chart z ((L e) (t i)) ((L e) (t j)) = 1 - e ^ 2 * B.chart z (t i) (t j)
  have := hz.pos (ht.2 i); have := hz.pos (ht.2 j)
  --> this✝ : 0 < (B.Q z) (t i);  this : 0 < (B.Q z) (t j)
  simp only [chart, a, b]; /-> ⊢ 1 - (1 - ((B.Q (t i)) (t j) + (1 - e ^ 2) * ((B.Q z) (t i) * (B.Q z) (t j) / (B.Q z) z - (B.Q (t i)) (t j))) * (B.Q z) z / ((B.Q z) (t i) * (B.Q z) (t j))) = 1 - e ^ 2 * (1 - (B.Q (t i)) (t j) * (B.Q z) z / ((B.Q z) (t i) * (B.Q z) (t j))) -/ field

/-- A form that is within a factor `1 ± e` of rank one gains a factor `e`. -/
theorem grunsky_flat (hW : ∀ x y, A.In x → B.In y → 0 ≤ W x y) {e : ℝ} (e0 : 0 ≤ e)
    (f g : V →ₗ[ℝ] ℝ) (hf : ∀ x, A.In x → 0 ≤ f x) (hg : ∀ y, B.In y → 0 ≤ g y)
    (h : ∀ x y, A.In x → B.In y → |W x y - f x * g y| ≤ e * (f x * g y)) :
    |en u v fun i j => log (W (s i) (t j))| ≤ min 1 e * (A.norm u s * B.norm v t) := by
  obtain ⟨Z, hZ⟩ := B.exists_lift
  --> Z : (V →ₗ[ℝ] ℝ) →ₗ[ℝ] V
  --> hZ : ∀ (f : V →ₗ[ℝ] ℝ), (∀ (x : V), B.In x → 0 ≤ f x) → (∀ (x : V), (B.Q x) (Z f) = f x) ∧ ∀ (d : ℝ), 0 < d → B.In (Z f + d • B.p) ∧ d ^ 2 * (B.Q B.p) B.p ≤ (B.Q (Z f + d • B.p)) (Z f + d • B.p)
  rw [← add_zero e]
  --> ⊢ |en u v fun i j => log ((W (s i)) (t j))| ≤ min 1 (e + 0) * (A.norm u s * B.norm v t)
  refine limit (fun i j => f (s i) * B.Q B.p (t j)) (b := fun d => min 1 (e + d) * _) hp (by fun_prop)
    fun d hd => ?_
  --> d : ℝ;  hd : 0 < d
  --> ⊢ |en u v fun i j => log ((W (s i)) (t j) + d * (f (s i) * (B.Q B.p) (t j)))| ≤ min 1 (e + d) * (A.norm u s * B.norm v t)
  let U := W + d • f.smulRight (B.Q B.p)
  have k (x y) (hx : A.In x) (hy : B.In y) := mul_nonneg hd.le (mul_nonneg (hf x hx) hy.2.le)
  --> k : ∀ (x y : V), A.In x → B.In y → 0 ≤ d * (f x * (B.Q B.p) y)
  have hU (i j) : 0 < U (s i) (t j) := add_pos_of_pos_of_nonneg (hp i j) (k _ _ (hs.2 i) (ht.2 j))
  rcases le_total 1 (e + d) with e1 | e1
  --> e1 : 1 ≤ e + d
  · rw [min_eq_left e1, one_mul]
    --> ⊢ |en u v fun i j => log ((W (s i)) (t j) + d * (f (s i) * (B.Q B.p) (t j)))| ≤ A.norm u s * B.norm v t
    exact grunsky hs ht U hU fun x y hx hy => add_nonneg (hW x y hx hy) (k x y hx hy)
  --> e1 : e + d ≤ 1
  rw [min_eq_right e1]
  --> ⊢ … ≤ (e + d) * (A.norm u s * B.norm v t)
  refine grunsky_about hs ht U hU (by linarith) e1 f ((hZ g hg).2 d hd).1 fun x y hx hy => ?_
  --> x y : V;  hx : A.In x;  hy : B.In y
  --> ⊢ |(U x) y - f x * (B.Q (Z g + d • B.p)) y| ≤ (e + d) * (f x * (B.Q (Z g + d • B.p)) y)
  rw [B.symm _ y]
  --> ⊢ |(U x) y - f x * (B.Q y) (Z g + d • B.p)| ≤ (e + d) * (f x * (B.Q y) (Z g + d • B.p))
  simp only [map_add, map_smul, (hZ g hg).1, B.symm y B.p, smul_eq_mul]
  --> ⊢ |(U x) y - f x * (g y + d * (B.Q B.p) y)| ≤ (e + d) * (f x * (g y + d * (B.Q B.p) y))
  refine le_trans (le_of_eq (congrArg _ (by simp [U]; ring))) ((h x y hx hy).trans ?_)
  --> ⊢ e * (f x * g y) ≤ (e + d) * (f x * (g y + d * (B.Q B.p) y))
  nlinarith [k x y hx hy, mul_nonneg (hf x hx) (hg y hy)]

end Lor
end Copolymer
end
end

section -- C.Model


/-! The walk at odd times, cut off after 56 sites on each side, and its averaged logarithmic kernels. -/

noncomputable section
namespace Copolymer
open Finset Real Matrix
open scoped BigOperators

/-- The weight with which a step off the last site returns to it. -/
class Corner where
  b : ℝ
  nonneg : 0 ≤ b
  le : b ≤ 2

abbrev Site := Fin 2 × Fin 56
abbrev V₁ := Fin 56 → ℝ
abbrev V₂ := Site → ℝ
abbrev Mat := Matrix Site Site ℝ

def e₀ : V₁ := Pi.single 0 1
def e₂ : V₂ := fun i => e₀ i.2
def half (a : Fin 2) : V₂ →ₗ[ℝ] V₁ := LinearMap.funLeft ℝ ℝ (a, ·)
def put (a : Fin 2) (x : V₁) : V₂ := fun i => if i.1 = a then x i.2 else 0
def mirror (o : Fin 2) : V₂ →ₗ[ℝ] V₂ := LinearMap.funLeft ℝ ℝ fun i => (i.1 + o, i.2)
def boost (x a : ℕ) : ℝ := if x = 1 then 1 else if x = 2 * a then exp (-2) else exp 2
def Dm (x : Fin 4) : Mat := diagonal fun i => boost ((x + 1) / 2) i.1
def Pos (s : V₂) : Prop := (∀ i, 0 ≤ s i) ∧ ∀ a, 0 < s (a, 0)

@[simp] lemma half_apply (a s h) : half a s h = s (a, h) := rfl
@[simp] lemma mirror_apply (o s i) : mirror o s i = s (i.1 + o, i.2) := rfl
@[simp] lemma half_mirror (a o s) : half a (mirror o s) = half (a + o) s := rfl
@[simp] lemma half_e₂ (a) : half a e₂ = e₀ := rfl
@[simp] lemma mirror_e₂ (a) : mirror a e₂ = e₂ := rfl
@[simp] lemma e₀_dot (x : V₁) : e₀ ⬝ᵥ x = x 0 := by simp [e₀]
lemma e₀_apply (h) : e₀ h = if h = 0 then 1 else 0 := Pi.single_apply ..
lemma D_apply (x s i) : (Dm x *ᵥ s) i = boost ((x + 1) / 2) i.1 * s i := mulVec_diagonal ..
lemma half_D (a x s) : half a (Dm x *ᵥ s) = boost ((x + 1) / 2) a • half a s := funext fun _ => D_apply ..
lemma boost_pos (x a) : 0 < boost x a := by unfold boost; /-> ⊢ 0 < if x = 1 then 1 else if x = 2 * a then rexp (-2) else rexp 2 -/ positivity

lemma dot_half (s t : V₂) : s ⬝ᵥ t = half 0 s ⬝ᵥ half 0 t + half 1 s ⬝ᵥ half 1 t := by
  simp [dotProduct, Fintype.sum_prod_type]

lemma put_dot (a x) (t : V₂) : put a x ⬝ᵥ t = x ⬝ᵥ half a t := by
  simp [dotProduct, Fintype.sum_prod_type, put, -Fin.sum_univ_two]

lemma e₂_dot (t : V₂) : e₂ ⬝ᵥ t = t (0, 0) + t (1, 0) := by simp [dot_half]

lemma e₂_eq : e₂ = put 0 e₀ + put 1 e₀ := by ext ⟨a, h⟩; /-> a : Fin 2;  h : Fin 56  ⊢ e₂ (a, h) = (put 0 e₀ + put 1 e₀) (a, h) -/ fin_cases a <;> simp [put, e₂]

lemma mirror_dot (o) (s t : V₂) : mirror o s ⬝ᵥ t = s ⬝ᵥ mirror o t := by
  fin_cases o <;> simp [dot_half]; /-> ⊢ (half 1) s ⬝ᵥ (half 0) t + (half 0) s ⬝ᵥ (half 1) t = (half 0) s ⬝ᵥ (half 1) t + (half 1) s ⬝ᵥ (half 0) t -/ ring

lemma D_dot (x) (s t : V₂) : Dm x *ᵥ s ⬝ᵥ t = s ⬝ᵥ Dm x *ᵥ t := by simp [dot_half, half_D]

lemma expect_mirror (f : V₂ → ℝ) (o s) : 𝔼 x, f (mirror o (Dm x *ᵥ s)) = 𝔼 x, f (Dm x *ᵥ mirror o s) := by
  refine Fintype.expect_equiv (if o = 0 then .refl _ else Fin.revPerm) _ _ fun x => congrArg f ?_
  --> x : Fin 4
  --> ⊢ (mirror o) (Dm x *ᵥ s) = Dm ((if o = 0 then Equiv.refl (Fin 4) else Fin.revPerm) x) *ᵥ (mirror o) s
  ext ⟨a, h⟩
  --> a : Fin 2;  h : Fin 56  ⊢ (mirror o) (Dm x *ᵥ s) (a, h) = (… *ᵥ (mirror o) s) (a, h)
  fin_cases o <;> fin_cases a <;> fin_cases x <;> simp [D_apply, boost]

lemma dot_nonneg {s t : V₂} (hs : ∀ i, 0 ≤ s i) (ht : ∀ i, 0 ≤ t i) : 0 ≤ s ⬝ᵥ t :=
  sum_nonneg fun i _ => mul_nonneg (hs i) (ht i)

lemma pos_e₂ : Pos e₂ := ⟨fun i => by rw [e₂, e₀_apply]; positivity, by simp [e₂, e₀]⟩

lemma Pos.mirror {s} (h : Pos s) (o) : Pos (mirror o s) := ⟨fun _ => h.1 _, fun _ => h.2 _⟩

lemma Pos.D {s} (h : Pos s) (x) : Pos (Dm x *ᵥ s) := by simpa [Pos, D_apply, boost_pos] using h

lemma Pos.dot {s t} (hs : Pos s) (ht : Pos t) : 0 < s ⬝ᵥ t :=
  sum_pos' (fun i _ => mul_nonneg (hs.1 i) (ht.1 i)) ⟨_, mem_univ _, mul_pos (hs.2 0) (ht.2 0)⟩

def ker₀ (s t : V₂) : ℝ := 𝔼 o, 𝔼 x, log (Dm x *ᵥ mirror o s ⬝ᵥ t)

lemma ker₀_symm (s t) : ker₀ s t = ker₀ t s := expect_congr rfl fun o _ => by
  --> ⊢ 𝔼 x, log (Dm x *ᵥ (mirror o) s ⬝ᵥ t) = 𝔼 x, log (Dm x *ᵥ (mirror o) t ⬝ᵥ s)
  rw [← expect_mirror fun s => log (s ⬝ᵥ t)]; /-> ⊢ 𝔼 x, log ((mirror o) (Dm x *ᵥ s) ⬝ᵥ t) = 𝔼 x, log (Dm x *ᵥ (mirror o) t ⬝ᵥ s) -/ simp only [mirror_dot, D_dot _ s, dotProduct_comm s]

lemma ker₀_mirror (o s t) : ker₀ (mirror o s) t = ker₀ s t :=
  Fintype.expect_equiv (.addRight o) _ _ fun p => by
    --> ⊢ 𝔼 x, log (Dm x *ᵥ (mirror p) ((mirror o) s) ⬝ᵥ t) = 𝔼 x, log (Dm x *ᵥ (mirror ((Equiv.addRight o) p)) s ⬝ᵥ t)
    rw [show mirror p (mirror o s) = mirror (p + o) s by ext; simp [add_assoc]]; /-> ⊢ 𝔼 x, log (Dm x *ᵥ (mirror (p + o)) s ⬝ᵥ t) = 𝔼 x, log (Dm x *ᵥ (mirror ((Equiv.addRight o) p)) s ⬝ᵥ t) -/ rfl

variable [Corner]

def Jm : Matrix (Fin 56) (Fin 56) ℝ := of fun h k =>
  ((if k = h then 2 + if h.1 < 55 then 0 else Corner.b else 0) +
    (if k.1 = h + 1 then 1 else 0) + if h.1 = k + 1 then 1 else 0) / 4

def Tm : Mat := of fun i j => if i.1 = j.1 then Jm i.2 j.2 else e₀ i.2 * e₀ j.2 / 4

def Am (x : Fin 4) : Mat := Tm * Dm x

def stencil (f : ℕ → ℝ) (h : ℕ) : ℝ :=
  (if h = 0 then 0 else f (h - 1)) + 2 * f h + if h < 55 then f (h + 1) else Corner.b * f h

lemma J_apply (f : ℕ → ℝ) (h) : (Jm *ᵥ fun k => f k) h = stencil f h / 4 := by
  have e (k : ℕ) : h.1 = k + 1 ↔ h.1 ≠ 0 ∧ k = h - 1 := by omega
  simp only [mulVec, dotProduct, Jm, of_apply, div_mul_eq_mul_div, ← sum_div, add_mul, sum_add_distrib,
    ite_mul, zero_mul, one_mul, sum_ite_eq', mem_univ, if_true]
  --> ⊢ (((2 * f ↑h + if ↑h < 55 then 0 else Corner.b * f ↑h) + ∑ x, if ↑x = ↑h + 1 then f ↑x else 0) + ∑ x, if ↑h = ↑x + 1 then f ↑x else 0) / 4 = stencil f ↑h / 4
  rw [← sum_range fun k => if k = h.1 + 1 then f k else 0, ← sum_range fun k => if h.1 = k + 1 then f k else 0]
  --> ⊢ ((… + ∑ i ∈ range 56, if i = ↑h + 1 then f i else 0) + ∑ i ∈ range 56, if ↑h = i + 1 then f i else 0) / 4 = stencil f ↑h / 4
  simp only [e, ite_and, sum_ite_irrel, sum_ite_eq', sum_const_zero, mem_range, stencil]; /-> ⊢ ((… + if ↑h + 1 < 56 then f (↑h + 1) else 0) + if ↑h ≠ 0 then if ↑h - 1 < 56 then f (↑h - 1) else 0 else 0) / 4 = ((if ↑h = 0 then 0 else f (↑h - 1)) + 2 * f ↑h + if ↑h < 55 then f (↑h + 1) else Corner.b * f ↑h) / 4 -/ grind

lemma J_symm (h k) : Jm h k = Jm k h := by simp only [Jm, of_apply]; /-> ⊢ (((if k = h then 2 + if ↑h < 55 then 0 else Corner.b else 0) + if ↑k = ↑h + 1 then 1 else 0) + if ↑h = ↑k + 1 then 1 else 0) / 4 = (((if h = k then 2 + if ↑k < 55 then 0 else Corner.b else 0) + if ↑h = ↑k + 1 then 1 else 0) + if ↑k = ↑h + 1 then 1 else 0) / 4 -/ grind

lemma J_dot (x y : V₁) : Jm *ᵥ x ⬝ᵥ y = x ⬝ᵥ Jm *ᵥ y := by
  rw [dotProduct_mulVec, ← vecMul_transpose]; congr 2; ext; /-> i✝ j✝ : Fin 56  ⊢ Jmᵀ i✝ j✝ = Jm i✝ j✝ -/ exact J_symm ..

lemma half_T (a s) : half a (Tm *ᵥ s) = Jm *ᵥ half a s + (s (a + 1, 0) / 4) • e₀ := by
  ext h
  --> h : Fin 56  ⊢ (half a) (Tm *ᵥ s) h = (Jm *ᵥ (half a) s + (s (a + 1, 0) / 4) • e₀) h
  fin_cases a <;> simp [mulVec, dotProduct, Tm, Fintype.sum_prod_type, e₀_apply, ite_div] <;> grind

lemma T_dot (s t : V₂) : Tm *ᵥ s ⬝ᵥ t = s ⬝ᵥ Tm *ᵥ t := by
  simp [dot_half, half_T, J_dot, dotProduct_comm _ e₀]; /-> ⊢ (half 0) s ⬝ᵥ Jm *ᵥ (half 0) t + s (1, 0) / 4 * t (0, 0) + ((half 1) s ⬝ᵥ Jm *ᵥ (half 1) t + s (0, 0) / 4 * t (1, 0)) = (half 0) s ⬝ᵥ Jm *ᵥ (half 0) t + t (1, 0) / 4 * s (0, 0) + ((half 1) s ⬝ᵥ Jm *ᵥ (half 1) t + t (0, 0) / 4 * s (1, 0)) -/ ring

lemma T_apply (f : Fin 2 → ℕ → ℝ) (a h) :
    (Tm *ᵥ fun i => f i.1 i.2) (a, h) = (stencil (f a) h + if h.1 = 0 then f (a + 1) 0 else 0) / 4 := by
  rw [← half_apply a (Tm *ᵥ _), half_T, add_div, ← J_apply]
  --> ⊢ ((Jm *ᵥ (half a) fun i => f i.1 ↑i.2) + (f (a + 1, 0).1 ↑(a + 1, 0).2 / 4) • e₀) h = (Jm *ᵥ fun k => f a ↑k) h + (if ↑h = 0 then f (a + 1) 0 else 0) / 4
  simp [e₀_apply, ite_div]; /-> ⊢ (Jm *ᵥ (half a) fun i => f i.1 ↑i.2) h = (Jm *ᵥ fun k => f a ↑k) h -/ rfl

lemma A_mulVec (x s) : Am x *ᵥ s = Tm *ᵥ Dm x *ᵥ s := (mulVec_mulVec ..).symm

lemma A_apply (f : Fin 2 → ℕ → ℝ) (x a h) : (Am x *ᵥ fun i => f i.1 i.2) (a, h) =
    (boost ((x + 1) / 2) a * stencil (f a) h + if h.1 = 0 then boost ((x + 1) / 2) (a + 1).1 * f (a + 1) 0 else 0) / 4 := by
  rw [A_mulVec, funext (D_apply x _), T_apply fun a h => boost _ a * f a h]
  --> ⊢ (stencil (fun h => boost ((↑x + 1) / 2) ↑a * f a h) ↑h + …) / 4 = (boost ((↑x + 1) / 2) ↑a * stencil (f a) ↑h + if ↑h = 0 then boost ((↑x + 1) / 2) ↑(a + 1) * f (a + 1) 0 else 0) / 4
  unfold stencil; /-> ⊢ (((if ↑h = 0 then 0 else … (↑h - 1)) + 2 * (fun h => boost ((↑x + 1) / 2) ↑a * f a h) ↑h + if ↑h < 55 then (fun h => boost ((↑x + 1) / 2) ↑a * f a h) (↑h + 1) else Corner.b * (fun h => boost ((↑x + 1) / 2) ↑a * f a h) ↑h) + …) / 4 = (boost ((↑x + 1) / 2) ↑a * ((if ↑h = 0 then 0 else f a (↑h - 1)) + 2 * f a ↑h + if ↑h < 55 then f a (↑h + 1) else Corner.b * f a ↑h) + …) / 4 -/ split_ifs <;> ring

lemma mirror_T (o s) : mirror o (Tm *ᵥ s) = Tm *ᵥ mirror o s := by
  ext ⟨a, h⟩
  --> a : Fin 2;  h : Fin 56  ⊢ (mirror o) (Tm *ᵥ s) (a, h) = (Tm *ᵥ (mirror o) s) (a, h)
  show half (a + o) (Tm *ᵥ _) h = half a (Tm *ᵥ _) h
  --> ⊢ (half (a + o)) (Tm *ᵥ s) h = (half a) (Tm *ᵥ (mirror o) s) h
  simp [half_T, -half_apply, add_right_comm a]

lemma T_nonneg (i j) : 0 ≤ Tm i j := by
  have := Corner.nonneg; simp only [Tm, Jm, of_apply, e₀_apply]; /-> this : 0 ≤ Corner.b  ⊢ 0 ≤ if i.1 = j.1 then (((if j.2 = i.2 then 2 + if ↑i.2 < 55 then 0 else Corner.b else 0) + if ↑j.2 = ↑i.2 + 1 then 1 else 0) + if ↑i.2 = ↑j.2 + 1 then 1 else 0) / 4 else ((if i.2 = 0 then 1 else 0) * if j.2 = 0 then 1 else 0) / 4 -/ positivity

inductive Word : Mat → Prop
  | one : Word 1
  | step {W} (x) : Word W → Word (Am x * W)

variable {U W : Mat} {s t : V₂}

lemma Word.mul (hU : Word U) (hW : Word W) : Word (U * W) := by
  induction hU with
  --> ⊢ Word (1 * W)
  | one => simpa
  --> x : Fin 4;  a✝ : Word W✝;  h : Word (W✝ * W)  ⊢ Word (Am x * W✝ * W)
  | step x _ h => exact mul_assoc _ _ W ▸ h.step x

lemma Word.letter (x) : Word (Am x) := by simpa using Word.one.step x

lemma Word.keeps (hW : Word W) (R : V₂ → V₂ → Prop) (hD : ∀ x s t, R s t → R (Dm x *ᵥ s) (Dm x *ᵥ t))
    (hT : ∀ s t, R s t → R (Tm *ᵥ s) (Tm *ᵥ t)) (h : R s t) : R (W *ᵥ s) (W *ᵥ t) := by
  induction hW with
  --> ⊢ R (1 *ᵥ s) (1 *ᵥ t)
  | one => simpa
  --> x : Fin 4;  a✝ : Word W✝;  h : R (W✝ *ᵥ s) (W✝ *ᵥ t)  ⊢ R ((Am x * W✝) *ᵥ s) ((Am x * W✝) *ᵥ t)
  | step x _ h => simpa only [← mulVec_mulVec, A_mulVec] using hT _ _ (hD x _ _ h)

lemma Word.entries (hW : Word W) (h : ∀ i, 0 ≤ s i) : (∀ i, 0 ≤ (W *ᵥ s) i) ∧ ∀ i, 0 < s i → 0 < (W *ᵥ s) i := by
  refine hW.keeps (t := 0) (fun t _ => (∀ i, 0 ≤ t i) ∧ ∀ i, 0 < s i → 0 < t i)
    (fun x t _ h => by simpa [D_apply, boost_pos] using h) (fun t _ h => ?_) ⟨h, fun _ => id⟩
  --> t : V₂;  h : (∀ (i : Site), 0 ≤ t i) ∧ ∀ (i : Site), 0 < s i → 0 < t i
  --> ⊢ (∀ (i : Site), 0 ≤ (Tm *ᵥ t) i) ∧ ∀ (i : Site), 0 < s i → 0 < (Tm *ᵥ t) i
  have k (i j) (_ : j ∈ univ) := mul_nonneg (T_nonneg i j) (h.1 j)
  --> k : ∀ (i j : Site), j ∈ univ → 0 ≤ Tm i j * t j
  refine ⟨fun i => sum_nonneg (k i), fun i hi => sum_pos' (k i) ⟨i, mem_univ _, mul_pos ?_ (h.2 i hi)⟩⟩
  --> i : Site;  hi : 0 < s i  ⊢ 0 < Tm i i
  have := Corner.nonneg; simp [Tm, Jm]; /-> this : 0 ≤ Corner.b  ⊢ 0 < 2 + if ↑i.2 < 55 then 0 else Corner.b -/ positivity

lemma Word.pos (hW : Word W) (h : Pos s) : Pos (W *ᵥ s) :=
  ⟨(hW.entries h.1).1, fun a => (hW.entries h.1).2 _ (h.2 a)⟩

def word : ∀ n, (Fin n → Fin 4) → Mat
  | 0, _ => 1
  | n + 1, w => Am (w (Fin.last n)) * word n (Fin.init w)

lemma word_word : ∀ n w, Word (word n w)
  | 0, _ => .one
  | n + 1, _ => .step _ (word_word n _)

/-- The average over random products of `n` letters. -/
def avg (n : ℕ) (f : Mat → ℝ) : ℝ := 𝔼 w, f (word n w)

@[simp] lemma avg_zero (f) : avg 0 f = f 1 := by simp [avg, word]
@[simp] lemma avg_const (n c) : avg n (fun _ => c) = c := Fintype.expect_const c

lemma avg_mul (n) (f : Mat → ℝ) (c) : avg n (fun W => f W * c) = avg n f * c := (expect_mul ..).symm

lemma avg_mono {n} {f g : Mat → ℝ} (h : ∀ W, Word W → f W ≤ g W) : avg n f ≤ avg n g :=
  expect_le_expect fun _ _ => h _ (word_word ..)

lemma avg_succ (n f) : avg (n + 1) f = avg n fun W => 𝔼 x, f (Am x * W) := by
  rw [avg, avg, expect_comm, ← expect_product', univ_product_univ]
  --> ⊢ 𝔼 w, f (word (n + 1) w) = 𝔼 i, f (Am i.1 * word n i.2)
  exact Fintype.expect_equiv (Fin.snocEquiv _).symm _ _ fun _ => rfl

lemma avg_add (n m f) : avg (n + m) f = avg n fun W => avg m fun U => f (U * W) := by
  induction m generalizing f with
  --> ⊢ avg (n + 0) f = avg n fun W => avg 0 fun U => f (U * W)
  | zero => simp
  --> h : ∀ (f : Mat → ℝ), avg (n + m) f = avg n fun W => avg m fun U => f (U * W)
  --> ⊢ avg (n + (m + 1)) f = avg n fun W => avg (m + 1) fun U => f (U * W)
  | succ m h => simp only [← add_assoc, avg_succ, h, mul_assoc]

lemma avg_succ' (n f) : avg (n + 1) f = 𝔼 x, avg n fun W => f (W * Am x) := by
  rw [add_comm, avg_add, avg_succ]; /-> ⊢ (avg 0 fun W => 𝔼 x, avg n fun U => f (U * (Am x * W))) = 𝔼 x, avg n fun W => f (W * Am x) -/ simp

def ker (n : ℕ) (s t : V₂) : ℝ := avg n fun W => ker₀ s (W *ᵥ t)

def markov (f : V₂ → ℝ) (s : V₂) : ℝ := 𝔼 x, f (Am x *ᵥ s)

lemma markov_ker (n s) : markov (ker n s) = ker (n + 1) s := by
  ext t; /-> t : V₂  ⊢ markov (ker n s) t = ker (n + 1) s t -/ simp only [markov, ker, avg_succ', mulVec_mulVec]

lemma ker_succ (n s t) : ker (n + 1) s t = 𝔼 x, ker n (Am x *ᵥ s) t := by
  simp only [ker, avg_succ]
  --> ⊢ (avg n fun W => 𝔼 x, ker₀ s ((Am x * W) *ᵥ t)) = 𝔼 x, avg n fun W => ker₀ (Am x *ᵥ s) (W *ᵥ t)
  refine .trans (expect_congr rfl fun w _ => ?_) (expect_comm ..)
  --> w : Fin n → Fin 4;  x✝ : w ∈ univ
  --> ⊢ (fun W => 𝔼 x, ker₀ s ((Am x * W) *ᵥ t)) (word n w) = 𝔼 j, (fun W => ker₀ (Am j *ᵥ s) (W *ᵥ t)) (word n w)
  simp only [ker₀, expect_comm (univ : Finset (Fin 4)) (univ : Finset (Fin 2))]
  --> ⊢ 𝔼 j, 𝔼 i, 𝔼 x, log (Dm x *ᵥ (mirror j) s ⬝ᵥ (Am i * word n w) *ᵥ t) = 𝔼 j, 𝔼 i, 𝔼 x, log (Dm x *ᵥ (mirror j) (Am i *ᵥ s) ⬝ᵥ word n w *ᵥ t)
  refine expect_congr rfl fun o _ => .trans (expect_congr rfl fun y _ => ?_) (expect_comm ..)
  --> o : Fin 2;  x✝¹ : o ∈ univ;  y : Fin 4;  x✝ : y ∈ univ
  --> ⊢ 𝔼 x, log (Dm x *ᵥ (mirror o) s ⬝ᵥ (Am y * word n w) *ᵥ t) = 𝔼 j, log (Dm y *ᵥ (mirror o) (Am j *ᵥ s) ⬝ᵥ word n w *ᵥ t)
  simp only [← mulVec_mulVec, A_mulVec, mirror_T, D_dot y, T_dot]
  --> ⊢ 𝔼 i, log (Dm i *ᵥ (mirror o) s ⬝ᵥ Tm *ᵥ Dm y *ᵥ word n w *ᵥ t) = 𝔼 i, log ((mirror o) (Dm i *ᵥ s) ⬝ᵥ Tm *ᵥ Dm y *ᵥ word n w *ᵥ t)
  exact (expect_mirror (fun s => log (s ⬝ᵥ _)) o s).symm

lemma ker_symm (n s t) : ker n s t = ker n t s := by
  induction n generalizing s with
  --> ⊢ ker 0 s t = ker 0 t s
  | zero => simpa [ker] using ker₀_symm s t
  --> h : ∀ (s : V₂), ker n s t = ker n t s  ⊢ ker (n + 1) s t = ker (n + 1) t s
  | succ n h => rw [ker_succ, ← markov_ker]; /-> ⊢ 𝔼 x, ker n (Am x *ᵥ s) t = markov (ker n t) s -/ simp only [h, markov]

lemma ker_mirror (n o s) : ker n (mirror o s) = ker n s := by ext; /-> ⊢ ker n ((mirror o) s) x✝ = ker n s x✝ -/ simp only [ker, ker₀_mirror]

end Copolymer
end
end

section -- C.Frame



/-! Lorentz cones in coordinates, and certificates for inclusions between them. -/

noncomputable section
namespace Copolymer
open Finset Real Matrix
open scoped InnerProductSpace

structure Frame (V : Type) [AddCommGroup V] [Module ℝ V] (n : ℕ) where
  top : V →ₗ[ℝ] ℝ
  bar : V →ₗ[ℝ] EuclideanSpace ℝ (Fin n)

namespace Frame
variable {U V ι : Type} [AddCommGroup U] [Module ℝ U] [AddCommGroup V] [Module ℝ V] [Fintype ι] {n m : ℕ}

def In (F : Frame V n) (s : V) : Prop := ‖F.bar s‖ < F.top s

def Q (F : Frame V n) : V →ₗ[ℝ] V →ₗ[ℝ] ℝ := F.top.smulRight F.top - (innerₗ _).compl₁₂ F.bar F.bar

variable {F : Frame V n} {G : Frame U m} {p s t : V}

lemma Q_apply : F.Q s t = F.top s * F.top t - ⟪F.bar s, F.bar t⟫_ℝ := rfl

lemma Q_self : F.Q s s = F.top s ^ 2 - ‖F.bar s‖ ^ 2 := by simp [Q_apply, sq]

lemma Q_symm (s t) : F.Q s t = F.Q t s := by rw [Q_apply, Q_apply, mul_comm, real_inner_comm]

lemma In.top (h : F.In s) : 0 < F.top s := (norm_nonneg _).trans_lt h

lemma In.pos (h : F.In s) (k : F.In t) : 0 < F.Q s t :=
  sub_pos.2 ((real_inner_le_norm ..).trans_lt (mul_lt_mul'' h k (norm_nonneg _) (norm_nonneg _)))

lemma in_or (h : 0 < F.Q s s) : F.In s ∨ F.In (-s) := by simpa [Q_self, sq_lt_sq, lt_abs, In] using h

def In.lor (h : F.In p) : Lor V := by
  refine ⟨F.Q, p, Q_symm, h.pos h, fun s t hs => ?_⟩
  --> hs : 0 < (F.Q s) s  ⊢ (F.Q s) s * (F.Q t) t ≤ (F.Q s) t ^ 2
  have : F.top s ≠ 0 := by rcases in_or hs with h | h <;> simpa using h.top.ne'
  have : F.Q (t - (F.top t / F.top s) • s) (t - (F.top t / F.top s) • s) ≤ 0 := by rw [Q_self]; /-> ⊢ F.top (t - (F.top t / F.top s) • s) ^ 2 - ‖F.bar (t - (F.top t / F.top s) • s)‖ ^ 2 ≤ 0 -/ simp [this]
  simp [Q_symm t s] at this
  --> this : (F.Q t) t ≤ F.top t / F.top s * ((F.Q s) t - F.top t / F.top s * (F.Q s) s) + F.top t / F.top s * (F.Q s) t
  nlinarith [sq_nonneg (F.Q s t - F.top t / F.top s * F.Q s s)]

lemma In.lor_in (h : F.In p) : h.lor.In s ↔ F.In s :=
  ⟨fun k => (in_or k.1).resolve_right fun c => (show 0 < F.Q p s from k.2).asymm (by simpa using h.pos c),
    fun k => ⟨k.pos k, h.pos k⟩⟩

lemma In.into (hp : F.In p) (M : V →ₗ[ℝ] U) (h0 : 0 < G.top (M p)) {l : ℝ} (l0 : 0 < l)
    (h : ∀ s, l * F.Q s s ≤ G.Q (M s) (M s)) (hs : F.In s) : G.In (M s) := by
  have k {s} (hs : F.In s) := in_or ((mul_pos l0 (hs.pos hs)).trans_le (h s))
  --> k : ∀ {s : V}, F.In s → G.In (M s) ∨ G.In (-M s)
  refine (k hs).resolve_right fun c => ?_
  --> c : G.In (-M s)  ⊢ False
  have : F.In (G.top (M p) • s + G.top (-M s) • p) := by
    simp only [In, map_add, map_smul]
    --> ⊢ ‖G.top (M p) • F.bar s + G.top (-M s) • F.bar p‖ < G.top (M p) • F.top s + G.top (-M s) • F.top p
    grw [norm_add_le, norm_smul_of_nonneg h0.le, norm_smul_of_nonneg c.top.le]
    --> ⊢ G.top (M p) * ‖F.bar s‖ + G.top (-M s) * ‖F.bar p‖ < G.top (M p) • F.top s + G.top (-M s) • F.top p
    exact add_lt_add (mul_lt_mul_of_pos_left hs h0) (mul_lt_mul_of_pos_left hp c.top)
  rcases k this with h | h <;> simpa [mul_comm] using h.top

lemma In.dual {F G : Frame (ι → ℝ) n} {k : ℝ} (k0 : 0 < k)
    (h : ∀ w v, G.Q w w + F.Q v v ≤ k * (v ⬝ᵥ w) + 2 * (G.top w - F.top v) ^ 2) {w v} (hw : G.In w) (hv : F.In v) :
    0 ≤ v ⬝ᵥ w := by
  have a := hw.top; have b := hv.top; have := hw.pos hw; have := hv.pos hv
  --> a : 0 < G.top w;  b : 0 < F.top v;  this✝ : 0 < (G.Q w) w;  this : 0 < (F.Q v) v
  have := le_trans (a := 0) (by simp only [map_smul, LinearMap.smul_apply]; positivity) (h (F.top v • w) (G.top w • v))
  --> this : 0 ≤ k * G.top w • v ⬝ᵥ F.top v • w + 2 * (G.top (F.top v • w) - F.top (G.top w • v)) ^ 2
  simpa [mul_comm (F.top v) (G.top w), a, b, k0] using this

def ofRows (n) (m : ℕ → ι → ℝ) : Frame (ι → ℝ) n where
  top := dotProductBilin ℝ ℝ (m 0)
  bar := (WithLp.linearEquiv 2 ℝ _).symm.toLinearMap ∘ₗ .pi fun r : Fin n => dotProductBilin ℝ ℝ (m (r + 1))

lemma ofRows_top (m : ℕ → ι → ℝ) (s) : (ofRows n m).top s = m 0 ⬝ᵥ s := rfl
lemma ofRows_bar (m : ℕ → ι → ℝ) (s r) : (ofRows n m).bar s r = m (r + 1) ⬝ᵥ s := rfl

lemma ofRows_norm (m : ℕ → ι → ℝ) (s) : ‖(ofRows n m).bar s‖ = √(∑ r ∈ range n, (m (r + 1) ⬝ᵥ s) ^ 2) := by
  simp [EuclideanSpace.norm_eq, ofRows_bar, sum_range]

lemma ofRows_Q (m : ℕ → ι → ℝ) (s) : (ofRows n m).Q s s = (m 0 ⬝ᵥ s) ^ 2 - ∑ r ∈ range n, (m (r + 1) ⬝ᵥ s) ^ 2 := by
  rw [Q_self, ofRows_norm, sq_sqrt (by positivity), ofRows_top]

end Frame

def vec₁ (x : ℕ → ℝ) : V₁ := fun h => x h
def vec₂ (x : ℕ → ℝ) : V₂ := fun i => x (i.1 + 2 * i.2)

lemma vec₁_onto : vec₁.Surjective := fun x => ⟨fun h => x (.ofNat _ h), by ext; /-> x✝ : Fin 56  ⊢ vec₁ (fun h => x (Fin.ofNat 56 h)) x✝ = x x✝ -/ simp [vec₁]⟩

lemma vec₂_onto : vec₂.Surjective := fun x => ⟨fun j => x (.ofNat _ j, .ofNat _ (j / 2)),
  funext fun i => congrArg x (by ext <;> simp only [Fin.val_ofNat] <;> omega)⟩

lemma sum_sites (f : ℕ → ℝ) : ∑ i, vec₂ f i = ∑ j ∈ range 112, f j := by
  rw [sum_range]; /-> ⊢ ∑ i, vec₂ f i = ∑ i, f ↑i -/ exact Fintype.sum_equiv ((Equiv.prodComm ..).trans finProdFinEquiv) _ _ fun _ => rfl

lemma vec₁_dot (x y) : vec₁ x ⬝ᵥ vec₁ y = ∑ h ∈ range 56, x h * y h := (sum_range fun h => x h * y h).symm
lemma vec₂_dot (x y) : vec₂ x ⬝ᵥ vec₂ y = ∑ j ∈ range 112, x j * y j := sum_sites (x * y)

lemma sum_blocks {M} [AddCommMonoid M] (f : ℕ → M) (n m) :
    ∑ j ∈ range (n * m), f j = ∑ b ∈ range n, ∑ k ∈ range m, f (b * m + k) := by
  induction n with
  | zero => simp
  | succ n h => rw [add_one_mul, sum_range_add, h, sum_range_succ]

def quad (d : ℕ) (m : ℕ → ℕ → ℝ) (x : ℕ → ℝ) : ℝ := ∑ i ∈ range d, ∑ j ∈ range d, x i * m i j * x j

lemma quad_sub (d) (m g : ℕ → ℕ → ℝ) (l x) : quad d (fun i j => m i j - l * g i j) x = quad d m x - l * quad d g x := by
  simp only [quad, mul_sum, ← sum_sub_distrib]; congr! 2; /-> a✝¹ : x✝¹ ∈ range d;  a✝ : x✝ ∈ range d  ⊢ x x✝¹ * (m x✝¹ x✝ - l * g x✝¹ x✝) * x x✝ = x x✝¹ * m x✝¹ x✝ * x x✝ - l * (x x✝¹ * g x✝¹ x✝ * x x✝) -/ ring

lemma quad_gram {d n} {g m : ℕ → ℕ → ℝ} (x) (h : ∀ i j, g i j = if i < j then 0 else
    (if i = j then 1 else 2) * (m 0 i * m 0 j - ∑ r ∈ range n, m (r + 1) i * m (r + 1) j)) :
    quad d g x = (∑ j ∈ range d, m 0 j * x j) ^ 2 - ∑ r ∈ range n, (∑ j ∈ range d, m (r + 1) j * x j) ^ 2 := by
  rw [← add_self_div_two (quad ..), quad]
  --> ⊢ (∑ i ∈ range d, ∑ j ∈ range d, x i * g i j * x j + ∑ i ∈ range d, ∑ j ∈ range d, x i * g i j * x j) / 2 = …
  nth_rw 2 [sum_comm]
  --> ⊢ (… + ∑ y ∈ range d, ∑ x_1 ∈ range d, x x_1 * g x_1 y * x y) / 2 = …
  simp only [sq, sum_mul_sum, sum_comm (s := range n), ← sum_sub_distrib, ← sum_add_distrib, sum_div]
  --> ⊢ ∑ x_1 ∈ range d, ∑ i ∈ range d, (x x_1 * g x_1 i * x i + x i * g i x_1 * x x_1) / 2 = ∑ x_1 ∈ range d, ∑ x_2 ∈ range d, (m 0 x_1 * x x_1 * (m 0 x_2 * x x_2) - ∑ x_3 ∈ range n, m (x_3 + 1) x_1 * x x_1 * (m (x_3 + 1) x_2 * x x_2))
  refine sum_congr rfl fun i _ => sum_congr rfl fun j _ => ?_
  --> i : ℕ;  x✝¹ : i ∈ range d;  j : ℕ;  x✝ : j ∈ range d
  --> ⊢ (x i * g i j * x j + x j * g j i * x i) / 2 = m 0 i * x i * (m 0 j * x j) - ∑ x_1 ∈ range n, m (x_1 + 1) i * x i * (m (x_1 + 1) j * x j)
  simp only [h, mul_mul_mul_comm (m _ i) (x i), ← sum_mul, mul_comm (m _ j) (m _ i)]
  --> ⊢ ((x i * if i < j then 0 else (if i = j then 1 else 2) * (m 0 i * m 0 j - ∑ r ∈ range n, m (r + 1) i * m (r + 1) j)) * x j + (x j * if j < i then 0 else (if j = i then 1 else 2) * (m 0 i * m 0 j - ∑ x ∈ range n, m (x + 1) i * m (x + 1) j)) * x i) / 2 = m 0 i * m 0 j * (x i * x j) - (∑ i_1 ∈ range n, m (i_1 + 1) i * m (i_1 + 1) j) * (x i * x j)
  split_ifs <;> first | omega | ring

end Copolymer
end
end

section -- C.Minor


/-! Words are totally positive of order two, so their minors are largest on fixed profiles. -/

noncomputable section
namespace Copolymer
open Finset Real Matrix

def place (i : Site) : ℤ := if i.1.1 = 0 then i.2 else -1 - i.2

/-- The ratio `v / u` increases with the height. -/
def Prec (u v : V₂) : Prop := ∀ i j, place i < place j → u j * v i ≤ u i * v j

lemma place_cases (i j) : place i < place j ∨ i = j ∨ place j < place i := by
  simp only [place, Prod.ext_iff]; /-> ⊢ ((if ↑i.1 = 0 then ↑↑i.2 else -1 - ↑↑i.2) < if ↑j.1 = 0 then ↑↑j.2 else -1 - ↑↑j.2) ∨ i.1 = j.1 ∧ i.2 = j.2 ∨ (if ↑j.1 = 0 then ↑↑j.2 else -1 - ↑↑j.2) < if ↑i.1 = 0 then ↑↑i.2 else -1 - ↑↑i.2 -/ omega

lemma Prec.dot {u v x y} (h : Prec u v) (k : Prec x y) : (v ⬝ᵥ x) * (u ⬝ᵥ y) ≤ (u ⬝ᵥ x) * (v ⬝ᵥ y) := by
  have : 0 ≤ ∑ i, ∑ j, (u i * x i * (v j * y j) + v i * y i * (u j * x j) -
      v i * x i * (u j * y j) - u i * y i * (v j * x j)) := sum_nonneg fun i _ => sum_nonneg fun j _ => by
    --> i : Site;  x✝¹ : i ∈ univ;  j : Site;  x✝ : j ∈ univ
    --> ⊢ 0 ≤ u i * x i * (v j * y j) + v i * y i * (u j * x j) - v i * x i * (u j * y j) - u i * y i * (v j * x j)
    rcases place_cases i j with c | rfl | c
    --> c : place i < place j
    · nlinarith [h _ _ c, k _ _ c]
    --> ⊢ 0 ≤ u i * x i * (v i * y i) + v i * y i * (u i * x i) - v i * x i * (u i * y i) - u i * y i * (v i * x i)
    · linarith
    --> c : place j < place i
    · nlinarith [h _ _ c, k _ _ c]
  simp only [sum_sub_distrib, sum_add_distrib, ← sum_mul_sum] at this
  --> this : 0 ≤ (∑ i, u i * x i) * ∑ j, v j * y j + (∑ j, v j * y j) * ∑ i, u i * x i - (∑ i, v i * x i) * ∑ j, u j * y j - (∑ j, u j * y j) * ∑ i, v i * x i
  unfold dotProduct; /-> ⊢ (∑ i, v i * x i) * ∑ i, u i * y i ≤ (∑ i, u i * x i) * ∑ i, v i * y i -/ linarith

lemma prec_e₂ {v : V₂} (h0 : ∀ h, 0 ≤ v (0, h)) (h1 : ∀ h, v (1, h) ≤ 0) : Prec e₂ v := by
  rintro ⟨a, h⟩ ⟨b, k⟩
  --> a : Fin 2;  h : Fin 56;  b : Fin 2;  k : Fin 56
  --> ⊢ place (a, h) < place (b, k) → e₂ (b, k) * v (a, h) ≤ e₂ (a, h) * v (b, k)
  fin_cases a <;> fin_cases b <;> simp [place, e₂, e₀_apply] <;> grind

def minor (W : Mat) (s t : V₂) : ℝ := (e₂ ⬝ᵥ W *ᵥ e₂) * (s ⬝ᵥ W *ᵥ t) - (e₂ ⬝ᵥ W *ᵥ t) * (s ⬝ᵥ W *ᵥ e₂)

variable [Corner] {W : Mat}

lemma T_off {i j} (h : i ≠ j) : Tm i j = if place i = place j + 1 ∨ place j = place i + 1 then 1 / 4 else 0 := by
  obtain ⟨a, i⟩ := i; obtain ⟨b, j⟩ := j
  --> a : Fin 2;  i : Fin 56;  b : Fin 2;  j : Fin 56;  h : (a, i) ≠ (b, j)
  --> ⊢ Tm (a, i) (b, j) = if place (a, i) = place (b, j) + 1 ∨ place (b, j) = place (a, i) + 1 then 1 / 4 else 0
  fin_cases a <;> fin_cases b <;> simp [Tm, Jm, place, e₀_apply] at h ⊢ <;> grind

lemma prec_rows {i j} (h : place i < place j) : Prec (Tm i) (Tm j) := fun k l c => by
  --> ⊢ Tm i l * Tm j k ≤ Tm i k * Tm j l
  have n := mul_nonneg (T_nonneg i k) (T_nonneg j l)
  --> n : 0 ≤ Tm i k * Tm j l
  have d (i) : 1 / 4 ≤ Tm i i := by have := Corner.nonneg; simp [Tm, Jm]; /-> this : 0 ≤ Corner.b  ⊢ 4⁻¹ ≤ (2 + if ↑i.2 < 55 then 0 else Corner.b) / 4 -/ grind
  by_cases a : place k + 1 < place j
  --> a : place k + 1 < place j
  · rwa [T_off (i := j) (j := k) (by rintro rfl; omega), if_neg (by omega), mul_zero]
  --> a : ¬place k + 1 < place j
  by_cases b : place i + 1 < place l
  --> b : place i + 1 < place l
  · rwa [mul_comm, T_off (i := i) (j := l) (by rintro rfl; omega), if_neg (by omega), mul_zero]
  --> b : ¬place i + 1 < place l
  obtain rfl : i = k := by have := place_cases i k; /-> this : place i < place k ∨ i = k ∨ place k < place i -/ grind
  --> ⊢ Tm i l * Tm j i ≤ Tm i i * Tm j l
  obtain rfl : j = l := by have := place_cases j l; /-> this : place j < place l ∨ j = l ∨ place l < place j -/ grind
  --> ⊢ Tm i j * Tm j i ≤ Tm i i * Tm j j
  have e : i ≠ j := by rintro rfl; /-> h : place i < place i;  a b : ¬place i + 1 < place i;  c : place i < place i;  n : 0 ≤ Tm i i * Tm i i  ⊢ False -/ omega
  rw [T_off e, T_off e.symm, if_pos (by omega), if_pos (by omega)]
  --> ⊢ 1 / 4 * (1 / 4) ≤ Tm i i * Tm j j
  nlinarith [d i, d j]

lemma Word.minor_nonneg (hW : Word W) {s t} (hs : Prec e₂ s) (ht : Prec e₂ t) : 0 ≤ minor W s t := by
  have := hs.dot (hW.keeps Prec (fun x s t h i j c => ?_) (fun s t h i j c => (prec_rows c).dot h) ht)
  --> this : s ⬝ᵥ W *ᵥ e₂ * e₂ ⬝ᵥ W *ᵥ t ≤ e₂ ⬝ᵥ W *ᵥ e₂ * s ⬝ᵥ W *ᵥ t
  · unfold minor; /-> ⊢ 0 ≤ e₂ ⬝ᵥ W *ᵥ e₂ * s ⬝ᵥ W *ᵥ t - e₂ ⬝ᵥ W *ᵥ t * s ⬝ᵥ W *ᵥ e₂ -/ linarith
  --> hs : Prec e₂ s✝;  ht : Prec e₂ t✝;  x : Fin 4;  h : Prec s t;  i j : Site;  c : place i < place j
  --> ⊢ (Dm x *ᵥ s) j * (Dm x *ᵥ t) i ≤ (Dm x *ᵥ s) i * (Dm x *ᵥ t) j
  simp only [D_apply]
  --> ⊢ boost ((↑x + 1) / 2) ↑j.1 * s j * (boost ((↑x + 1) / 2) ↑i.1 * t i) ≤ boost ((↑x + 1) / 2) ↑i.1 * s i * (boost ((↑x + 1) / 2) ↑j.1 * t j)
  linarith [mul_le_mul_of_nonneg_left (h i j c) (mul_pos (boost_pos ((x + 1) / 2) i.1) (boost_pos ((x + 1) / 2) j.1)).le]

lemma Word.minor_le (hW : Word W) {s t : V₂} {g : V₁} (hg : 0 < g 0) {m n : Fin 2 → ℝ}
    (hs : ∀ a h, |s (a, h)| ≤ m a * g h) (ht : ∀ a h, |t (a, h)| ≤ n a * g h) :
    |minor W s t| ≤ ∑ a, ∑ b, m a * n b * |minor W (put a g) (put b g)| := by
  have p {s : V₂} {m : Fin 2 → ℝ} (hs : ∀ a h, |s (a, h)| ≤ m a * g h) :
      (∀ a, 0 ≤ m a) ∧ Prec e₂ (m 0 • put 0 g - m 1 • put 1 g + s) ∧ Prec e₂ (m 0 • put 0 g - m 1 • put 1 g - s) := by
    refine ⟨fun a => nonneg_of_mul_nonneg_left ((abs_nonneg _).trans (hs a 0)) hg, ?_, ?_⟩ <;>
      apply prec_e₂ <;> intro h <;> simp [put] <;> linarith [abs_le.1 (hs 0 h), abs_le.1 (hs 1 h)]
  obtain ⟨m0, s1, s2⟩ := p hs
  --> m0 : ∀ (a : Fin 2), 0 ≤ m a;  s1 : Prec e₂ (m 0 • put 0 g - m 1 • put 1 g + s)
  --> s2 : Prec e₂ (m 0 • put 0 g - m 1 • put 1 g - s)
  obtain ⟨n0, t1, t2⟩ := p ht
  --> n0 : ∀ (a : Fin 2), 0 ≤ n a;  t1 : Prec e₂ (n 0 • put 0 g - n 1 • put 1 g + t)
  --> t2 : Prec e₂ (n 0 • put 0 g - n 1 • put 1 g - t)
  have k (a b) := mul_le_mul_of_nonneg_left (le_abs_self (minor W (put a g) (put b g))) (mul_nonneg (m0 a) (n0 b))
  --> k : ∀ (a b : Fin 2), m a * n b * minor W (put a g) (put b g) ≤ m a * n b * |minor W (put a g) (put b g)|
  have l (a b) := mul_le_mul_of_nonneg_left (neg_le_abs (minor W (put a g) (put b g))) (mul_nonneg (m0 a) (n0 b))
  --> l : ∀ (a b : Fin 2), m a * n b * -minor W (put a g) (put b g) ≤ m a * n b * |minor W (put a g) (put b g)|
  simp only [Fin.sum_univ_two]
  --> ⊢ |minor W s t| ≤ m 0 * n 0 * |minor W (put 0 g) (put 0 g)| + m 0 * n 1 * |minor W (put 0 g) (put 1 g)| + (m 1 * n 0 * |minor W (put 1 g) (put 0 g)| + m 1 * n 1 * |minor W (put 1 g) (put 1 g)|)
  grw [← k 0 0, ← k 1 1, ← l 0 1, ← l 1 0]
  --> ⊢ |minor W s t| ≤ m 0 * n 0 * minor W (put 0 g) (put 0 g) + m 0 * n 1 * -minor W (put 0 g) (put 1 g) + (m 1 * n 0 * -minor W (put 1 g) (put 0 g) + m 1 * n 1 * minor W (put 1 g) (put 1 g))
  have h1 := hW.minor_nonneg s1 t1; have h2 := hW.minor_nonneg s1 t2
  --> h1 : 0 ≤ minor W (m 0 • put 0 g - m 1 • put 1 g + s) (n 0 • put 0 g - n 1 • put 1 g + t)
  --> h2 : 0 ≤ minor W (m 0 • put 0 g - m 1 • put 1 g + s) (n 0 • put 0 g - n 1 • put 1 g - t)
  have h3 := hW.minor_nonneg s2 t1; have h4 := hW.minor_nonneg s2 t2
  --> h3 : 0 ≤ minor W (m 0 • put 0 g - m 1 • put 1 g - s) (n 0 • put 0 g - n 1 • put 1 g + t)
  --> h4 : 0 ≤ minor W (m 0 • put 0 g - m 1 • put 1 g - s) (n 0 • put 0 g - n 1 • put 1 g - t)
  simp only [minor, mulVec_add, mulVec_sub, mulVec_smul, dotProduct_add, dotProduct_sub, dotProduct_smul,
    add_dotProduct, sub_dotProduct, smul_dotProduct, smul_eq_mul, abs_le] at h1 h2 h3 h4 ⊢
  --> h1 : 0 ≤ e₂ ⬝ᵥ W *ᵥ e₂ * (n 0 * (m 0 * put 0 g ⬝ᵥ W *ᵥ put 0 g - m 1 * put 1 g ⬝ᵥ W *ᵥ put 0 g + s ⬝ᵥ W *ᵥ put 0 g) - n 1 * (m 0 * put 0 g ⬝ᵥ W *ᵥ put 1 g - m 1 * put 1 g ⬝ᵥ W *ᵥ put 1 g + s ⬝ᵥ W *ᵥ put 1 g) + (m 0 * put 0 g ⬝ᵥ W *ᵥ t - m 1 * put 1 g ⬝ᵥ W *ᵥ t + s ⬝ᵥ W *ᵥ t)) - (n 0 * e₂ ⬝ᵥ W *ᵥ put 0 g - n 1 * e₂ ⬝ᵥ W *ᵥ put 1 g + e₂ ⬝ᵥ W *ᵥ t) * (m 0 * put 0 g ⬝ᵥ W *ᵥ e₂ - m 1 * put 1 g ⬝ᵥ W *ᵥ e₂ + s ⬝ᵥ W *ᵥ e₂)
  --> h2 : 0 ≤ e₂ ⬝ᵥ W *ᵥ e₂ * (n 0 * (m 0 * put 0 g ⬝ᵥ W *ᵥ put 0 g - m 1 * put 1 g ⬝ᵥ W *ᵥ put 0 g + s ⬝ᵥ W *ᵥ put 0 g) - n 1 * (m 0 * put 0 g ⬝ᵥ W *ᵥ put 1 g - m 1 * put 1 g ⬝ᵥ W *ᵥ put 1 g + s ⬝ᵥ W *ᵥ put 1 g) - (m 0 * put 0 g ⬝ᵥ W *ᵥ t - m 1 * put 1 g ⬝ᵥ W *ᵥ t + s ⬝ᵥ W *ᵥ t)) - (n 0 * e₂ ⬝ᵥ W *ᵥ put 0 g - n 1 * e₂ ⬝ᵥ W *ᵥ put 1 g - e₂ ⬝ᵥ W *ᵥ t) * (m 0 * put 0 g ⬝ᵥ W *ᵥ e₂ - m 1 * put 1 g ⬝ᵥ W *ᵥ e₂ + s ⬝ᵥ W *ᵥ e₂)
  --> h3 : 0 ≤ e₂ ⬝ᵥ W *ᵥ e₂ * (n 0 * (m 0 * put 0 g ⬝ᵥ W *ᵥ put 0 g - m 1 * put 1 g ⬝ᵥ W *ᵥ put 0 g - s ⬝ᵥ W *ᵥ put 0 g) - n 1 * (m 0 * put 0 g ⬝ᵥ W *ᵥ put 1 g - m 1 * put 1 g ⬝ᵥ W *ᵥ put 1 g - s ⬝ᵥ W *ᵥ put 1 g) + (m 0 * put 0 g ⬝ᵥ W *ᵥ t - m 1 * put 1 g ⬝ᵥ W *ᵥ t - s ⬝ᵥ W *ᵥ t)) - (n 0 * e₂ ⬝ᵥ W *ᵥ put 0 g - n 1 * e₂ ⬝ᵥ W *ᵥ put 1 g + e₂ ⬝ᵥ W *ᵥ t) * (m 0 * put 0 g ⬝ᵥ W *ᵥ e₂ - m 1 * put 1 g ⬝ᵥ W *ᵥ e₂ - s ⬝ᵥ W *ᵥ e₂)
  --> h4 : 0 ≤ e₂ ⬝ᵥ W *ᵥ e₂ * (n 0 * (m 0 * put 0 g ⬝ᵥ W *ᵥ put 0 g - m 1 * put 1 g ⬝ᵥ W *ᵥ put 0 g - s ⬝ᵥ W *ᵥ put 0 g) - n 1 * (m 0 * put 0 g ⬝ᵥ W *ᵥ put 1 g - m 1 * put 1 g ⬝ᵥ W *ᵥ put 1 g - s ⬝ᵥ W *ᵥ put 1 g) - (m 0 * put 0 g ⬝ᵥ W *ᵥ t - m 1 * put 1 g ⬝ᵥ W *ᵥ t - s ⬝ᵥ W *ᵥ t)) - (n 0 * e₂ ⬝ᵥ W *ᵥ put 0 g - n 1 * e₂ ⬝ᵥ W *ᵥ put 1 g - e₂ ⬝ᵥ W *ᵥ t) * (m 0 * put 0 g ⬝ᵥ W *ᵥ e₂ - m 1 * put 1 g ⬝ᵥ W *ᵥ e₂ - s ⬝ᵥ W *ᵥ e₂)
  --> ⊢ (long)
  constructor <;> linarith

end Copolymer
end
end

section -- C.Gen


/-! The cone generated by the universal cones. Every word preserves it, and a long word contracts it. -/

noncomputable section
namespace Copolymer
open Finset Real Matrix

variable [Corner]

inductive Gen (B : V₁ → Prop) : V₁ → Prop
  | base {x} : B x → Gen B x
  | add {x y} : Gen B x → Gen B y → Gen B (x + y)
  | smul {x} {c : ℝ} : Gen B x → 0 ≤ c → Gen B (c • x)
  | step {x} : Gen B x → Gen B (Jm *ᵥ x)

def Gen₂ (B : V₁ → Prop) (s : V₂) : Prop := ∀ a, Gen B (half a s)

variable {B B' : V₁ → Prop} {g x y : V₁} {s t z : V₂} {U W : Mat}

lemma J_pow_dot (n : ℕ) (x y : V₁) : x ⬝ᵥ (Jm ^ n) *ᵥ y = y ⬝ᵥ (Jm ^ n) *ᵥ x := by
  have : Jmᵀ = Jm := by ext; exact J_symm ..
  rw [dotProduct_mulVec, ← mulVec_transpose, transpose_pow, this, dotProduct_comm]

lemma Gen.pair (hy : Gen B y) (h : ∀ y, B y → ∀ n : ℕ, 0 ≤ x ⬝ᵥ (Jm ^ n) *ᵥ y) (n : ℕ) :
    0 ≤ x ⬝ᵥ (Jm ^ n) *ᵥ y := by
  induction hy generalizing n with
  --> k : B x✝  ⊢ 0 ≤ x ⬝ᵥ Jm ^ n *ᵥ x✝
  | base k => exact h _ k n
  --> a✝¹ : Gen B x✝;  a✝ : Gen B y✝;  a : ∀ (n : ℕ), 0 ≤ x ⬝ᵥ Jm ^ n *ᵥ x✝
  --> b : ∀ (n : ℕ), 0 ≤ x ⬝ᵥ Jm ^ n *ᵥ y✝  ⊢ 0 ≤ x ⬝ᵥ Jm ^ n *ᵥ (x✝ + y✝)
  | add _ _ a b => simpa [mulVec_add] using add_nonneg (a n) (b n)
  --> c✝ : ℝ;  a✝ : Gen B x✝;  c : 0 ≤ c✝;  a : ∀ (n : ℕ), 0 ≤ x ⬝ᵥ Jm ^ n *ᵥ x✝
  --> ⊢ 0 ≤ x ⬝ᵥ Jm ^ n *ᵥ c✝ • x✝
  | smul _ c a => simpa [mulVec_smul] using mul_nonneg c (a n)
  --> a✝ : Gen B x✝;  a : ∀ (n : ℕ), 0 ≤ x ⬝ᵥ Jm ^ n *ᵥ x✝  ⊢ 0 ≤ x ⬝ᵥ Jm ^ n *ᵥ Jm *ᵥ x✝
  | step _ a => simpa [pow_succ] using a (n + 1)

lemma Gen₂.add (h : Gen₂ B s) (k : Gen₂ B t) : Gen₂ B (s + t) := fun a => (h a).add (k a)
lemma Gen₂.smul (h : Gen₂ B s) {c : ℝ} (k : 0 ≤ c) : Gen₂ B (c • s) := fun a => (h a).smul k
lemma Gen₂.congr (h : Gen₂ B s) (k : s = t) : Gen₂ B t := k ▸ h
lemma Gen₂.D (h : Gen₂ B s) (x) : Gen₂ B (Dm x *ᵥ s) := fun a => half_D .. ▸ (h a).smul (boost_pos ..).le

lemma Gen₂.T (h : Gen₂ B s) (he : Gen B e₀) {c : ℝ} (k : ∀ a, c ≤ s (a, 0) / 4) : Gen₂ B (Tm *ᵥ s - c • e₂) := fun a => by
  --> ⊢ Gen B ((half a) (Tm *ᵥ s - c • e₂))
  convert (h a).step.add (he.smul (sub_nonneg.2 (k (a + 1)))) using 1
  --> ⊢ (half a) (Tm *ᵥ s - c • e₂) = Jm *ᵥ (half a) s + (s (a + 1, 0) / 4 - c) • e₀
  simp only [map_sub, map_smul, half_T, half_e₂]; /-> ⊢ Jm *ᵥ (half a) s + (s (a + 1, 0) / 4) • e₀ - c • e₀ = Jm *ᵥ (half a) s + (s (a + 1, 0) / 4 - c) • e₀ -/ module

lemma Word.gen (hW : Word W) (he : Gen B e₀) (k : ∀ x, Gen B x → 0 ≤ x 0) (h : Gen₂ B s) :
    Gen₂ B (W *ᵥ s) ∧ ∃ z, Gen₂ B z ∧ ∀ t, s ⬝ᵥ W *ᵥ t = t ⬝ᵥ z := by
  have T (s) (h : Gen₂ B s) : Gen₂ B (Tm *ᵥ s) := by
    simpa using h.T he (c := 0) fun a => div_nonneg (k _ (h a)) (by simp)
  refine ⟨hW.keeps (t := 0) (fun s _ => Gen₂ B s) (fun x _ _ h => h.D x) (fun s _ => T s) h, ?_⟩
  --> ⊢ ∃ z, Gen₂ B z ∧ ∀ (t : Site → ℝ), s ⬝ᵥ W *ᵥ t = t ⬝ᵥ z
  induction hW generalizing s with
  --> ⊢ ∃ z, Gen₂ B z ∧ ∀ (t : Site → ℝ), s ⬝ᵥ 1 *ᵥ t = t ⬝ᵥ z
  | one => exact ⟨s, h, by simp [dotProduct_comm]⟩
  --> x : Fin 4;  a✝ : Word W✝
  --> ih : ∀ {s : V₂}, Gen₂ B s → ∃ z, Gen₂ B z ∧ ∀ (t : Site → ℝ), s ⬝ᵥ W✝ *ᵥ t = t ⬝ᵥ z
  --> ⊢ ∃ z, Gen₂ B z ∧ ∀ (t : Site → ℝ), s ⬝ᵥ (Am x * W✝) *ᵥ t = t ⬝ᵥ z
  | step x _ ih => simpa only [D_dot, T_dot, ← mulVec_mulVec, A_mulVec] using ih ((T s h).D x)

structure Universal (B : V₁ → Prop) (g : V₁) : Prop where
  ball : ∀ z : V₁, (∀ h, |z h| ≤ 1) → B ((2 ^ 20 : ℝ) • e₀ + z)
  pair : ∀ x, B x → ∀ y, B y → ∀ n : ℕ, 0 ≤ x ⬝ᵥ (Jm ^ n) *ᵥ y
  one_le : ∀ h, 1 ≤ g h
  dom : ∀ x, B x → ∃ m : ℝ, (∀ h, |x h| ≤ m * g h) ∧ ∀ n : ℕ, 0 ≤ (x - m • e₀) ⬝ᵥ (Jm ^ n) *ᵥ e₀

/-- In the order of `Gen₂`, `W t` is within a factor `1 ± e` of a multiple of `z` that is linear in `t`. -/
def Near (B : V₁ → Prop) (W : Mat) (z : V₂) (e : ℝ) : Prop :=
  1 ≤ e ∨ ∃ c : V₂ →ₗ[ℝ] ℝ, ∀ t, Gen₂ B t →
    0 ≤ c t ∧ Gen₂ B (W *ᵥ t - ((1 - e) * c t) • z) ∧ Gen₂ B (((1 + e) * c t) • z - W *ᵥ t)

def Flat (B : V₁ → Prop) (W : Mat) (e : ℝ) : Prop := Word W ∧ 0 ≤ e ∧ Near B W (W *ᵥ e₂) e

def least (W : Mat) : ℝ :=
  let f (a b) := put a e₀ ⬝ᵥ W *ᵥ put b e₀
  min (min (f 0 0) (f 0 1)) (min (f 1 0) (f 1 1))

def late (g : V₁) (W : Mat) : ℝ := min 1 (2 ^ 52 * (∑ a, ∑ b, |minor W (put a g) (put b g)|) / least W ^ 2)

lemma late_nonneg (g W) : 0 ≤ late g W := by unfold late; /-> ⊢ 0 ≤ min 1 ((2 ^ 52 * ∑ a, ∑ b, |minor W (put a g) (put b g)|) / least W ^ 2) -/ positivity

lemma least_le (W a b) : least W ≤ put a e₀ ⬝ᵥ W *ᵥ put b e₀ := by fin_cases a <;> fin_cases b <;> simp [least]

lemma Word.least_pos (hW : Word W) (x) : 0 < least (Am x * W) := by
  suffices ∀ a b, 0 < put a e₀ ⬝ᵥ (Am x * W) *ᵥ put b e₀ by simp only [least, lt_min_iff, this, and_self]
  intro a b
  --> a b : Fin 2
  have h := hW.entries (s := put b e₀) fun i => by rw [put, e₀_apply]; /-> i : Site  ⊢ 0 ≤ if i.1 = b then if i.2 = 0 then 1 else 0 else 0 -/ positivity
  --> h : (∀ (i : Site), 0 ≤ (W *ᵥ put b e₀) i) ∧ ∀ (i : Site), 0 < put b e₀ i → 0 < (W *ᵥ put b e₀) i
  rw [put_dot, e₀_dot, ← mulVec_mulVec, A_mulVec, funext (D_apply x _), half_apply, mulVec, dotProduct]
  --> ⊢ 0 < ∑ i, Tm (a, 0) i * (boost ((↑x + 1) / 2) ↑i.1 * (W *ᵥ put b e₀) i)
  refine sum_pos' (fun i _ => mul_nonneg (T_nonneg ..) (mul_nonneg (boost_pos ..).le (h.1 i)))
    ⟨(b, 0), mem_univ _, mul_pos ?_ (mul_pos (boost_pos ..) (h.2 _ (by simp [put, e₀])))⟩
  --> ⊢ 0 < Tm (a, 0) (b, 0)
  simp [Tm, Jm, e₀]; /-> ⊢ 0 < if a = b then 2 / 4 else 4⁻¹ -/ positivity

namespace Universal
variable (H : Universal B g)
include H

lemma box {r : ℝ} (hx : ∀ h, |x h| ≤ r) : Gen B ((2 ^ 20 * r) • e₀ + x) := by
  have r0 := (abs_nonneg _).trans (hx 0)
  --> r0 : 0 ≤ r
  convert (Gen.base (H.ball (fun h => x h / r) fun h => ?_)).smul r0 using 1
  --> ⊢ (2 ^ 20 * r) • e₀ + x = r • (2 ^ 20 • e₀ + fun h => x h / r)
  · ext h; have := hx h; by_cases r = 0 <;> simp_all; /-> h : Fin 56;  h✝ : ¬r = 0  ⊢ 2 ^ 20 * r * e₀ h + x h = r * (2 ^ 20 * e₀ h + x h / r) -/ field
  --> h : Fin 56  ⊢ |x h / r| ≤ 1
  · rw [abs_div, abs_of_nonneg r0]; /-> ⊢ |x h| / r ≤ 1 -/ exact div_le_one_of_le₀ (hx h) r0

lemma unit : Gen B e₀ := by
  convert (Gen.base (H.ball 0 (by simp))).smul (c := (2 ^ 20)⁻¹) (by simp); /-> ⊢ e₀ = (2 ^ 20)⁻¹ • (2 ^ 20 • e₀ + 0) -/ module

lemma box₂ {r : ℝ} (hz : ∀ i, |z i| ≤ r) : Gen₂ B ((2 ^ 20 * r) • e₂ + z) := fun a => H.box fun h => hz (a, h)

lemma dot (hx : Gen B x) (hy : Gen B y) : 0 ≤ x ⬝ᵥ y := by
  simpa using hy.pair (fun y hy n => J_pow_dot .. ▸ hx.pair (H.pair y hy) n) 0

lemma first (x) (hx : Gen B x) : 0 ≤ x 0 := by simpa using H.dot H.unit hx

lemma dot₂ (hs : Gen₂ B s) (ht : Gen₂ B t) : 0 ≤ s ⬝ᵥ t :=
  dot_half s t ▸ add_nonneg (H.dot (hs 0) (ht 0)) (H.dot (hs 1) (ht 1))

lemma unit₂ : Gen₂ B e₂ := fun _ => H.unit

lemma word (hW : Word W) (h : Gen₂ B s) : Gen₂ B (W *ᵥ s) := (hW.gen H.unit H.first h).1

lemma flat_mul {e} (h : Flat B W e) (hU : Word U) : Flat B (U * W) e := by
  refine ⟨hU.mul h.1, h.2.1, h.2.2.imp_right fun ⟨c, h⟩ => ⟨c, fun t ht => ?_⟩⟩
  --> x✝ : ∃ c, ∀ (t : V₂), Gen₂ B t → 0 ≤ c t ∧ Gen₂ B (W *ᵥ t - ((1 - e) * c t) • W *ᵥ e₂) ∧ Gen₂ B (((1 + e) * c t) • W *ᵥ e₂ - W *ᵥ t)
  --> c : V₂ →ₗ[ℝ] ℝ
  --> h : ∀ (t : V₂), Gen₂ B t → 0 ≤ c t ∧ Gen₂ B (W *ᵥ t - ((1 - e) * c t) • W *ᵥ e₂) ∧ Gen₂ B (((1 + e) * c t) • W *ᵥ e₂ - W *ᵥ t)
  --> t : V₂;  ht : Gen₂ B t
  --> ⊢ 0 ≤ c t ∧ Gen₂ B ((U * W) *ᵥ t - ((1 - e) * c t) • (U * W) *ᵥ e₂) ∧ Gen₂ B (((1 + e) * c t) • (U * W) *ᵥ e₂ - (U * W) *ᵥ t)
  simpa [mulVec_sub, mulVec_smul] using (h t ht).imp_right (And.imp (H.word hU) (H.word hU))

lemma contract {e d} (h : Flat B W e) (hU : Word U) (hz : Gen₂ B z) (d0 : 0 ≤ d) (d1 : d ≤ 1 / 8)
    (k : Near B U z d) : Flat B (U * W) (8 * d * e) := by
  obtain ⟨hW, e0, h⟩ := h
  --> hW : Word W;  e0 : 0 ≤ e;  h : Near B W (W *ᵥ e₂) e
  obtain ⟨c, k⟩ := k.resolve_left (by linarith)
  --> c : V₂ →ₗ[ℝ] ℝ
  --> k : ∀ (t : V₂), Gen₂ B t → 0 ≤ c t ∧ Gen₂ B (U *ᵥ t - ((1 - d) * c t) • z) ∧ Gen₂ B (((1 + d) * c t) • z - U *ᵥ t)
  have gx := H.word hW H.unit₂
  --> gx : Gen₂ B (W *ᵥ e₂)
  obtain ⟨c0, x1, x2⟩ := k _ gx
  --> c0 : 0 ≤ c (W *ᵥ e₂);  x1 : Gen₂ B (U *ᵥ W *ᵥ e₂ - ((1 - d) * c (W *ᵥ e₂)) • z)
  --> x2 : Gen₂ B (((1 + d) * c (W *ᵥ e₂)) • z - U *ᵥ W *ᵥ e₂)
  replace c0 := c0.lt_of_ne' fun c0 => (pos_e₂.dot (hU.pos (hW.pos pos_e₂))).not_ge (by
    --> c0 : c (W *ᵥ e₂) = 0  ⊢ e₂ ⬝ᵥ U *ᵥ W *ᵥ e₂ ≤ 0
    simpa [c0] using H.dot₂ H.unit₂ x2)
  --> c0 : 0 < c (W *ᵥ e₂)
  refine ⟨hU.mul hW, by positivity, .inr ⟨(c (W *ᵥ e₂))⁻¹ • c ∘ₗ W.mulVecLin, fun t ht => ?_⟩⟩
  --> t : V₂;  ht : Gen₂ B t
  --> ⊢ 0 ≤ ((c (W *ᵥ e₂))⁻¹ • c ∘ₗ mulVecLin W) t ∧ Gen₂ B ((U * W) *ᵥ t - ((1 - 8 * d * e) * ((c (W *ᵥ e₂))⁻¹ • c ∘ₗ mulVecLin W) t) • (U * W) *ᵥ e₂) ∧ Gen₂ B (((1 + 8 * d * e) * ((c (W *ᵥ e₂))⁻¹ • c ∘ₗ mulVecLin W) t) • (U * W) *ᵥ e₂ - (U * W) *ᵥ t)
  obtain ⟨y, hy⟩ : ∃ y, c (W *ᵥ t) = c (W *ᵥ e₂) * y := ⟨_, (mul_div_cancel₀ _ c0.ne').symm⟩
  have y0 : 0 ≤ y := by simpa [hy, c0] using (k _ (H.word hW ht)).1
  obtain ⟨r, r0, r1, w⟩ : ∃ r, 0 ≤ r ∧ r ≤ 2 * e * y ∧ Gen₂ B (W *ᵥ t - (y - r) • W *ᵥ e₂) := by
    by_cases e1 : 1 ≤ e
    --> e1 : 1 ≤ e
    · exact ⟨y, y0, by nlinarith, by simpa using H.word hW ht⟩
    --> e1 : ¬1 ≤ e
    obtain ⟨b, h⟩ := h.resolve_left e1
    --> b : V₂ →ₗ[ℝ] ℝ
    --> h : ∀ (t : V₂), Gen₂ B t → 0 ≤ b t ∧ Gen₂ B (W *ᵥ t - ((1 - e) * b t) • W *ᵥ e₂) ∧ Gen₂ B (((1 + e) * b t) • W *ᵥ e₂ - W *ᵥ t)
    obtain ⟨b0, w1, w2⟩ := h t ht
    --> b0 : 0 ≤ b t;  w1 : Gen₂ B (W *ᵥ t - ((1 - e) * b t) • W *ᵥ e₂)
    --> w2 : Gen₂ B (((1 + e) * b t) • W *ᵥ e₂ - W *ᵥ t)
    have a1 := (k _ w1).1; have a2 := (k _ w2).1
    --> a1 : 0 ≤ c (W *ᵥ t - ((1 - e) * b t) • W *ᵥ e₂);  a2 : 0 ≤ c (((1 + e) * b t) • W *ᵥ e₂ - W *ᵥ t)
    simp [hy, mul_comm _ y, c0] at a1 a2
    --> a1 : (1 - e) * b t ≤ y;  a2 : y ≤ (1 + e) * b t
    refine ⟨y - (1 - e) * b t, by linarith, ?_, by simpa using w1⟩
    --> ⊢ y - (1 - e) * b t ≤ 2 * e * y
    refine le_of_mul_le_mul_left ?_ (by linarith : 0 < 1 + e)
    --> ⊢ (1 + e) * (y - (1 - e) * b t) ≤ (1 + e) * (2 * e * y)
    nlinarith [mul_nonneg (sq_nonneg e) y0]
  obtain ⟨-, w1, w2⟩ := k _ w
  --> w1 : Gen₂ B (U *ᵥ (W *ᵥ t - (y - r) • W *ᵥ e₂) - ((1 - d) * c (W *ᵥ t - (y - r) • W *ᵥ e₂)) • z)
  --> w2 : Gen₂ B (((1 + d) * c (W *ᵥ t - (y - r) • W *ᵥ e₂)) • z - U *ᵥ (W *ᵥ t - (y - r) • W *ᵥ e₂))
  simp only [map_sub, map_smul, LinearMap.smul_apply, LinearMap.comp_apply, mulVecLin_apply, hy, smul_eq_mul,
    inv_mul_cancel_left₀ c0.ne', ← mulVec_mulVec, mulVec_sub, mulVec_smul] at w1 w2 ⊢
  --> w1 : Gen₂ B (U *ᵥ W *ᵥ t - (y - r) • U *ᵥ W *ᵥ e₂ - ((1 - d) * (c (W *ᵥ e₂) * y - (y - r) * c (W *ᵥ e₂))) • z)
  --> w2 : Gen₂ B (((1 + d) * (c (W *ᵥ e₂) * y - (y - r) * c (W *ᵥ e₂))) • z - (U *ᵥ W *ᵥ t - (y - r) • U *ᵥ W *ᵥ e₂))
  --> ⊢ 0 ≤ y ∧ Gen₂ B (U *ᵥ W *ᵥ t - ((1 - 8 * d * e) * y) • U *ᵥ W *ᵥ e₂) ∧ Gen₂ B (((1 + 8 * d * e) * y) • U *ᵥ W *ᵥ e₂ - U *ᵥ W *ᵥ t)
  have d2 : 0 ≤ 1 - 2 * d := by linarith
  have r2 := sub_nonneg.2 r1
  --> r2 : 0 ≤ 2 * e * y - r
  have ux := H.word hU gx
  --> ux : Gen₂ B (U *ᵥ W *ᵥ e₂)
  exact ⟨y0, (((w1.add (x2.smul (mul_nonneg r0 d2))).add (hz.smul (c := r * c (W *ᵥ e₂) * (2 * d * d)) (by positivity))).add
      (ux.smul (c := 4 * d * (2 * e * y - r) + 2 * d * r) (by positivity))).congr (by module),
    (((w2.add (x1.smul (c := r * (1 + 4 * d)) (by positivity))).add (hz.smul (c := r * c (W *ᵥ e₂) * (2 * d * (1 - 2 * d))) (by positivity))).add
      (ux.smul (c := 4 * d * (2 * e * y - r)) (by positivity))).congr (by module)⟩

lemma residual (hW : Word W) (m0 : 0 < least W) (hs : Gen₂ B s) (i) :
    |(W *ᵥ Tm *ᵥ s - ((e₂ ⬝ᵥ W *ᵥ e₂)⁻¹ * (e₂ ⬝ᵥ W *ᵥ Tm *ᵥ s)) • W *ᵥ e₂) i| ≤
      2 ^ 21 * ((e₂ ⬝ᵥ W *ᵥ e₂)⁻¹ * (e₂ ⬝ᵥ W *ᵥ Tm *ᵥ s)) * (∑ a, ∑ b, |minor W (put a g) (put b g)|) / least W := by
  have z0 := pos_e₂.dot (hW.pos pos_e₂)
  --> z0 : 0 < e₂ ⬝ᵥ W *ᵥ e₂
  have n0 := H.dot₂ H.unit₂ hs
  --> n0 : 0 ≤ e₂ ⬝ᵥ s
  have low : e₂ ⬝ᵥ s ≤ 2 * (e₂ ⬝ᵥ W *ᵥ Tm *ᵥ s) / least W := by
    have := H.dot₂ H.unit₂ (H.word hW (s := Tm *ᵥ s - (s (1, 0) / 4) • put 0 e₀ - (s (0, 0) / 4) • put 1 e₀) fun a => by
      --> a : Fin 2  ⊢ Gen B ((half a) (Tm *ᵥ s - (s (1, 0) / 4) • put 0 e₀ - (s (0, 0) / 4) • put 1 e₀))
      convert (hs a).step; simp only [map_sub, half_T]; ext; /-> x✝ : Fin 56  ⊢ (Jm *ᵥ (half a) s + (s (a + 1, 0) / 4) • e₀ - (half a) ((s (1, 0) / 4) • put 0 e₀) - (half a) ((s (0, 0) / 4) • put 1 e₀)) x✝ = (Jm *ᵥ (half a) s) x✝ -/ fin_cases a <;> simp [put])
    --> this : 0 ≤ e₂ ⬝ᵥ W *ᵥ (Tm *ᵥ s - (s (1, 0) / 4) • put 0 e₀ - (s (0, 0) / 4) • put 1 e₀)
    have k (b) : s (b + 1, 0) * (2 * least W) ≤ s (b + 1, 0) * (e₂ ⬝ᵥ W *ᵥ put b e₀) := by
      refine mul_le_mul_of_nonneg_left ?_ (H.first _ (hs _))
      --> ⊢ 2 * least W ≤ e₂ ⬝ᵥ W *ᵥ put b e₀
      grw [e₂_eq, add_dotProduct, ← least_le, ← least_le, two_mul]
    simp [mulVec_sub, mulVec_smul, -mulVec_mulVec] at this k
    --> this : s (0, 0) / 4 * e₂ ⬝ᵥ W *ᵥ put 1 e₀ ≤ e₂ ⬝ᵥ W *ᵥ Tm *ᵥ s - s (1, 0) / 4 * e₂ ⬝ᵥ W *ᵥ put 0 e₀
    --> k : s (1, 0) * (2 * least W) ≤ s (1, 0) * e₂ ⬝ᵥ W *ᵥ put 0 e₀ ∧ s (0, 0) * (2 * least W) ≤ s (0, 0) * e₂ ⬝ᵥ W *ᵥ put 1 e₀
    rw [le_div_iff₀ m0, e₂_dot s]; /-> ⊢ (s (0, 0) + s (1, 0)) * least W ≤ 2 * e₂ ⬝ᵥ W *ᵥ Tm *ᵥ s -/ linarith
  have := hW.minor_le (s := Pi.single i 1) (t := Tm *ᵥ s) (one_pos.trans_le (H.one_le 0)) (m := fun _ => 1)
    (n := fun _ => 2 ^ 20 * (e₂ ⬝ᵥ s)) (fun a h => by grw [← H.one_le, Pi.single_apply]; split_ifs <;> simp) fun a h => by
      --> a : Fin 2;  h : Fin 56  ⊢ |(Tm *ᵥ s) (a, h)| ≤ 2 ^ 20 * e₂ ⬝ᵥ s * g h
      have b (j) : |Tm (a, h) j| ≤ 1 := by
        have := Corner.le; rw [abs_of_nonneg (T_nonneg ..)]; simp only [Tm, Jm, of_apply, e₀_apply]; /-> this : Corner.b ≤ 2  ⊢ (if a = j.1 then (((if j.2 = h then 2 + if ↑h < 55 then 0 else Corner.b else 0) + if ↑j.2 = ↑h + 1 then 1 else 0) + if ↑h = ↑j.2 + 1 then 1 else 0) / 4 else ((if h = 0 then 1 else 0) * if j.2 = 0 then 1 else 0) / 4) ≤ 1 -/ split_ifs <;> first | omega | linarith only [this]
      have b1 := H.dot₂ (H.box₂ b) hs
      --> b1 : 0 ≤ ((2 ^ 20 * 1) • e₂ + Tm (a, h)) ⬝ᵥ s
      have b2 := H.dot₂ (H.box₂ (z := -Tm (a, h)) (r := 1) fun j => by simpa using b j) hs
      --> b2 : 0 ≤ ((2 ^ 20 * 1) • e₂ + -Tm (a, h)) ⬝ᵥ s
      simp at b1 b2
      --> b1 : 0 ≤ 2 ^ 20 * e₂ ⬝ᵥ s + Tm (a, h) ⬝ᵥ s;  b2 : Tm (a, h) ⬝ᵥ s ≤ 2 ^ 20 * e₂ ⬝ᵥ s
      grw [← H.one_le, mulVec, abs_le]; /-> ⊢ -(2 ^ 20 * e₂ ⬝ᵥ s * 1) ≤ (fun j => Tm (a, h) j) ⬝ᵥ s ∧ (fun j => Tm (a, h) j) ⬝ᵥ s ≤ 2 ^ 20 * e₂ ⬝ᵥ s * 1 -/ constructor <;> linarith
  --> this : |minor W (Pi.single i 1) (Tm *ᵥ s)| ≤ ∑ a, ∑ b, 1 * (2 ^ 20 * e₂ ⬝ᵥ s) * |minor W (put a g) (put b g)|
  simp only [← mul_sum] at this
  --> this : |minor W (Pi.single i 1) (Tm *ᵥ s)| ≤ 1 * (2 ^ 20 * e₂ ⬝ᵥ s) * ∑ i, ∑ i_1, |minor W (put i g) (put i_1 g)|
  grw [low, minor] at this
  --> this : |e₂ ⬝ᵥ W *ᵥ e₂ * Pi.single i 1 ⬝ᵥ W *ᵥ Tm *ᵥ s - e₂ ⬝ᵥ W *ᵥ Tm *ᵥ s * Pi.single i 1 ⬝ᵥ W *ᵥ e₂| ≤ 1 * (2 ^ 20 * (2 * e₂ ⬝ᵥ W *ᵥ Tm *ᵥ s / least W)) * …
  refine le_of_mul_le_mul_left (le_of_eq_of_le ?_ (this.trans_eq ?_)) (abs_pos.2 z0.ne')
  --> ⊢ |e₂ ⬝ᵥ W *ᵥ e₂| * … = |e₂ ⬝ᵥ W *ᵥ e₂ * Pi.single i 1 ⬝ᵥ W *ᵥ Tm *ᵥ s - e₂ ⬝ᵥ W *ᵥ Tm *ᵥ s * Pi.single i 1 ⬝ᵥ W *ᵥ e₂|
  · rw [← abs_mul]; congr 1; simp; /-> ⊢ e₂ ⬝ᵥ W *ᵥ e₂ * (((W * Tm) *ᵥ s) i - (e₂ ⬝ᵥ W *ᵥ e₂)⁻¹ * e₂ ⬝ᵥ (W * Tm) *ᵥ s * (W *ᵥ e₂) i) = e₂ ⬝ᵥ W *ᵥ e₂ * ((W * Tm) *ᵥ s) i - e₂ ⬝ᵥ (W * Tm) *ᵥ s * (W *ᵥ e₂) i -/ field
  --> ⊢ 1 * (2 ^ 20 * (2 * e₂ ⬝ᵥ W *ᵥ Tm *ᵥ s / least W)) * ∑ i, ∑ i_1, |minor W (put i g) (put i_1 g)| = |e₂ ⬝ᵥ W *ᵥ e₂| * (… / least W)
  · rw [abs_of_pos z0]; /-> ⊢ … = e₂ ⬝ᵥ W *ᵥ e₂ * … -/ field

lemma block {e} (h : Flat B U e) (hW : Word W) (m0 : 0 < least W) (x y) :
    Flat B (Am y * W * Am x * U) (late g W * e) := by
  have hU := (hW.step y).mul (.letter x)
  --> hU : Word (Am y * W * Am x)
  have res := fun s => H.residual (s := s) hW m0
  --> res : ∀ (s : V₂), Gen₂ B s → ∀ (i : Site), |(W *ᵥ Tm *ᵥ s - ((e₂ ⬝ᵥ W *ᵥ e₂)⁻¹ * e₂ ⬝ᵥ W *ᵥ Tm *ᵥ s) • W *ᵥ e₂) i| ≤ (2 ^ 21 * ((e₂ ⬝ᵥ W *ᵥ e₂)⁻¹ * e₂ ⬝ᵥ W *ᵥ Tm *ᵥ s) * ∑ a, ∑ b, |minor W (put a g) (put b g)|) / least W
  unfold late
  --> ⊢ Flat B (Am y * W * Am x * U) (min 1 ((2 ^ 52 * ∑ a, ∑ b, |minor W (put a g) (put b g)|) / least W ^ 2) * e)
  have s0 : 0 ≤ ∑ a, ∑ b, |minor W (put a g) (put b g)| := by positivity
  generalize ∑ a, ∑ b, |minor W (put a g) (put b g)| = S at *
  --> S : ℝ;  res : ∀ (s : V₂), Gen₂ B s → ∀ (i : Site), … ≤ … * S / least W;  s0 : 0 ≤ S
  --> ⊢ Flat B (Am y * W * Am x * U) (min 1 (2 ^ 52 * S / least W ^ 2) * e)
  rcases le_total 1 (2 ^ 52 * S / least W ^ 2) with c | c
  --> c : 1 ≤ 2 ^ 52 * S / least W ^ 2
  · simpa only [min_eq_left c, one_mul] using H.flat_mul h hU
  --> c : 2 ^ 52 * S / least W ^ 2 ≤ 1
  rw [min_eq_right c, ← mul_div_cancel₀ (_ / _) (by simp : (8 : ℝ) ≠ 0)]
  --> ⊢ Flat B (Am y * W * Am x * U) (8 * (2 ^ 52 * S / least W ^ 2 / 8) * e)
  refine H.contract h hU (H.word (hW.step y) H.unit₂) (by positivity) (by linarith)
    (.inr ⟨(e₂ ⬝ᵥ W *ᵥ e₂)⁻¹ • toLinearMap₂' ℝ (W * Am x) e₂, fun t ht => ?_⟩)
  --> t : V₂;  ht : Gen₂ B t
  --> ⊢ 0 ≤ ((e₂ ⬝ᵥ W *ᵥ e₂)⁻¹ • ((toLinearMap₂' ℝ) (W * Am x)) e₂) t ∧ Gen₂ B ((Am y * W * Am x) *ᵥ t - ((1 - 2 ^ 52 * S / least W ^ 2 / 8) * ((e₂ ⬝ᵥ W *ᵥ e₂)⁻¹ • ((toLinearMap₂' ℝ) (W * Am x)) e₂) t) • (Am y * W) *ᵥ e₂) ∧ Gen₂ B (((1 + 2 ^ 52 * S / least W ^ 2 / 8) * ((e₂ ⬝ᵥ W *ᵥ e₂)⁻¹ • ((toLinearMap₂' ℝ) (W * Am x)) e₂) t) • (Am y * W) *ᵥ e₂ - (Am y * W * Am x) *ᵥ t)
  specialize res _ (ht.D x)
  --> res : ∀ (i : Site), |(W *ᵥ Tm *ᵥ Dm x *ᵥ t - ((e₂ ⬝ᵥ W *ᵥ e₂)⁻¹ * e₂ ⬝ᵥ W *ᵥ Tm *ᵥ Dm x *ᵥ t) • W *ᵥ e₂) i| ≤ 2 ^ 21 * ((e₂ ⬝ᵥ W *ᵥ e₂)⁻¹ * e₂ ⬝ᵥ W *ᵥ Tm *ᵥ Dm x *ᵥ t) * S / least W
  have c0 := mul_nonneg (inv_nonneg.2 (pos_e₂.dot (hW.pos pos_e₂)).le) (H.dot₂ H.unit₂ (H.word hW (H.word (.letter x) ht)))
  --> c0 : 0 ≤ (e₂ ⬝ᵥ W *ᵥ e₂)⁻¹ * e₂ ⬝ᵥ W *ᵥ Am x *ᵥ t
  simp only [LinearMap.smul_apply, toLinearMap₂'_apply', ← mulVec_mulVec, A_mulVec, smul_eq_mul] at c0 ⊢
  --> c0 : 0 ≤ (e₂ ⬝ᵥ W *ᵥ e₂)⁻¹ * e₂ ⬝ᵥ W *ᵥ Tm *ᵥ Dm x *ᵥ t
  --> ⊢ 0 ≤ (e₂ ⬝ᵥ W *ᵥ e₂)⁻¹ * e₂ ⬝ᵥ W *ᵥ Tm *ᵥ Dm x *ᵥ t ∧ Gen₂ B (Tm *ᵥ Dm y *ᵥ W *ᵥ Tm *ᵥ Dm x *ᵥ t - ((1 - 2 ^ 52 * S / least W ^ 2 / 8) * ((e₂ ⬝ᵥ W *ᵥ e₂)⁻¹ * e₂ ⬝ᵥ W *ᵥ Tm *ᵥ Dm x *ᵥ t)) • Tm *ᵥ Dm y *ᵥ W *ᵥ e₂) ∧ Gen₂ B (((1 + 2 ^ 52 * S / least W ^ 2 / 8) * ((e₂ ⬝ᵥ W *ᵥ e₂)⁻¹ * e₂ ⬝ᵥ W *ᵥ Tm *ᵥ Dm x *ᵥ t)) • Tm *ᵥ Dm y *ᵥ W *ᵥ e₂ - Tm *ᵥ Dm y *ᵥ W *ᵥ Tm *ᵥ Dm x *ᵥ t)
  generalize (e₂ ⬝ᵥ W *ᵥ e₂)⁻¹ * _ = c at *
  --> c : ℝ;  res : ∀ (i : Site), |(W *ᵥ Tm *ᵥ Dm x *ᵥ t - c • W *ᵥ e₂) i| ≤ 2 ^ 21 * c * S / least W
  --> c0 : 0 ≤ c
  --> ⊢ 0 ≤ c ∧ Gen₂ B (Tm *ᵥ Dm y *ᵥ W *ᵥ Tm *ᵥ Dm x *ᵥ t - ((1 - 2 ^ 52 * S / least W ^ 2 / 8) * c) • Tm *ᵥ Dm y *ᵥ W *ᵥ e₂) ∧ Gen₂ B (((1 + 2 ^ 52 * S / least W ^ 2 / 8) * c) • Tm *ᵥ Dm y *ᵥ W *ᵥ e₂ - Tm *ᵥ Dm y *ᵥ W *ᵥ Tm *ᵥ Dm x *ᵥ t)
  have b (x a) : 1 / 8 ≤ boost x a ∧ boost x a ≤ 8 := by
    have : exp 2 = exp 1 * exp 1 ∧ exp (-2) * exp 2 = 1 := by norm_num [← exp_add]
    have : 1 ≤ exp 2 ∧ exp 2 ≤ 8 := ⟨by simp, by nlinarith [exp_one_lt_d9, exp_pos 1]⟩
    unfold boost; /-> ⊢ (1 / 8 ≤ if x = 1 then 1 else if x = 2 * a then rexp (-2) else rexp 2) ∧ (if x = 1 then 1 else if x = 2 * a then rexp (-2) else rexp 2) ≤ 8 -/ split_ifs <;> constructor <;> nlinarith [exp_pos (-2)]
  have A {z : V₂} {r} (hz : ∀ i, |z i| ≤ r) (i) : |(Am y *ᵥ z) i| ≤ 16 * r := by
    have k (a) (h : ℕ) : |(Dm y *ᵥ z) (a, .ofNat _ h)| ≤ 8 * r := by
      grw [D_apply, abs_mul, abs_of_pos (boost_pos ..), (b ..).2, hz]
    --> k : ∀ (a : Fin 2) (h : ℕ), |(Dm y *ᵥ z) (a, Fin.ofNat 56 h)| ≤ 8 * r
    have := T_apply (fun a h => (Dm y *ᵥ z) (a, .ofNat _ h)) i.1 i.2
    --> this : (Tm *ᵥ fun i => (Dm y *ᵥ z) (i.1, Fin.ofNat 56 ↑i.2)) (i.1, i.2) = (stencil (fun h => (Dm y *ᵥ z) (i.1, Fin.ofNat 56 h)) ↑i.2 + if ↑i.2 = 0 then (Dm y *ᵥ z) (i.1 + 1, Fin.ofNat 56 0) else 0) / 4
    simp only [Fin.ofNat_val_eq_self] at this
    --> this : (Tm *ᵥ fun i => (Dm y *ᵥ z) (i.1, i.2)) (i.1, i.2) = …
    rw [A_mulVec, this, stencil]
    --> ⊢ |(((if ↑i.2 = 0 then 0 else (Dm y *ᵥ z) (i.1, Fin.ofNat 56 (↑i.2 - 1))) + 2 * (Dm y *ᵥ z) (i.1, Fin.ofNat 56 ↑i.2) + if ↑i.2 < 55 then (Dm y *ᵥ z) (i.1, Fin.ofNat 56 (↑i.2 + 1)) else Corner.b * (Dm y *ᵥ z) (i.1, Fin.ofNat 56 ↑i.2)) + if ↑i.2 = 0 then (Dm y *ᵥ z) (i.1 + 1, Fin.ofNat 56 0) else 0) / 4| ≤ 16 * r
    generalize i.1 + 1 = a
    --> a : Fin 2  ⊢ |(… + if ↑i.2 = 0 then (Dm y *ᵥ z) (a, Fin.ofNat 56 0) else 0) / 4| ≤ 16 * r
    simp only [abs_le] at k ⊢
    --> k : ∀ (a : Fin 2) (h : ℕ), -(8 * r) ≤ (Dm y *ᵥ z) (a, Fin.ofNat 56 h) ∧ (Dm y *ᵥ z) (a, Fin.ofNat 56 h) ≤ 8 * r
    --> ⊢ -(16 * r) ≤ … ∧ (((if ↑i.2 = 0 then 0 else (Dm y *ᵥ z) (i.1, Fin.ofNat 56 (↑i.2 - 1))) + 2 * (Dm y *ᵥ z) (i.1, Fin.ofNat 56 ↑i.2) + if ↑i.2 < 55 then (Dm y *ᵥ z) (i.1, Fin.ofNat 56 (↑i.2 + 1)) else Corner.b * (Dm y *ᵥ z) (i.1, Fin.ofNat 56 ↑i.2)) + if ↑i.2 = 0 then (Dm y *ᵥ z) (a, Fin.ofNat 56 0) else 0) / 4 ≤ 16 * r
    split_ifs <;> constructor <;> nlinarith only [k a 0, k i.1 (i.2 - 1), k i.1 i.2, k i.1 (i.2 + 1), Corner.nonneg, Corner.le]
  have z1 := H.box₂ (A res)
  --> z1 : Gen₂ B ((2 ^ 20 * (16 * (2 ^ 21 * c * S / least W))) • e₂ + Am y *ᵥ (W *ᵥ Tm *ᵥ Dm x *ᵥ t - c • W *ᵥ e₂))
  have z2 := H.box₂ (A (z := -_) fun i => (abs_neg _).trans_le (res i))
  --> z2 : Gen₂ B ((2 ^ 20 * (16 * (2 ^ 21 * c * S / least W))) • e₂ + Am y *ᵥ -(W *ᵥ Tm *ᵥ Dm x *ᵥ t - c • W *ᵥ e₂))
  have core := (((H.word hW H.unit₂).D y).T H.unit (c := least W / 16) fun a => by
    --> a : Fin 2  ⊢ least W / 16 ≤ (Dm y *ᵥ W *ᵥ e₂) (a, 0) / 4
    have h0 := least_le W a 0; have h1 := least_le W a 1
    --> h0 : least W ≤ put a e₀ ⬝ᵥ W *ᵥ put 0 e₀;  h1 : least W ≤ put a e₀ ⬝ᵥ W *ᵥ put 1 e₀
    simp only [put_dot, e₀_dot, half_apply] at h0 h1
    --> h0 : least W ≤ (W *ᵥ put 0 e₀) (a, 0);  h1 : least W ≤ (W *ᵥ put 1 e₀) (a, 0)
    rw [D_apply, e₂_eq, mulVec_add, Pi.add_apply]; nlinarith only [h0, h1, m0, b ((y + 1) / 2) a]).smul
    (c := 2 ^ 49 * S / least W ^ 2 * c) (by positivity)
  --> core : Gen₂ B ((2 ^ 49 * S / least W ^ 2 * c) • (Tm *ᵥ Dm y *ᵥ W *ᵥ e₂ - (least W / 16) • e₂))
  simp only [A_mulVec, mulVec_neg, mulVec_sub, mulVec_smul] at z1 z2
  --> z1 : Gen₂ B (… + (Tm *ᵥ Dm y *ᵥ W *ᵥ Tm *ᵥ Dm x *ᵥ t - c • Tm *ᵥ Dm y *ᵥ W *ᵥ e₂))
  --> z2 : Gen₂ B (… + -(Tm *ᵥ Dm y *ᵥ W *ᵥ Tm *ᵥ Dm x *ᵥ t - c • Tm *ᵥ Dm y *ᵥ W *ᵥ e₂))
  exact ⟨c0, (core.add z1).congr (by match_scalars <;> field), (core.add z2).congr (by match_scalars <;> field)⟩

end Universal
end Copolymer
end
end

section -- C.Small



/-! The growth rate, from a nearly stationary measure and a nearby measure with fewer atoms. -/

noncomputable section
namespace Copolymer
open Finset Real Matrix
open scoped BigOperators

/-- A signed measure of mass zero in a Lorentz cone. -/
structure Piece where
  ι : Type
  [fin : Fintype ι]
  A : Lor V₂
  u : ι → ℝ
  s : ι → V₂
  holds : A.Holds u s

attribute [instance] Piece.fin

def Piece.norm (p : Piece) : ℝ := p.A.norm p.u p.s
def Piece.pair (p q : Piece) (k : V₂ → V₂ → ℝ) : ℝ := |en p.u q.u fun i j => k (p.s i) (q.s j)|
def Lor.Within (A : Lor V₂) (B : V₁ → Prop) : Prop := ∀ s, A.In s → ∀ a, B (half a s)

lemma Piece.norm_nonneg (p : Piece) : 0 ≤ p.norm := sqrt_nonneg _

lemma Piece.pair_expect (p q : Piece) {α : Type} [Fintype α] (k : α → V₂ → V₂ → ℝ) :
    p.pair q (fun s t => 𝔼 a, k a s t) ≤ 𝔼 a, p.pair q (k a) := by
  simp only [pair, en, mul_expect, ← expect_sum_comm]; /-> ⊢ |𝔼 i, ∑ j, ∑ j_1, p.u j * q.u j_1 * k i (p.s j) (q.s j_1)| ≤ 𝔼 a, |∑ x, ∑ x_1, p.u x * q.u x_1 * k a (p.s x) (q.s x_1)| -/ exact abs_expect_le ..

def meas {ι : Type} [Fintype ι] (u : ι → ℝ) (s : ι → V₂) (f : V₂ → ℝ) : ℝ := ∑ i, u i * f (s i)

/-- On even functions, `L` is a sum of pieces within `B` whose norms add up to at most `b`. -/
def Small (B : V₁ → Prop) (L : (V₂ → ℝ) → ℝ) (b : ℝ) : Prop :=
  ∃ n, ∃ p : Fin n → Piece, (∀ c, (p c).A.Within B) ∧ ∑ c, (p c).norm ≤ b ∧
    ∀ f : V₂ → ℝ, (∀ o s, f (mirror o s) = f s) → L f = ∑ c, meas (p c).u (p c).s f

variable {B B' : V₁ → Prop}

lemma Small.mono {L b} (h : Small B L b) (k : ∀ x, B x → B' x) : Small B' L b :=
  let ⟨n, p, h, r⟩ := h; ⟨n, p, fun c s hs a => k _ (h c s hs a), r⟩

variable [Corner]

def Bounded (B : V₁ → Prop) (n : ℕ) (e : ℝ) : Prop :=
  0 ≤ e ∧ ∀ p q : Piece, p.A.Within B → q.A.Within B → p.pair q (ker n) ≤ e * (p.norm * q.norm)

lemma Bounded.small {n e L L' b b'} (h : Bounded B n e) (h1 : Small B L b) (h2 : Small B L' b') :
    |L fun s => L' (ker n s)| ≤ e * (b * b') := by
  obtain ⟨_, p, p1, p2, p3⟩ := h1
  --> p : Fin w✝ → Piece;  p1 : ∀ (c : Fin w✝), (p c).A.Within B;  p2 : ∑ c, (p c).norm ≤ b
  --> p3 : ∀ (f : V₂ → ℝ), (∀ (o : Fin 2) (s : V₂), f ((mirror o) s) = f s) → L f = ∑ c, meas (p c).u (p c).s f
  obtain ⟨_, q, q1, q2, q3⟩ := h2
  --> p : Fin w✝¹ → Piece;  p1 : ∀ (c : Fin w✝¹), (p c).A.Within B;  q : Fin w✝ → Piece
  --> q1 : ∀ (c : Fin w✝), (q c).A.Within B;  q2 : ∑ c, (q c).norm ≤ b'
  --> q3 : ∀ (f : V₂ → ℝ), (∀ (o : Fin 2) (s : V₂), f ((mirror o) s) = f s) → L' f = ∑ c, meas (q c).u (q c).s f
  rw [p3 _ (by simp [ker_mirror])]
  --> ⊢ |∑ c, meas (p c).u (p c).s fun s => L' (ker n s)| ≤ e * (b * b')
  simp only [fun s => q3 (ker n s) (by simp [ker_symm n s, ker_mirror])]
  --> ⊢ |∑ x, meas (p x).u (p x).s fun s => ∑ c, meas (q c).u (q c).s (ker n s)| ≤ e * (b * b')
  refine le_trans ?_ (mul_le_mul_of_nonneg_left (mul_le_mul p2 q2 (sum_nonneg fun _ _ => Piece.norm_nonneg _)
    ((sum_nonneg fun _ _ => Piece.norm_nonneg _).trans p2)) h.1)
  --> ⊢ … ≤ e * ((∑ c, (p c).norm) * ∑ c, (q c).norm)
  rw [sum_mul_sum]
  --> ⊢ … ≤ e * ∑ i, ∑ j, (p i).norm * (q j).norm
  simp only [meas, mul_sum]
  --> ⊢ |∑ x, ∑ i, ∑ x_1, ∑ i_1, (p x).u i * ((q x_1).u i_1 * ker n ((p x).s i) ((q x_1).s i_1))| ≤ ∑ x, ∑ i, e * ((p x).norm * (q i).norm)
  refine (abs_sum_le_sum_abs ..).trans (sum_le_sum fun c _ => ?_)
  --> c : Fin w✝¹;  x✝ : c ∈ univ
  --> ⊢ |∑ i, ∑ x, ∑ i_1, (p c).u i * ((q x).u i_1 * ker n ((p c).s i) ((q x).s i_1))| ≤ ∑ i, e * ((p c).norm * (q i).norm)
  rw [sum_comm]
  --> ⊢ |∑ y, ∑ x, ∑ i, (p c).u x * ((q y).u i * ker n ((p c).s x) ((q y).s i))| ≤ ∑ i, e * ((p c).norm * (q i).norm)
  refine (abs_sum_le_sum_abs ..).trans (sum_le_sum fun d _ => ?_)
  --> d : Fin w✝;  x✝ : d ∈ univ
  --> ⊢ |∑ x, ∑ i, (p c).u x * ((q d).u i * ker n ((p c).s x) ((q d).s i))| ≤ e * ((p c).norm * (q d).norm)
  simpa only [Piece.pair, en, mul_assoc] using h.2 _ _ (p1 c) (q1 d)

def Comparable : Prop := ∀ s t, Pos s → Pos t → ∃ C, ∀ n, |ker n s t - ker n e₂ e₂| ≤ C

def Summed (B : V₁ → Prop) (C : ℝ) : Prop :=
  ∃ e : ℕ → ℝ, (∀ n, Bounded B n (e n)) ∧ ∀ N, ∑ n ∈ range N, e n ≤ C

/-- The kernels grow at the rate `(d ± E) / m`. -/
def Rate (m d E : ℝ) : Prop := ∃ C, ∀ n : ℕ, |m * ker n e₂ e₂ - n * d| ≤ n * E + C

variable {ι κ : Type} [Fintype ι] [Fintype κ]

theorem rate (hB : ∀ x, B x → B' x) {C b c} (hC : Summed B C) (short : ∀ n < 2, Bounded B' n 1)
    (cmp : Comparable) {u : ι → ℝ} {s} {v : κ → ℝ} {t} (hs : ∀ i, Pos (s i))
    (eta : Small B (fun f => meas u s (markov f) - meas u s f) b)
    (xi : Small B' (fun f => meas v t f - meas u s f) c) :
    Rate ((∑ i, u i) ^ 2) (en v v fun i j => ker 1 (t i) (t j) - ker 0 (t i) (t j))
      (C * (b * b) + 2 * c * (b + c)) := by
  obtain ⟨e, he, hC⟩ := hC
  --> e : ℕ → ℝ;  he : ∀ (n : ℕ), Bounded B n (e n);  hC : ∀ (N : ℕ), ∑ n ∈ range N, e n ≤ C
  have sub {ι} [Fintype ι] (u : ι → ℝ) (s) (f g : V₂ → ℝ) :
      meas u s (fun x => f x - g x) = meas u s f - meas u s g := by simp [meas, mul_sub]
  have two {ι κ} [Fintype ι] [Fintype κ] (u : ι → ℝ) (s) (v : κ → ℝ) (t n) :
      meas u s (fun x => meas v t (ker n x)) = en u v fun i j => ker n (s i) (t j) := by
    simp [meas, en, mul_sum, mul_assoc]
  have step (n m) : markov (fun x => meas u s (ker n x) - meas u s (ker m x)) =
      fun x => meas u s (ker (n + 1) x) - meas u s (ker (m + 1) x) := by
    ext x; /-> x : V₂  ⊢ markov (fun x => …) x = … -/ simp only [markov, meas, ker_succ, expect_sub_distrib, expect_sum_comm, mul_expect]
  have h1 := fun n => (he n).small eta eta
  --> h1 : ∀ (n : ℕ), |meas u s (markov fun s_1 => meas u s (markov (ker n s_1)) - meas u s (ker n s_1)) - meas u s fun s_1 => meas u s (markov (ker n s_1)) - meas u s (ker n s_1)| ≤ e n * (b * b)
  have h2 := (short 0 two_pos).small xi (eta.mono hB)
  --> h2 : |(meas v t fun s_1 => meas u s (markov (ker 0 s_1)) - meas u s (ker 0 s_1)) - meas u s fun s_1 => meas u s (markov (ker 0 s_1)) - meas u s (ker 0 s_1)| ≤ 1 * (c * b)
  have h3 := (short 0 two_pos).small xi xi
  --> h3 : |(meas v t fun s_1 => meas v t (ker 0 s_1) - meas u s (ker 0 s_1)) - meas u s fun s_1 => meas v t (ker 0 s_1) - meas u s (ker 0 s_1)| ≤ 1 * (c * c)
  have h4 := (short 1 one_lt_two).small xi xi
  --> h4 : |(meas v t fun s_1 => meas v t (ker 1 s_1) - meas u s (ker 1 s_1)) - meas u s fun s_1 => meas v t (ker 1 s_1) - meas u s (ker 1 s_1)| ≤ 1 * (c * c)
  obtain ⟨a, ha⟩ : ∃ a : ℕ → ℝ, ∀ n, en u u (fun i j => ker n (s i) (s j)) = a n := ⟨_, fun _ => rfl⟩
  simp only [markov_ker, step, sub, two, ha, en_comm (u := u) (v := v), ker_symm _ (s _) (t _), abs_le,
    zero_add] at h1 h2 h3 h4
  --> h1 : ∀ (n : ℕ), -(e n * (b * b)) ≤ a (n + 1 + 1) - a (n + 1) - (a (n + 1) - a n) ∧ a (n + 1 + 1) - a (n + 1) - (a (n + 1) - a n) ≤ e n * (b * b)
  --> h2 : -(1 * (c * b)) ≤ ((en v u fun i j => ker 1 (t i) (s j)) - en v u fun i j => ker 0 (t i) (s j)) - (a 1 - a 0) ∧ ((en v u fun i j => ker 1 (t i) (s j)) - en v u fun i j => ker 0 (t i) (s j)) - (a 1 - a 0) ≤ 1 * (c * b)
  --> h3 : -(1 * (c * c)) ≤ ((en v v fun i j => ker 0 (t i) (t j)) - en v u fun i j => ker 0 (t i) (s j)) - ((en v u fun i j => ker 0 (t i) (s j)) - a 0) ∧ ((en v v fun i j => ker 0 (t i) (t j)) - en v u fun i j => ker 0 (t i) (s j)) - ((en v u fun i j => ker 0 (t i) (s j)) - a 0) ≤ 1 * (c * c)
  --> h4 : -(1 * (c * c)) ≤ ((en v v fun i j => ker 1 (t i) (t j)) - en v u fun i j => ker 1 (t i) (s j)) - ((en v u fun i j => ker 1 (t i) (s j)) - a 1) ∧ ((en v v fun i j => ker 1 (t i) (t j)) - en v u fun i j => ker 1 (t i) (s j)) - ((en v u fun i j => ker 1 (t i) (s j)) - a 1) ≤ 1 * (c * c)
  have d1 (n) : |a (n + 1) - a n - (a 1 - a 0)| ≤ (∑ k ∈ range n, e k) * (b * b) := by
    induction n with
    --> ⊢ |a (0 + 1) - a 0 - (a 1 - a 0)| ≤ (∑ k ∈ range 0, e k) * (b * b)
    | zero => simp
    --> h : |a (n + 1) - a n - (a 1 - a 0)| ≤ (∑ k ∈ range n, e k) * (b * b)
    --> ⊢ |a (n + 1 + 1) - a (n + 1) - (a 1 - a 0)| ≤ (∑ k ∈ range (n + 1), e k) * (b * b)
    | succ n h => rw [sum_range_succ]; rw [abs_le] at *; /-> h : -((∑ k ∈ range n, e k) * (b * b)) ≤ a (n + 1) - a n - (a 1 - a 0) ∧ a (n + 1) - a n - (a 1 - a 0) ≤ (∑ k ∈ range n, e k) * (b * b)  ⊢ -((∑ x ∈ range n, e x + e n) * (b * b)) ≤ … ∧ a (n + 1 + 1) - a (n + 1) - (a 1 - a 0) ≤ (∑ x ∈ range n, e x + e n) * (b * b) -/ constructor <;> linarith [h1 n]
  rw [en_sub]
  --> ⊢ Rate ((∑ i, u i) ^ 2) ((en v v fun i j => ker 1 (t i) (t j)) - en v v fun i j => ker 0 (t i) (t j)) (C * (b * b) + 2 * c * (b + c))
  generalize hd : en v v _ - _ = d
  --> d : ℝ;  hd : ((en v v fun i j => ker 1 (t i) (t j)) - en v v fun i j => ker 0 (t i) (t j)) = d
  --> ⊢ Rate ((∑ i, u i) ^ 2) d (C * (b * b) + 2 * c * (b + c))
  have d2 (n : ℕ) : |a n - a 0 - n * d| ≤ n * (C * (b * b) + 2 * c * (b + c)) := by
    induction n with
    --> ⊢ |a 0 - a 0 - ↑0 * d| ≤ ↑0 * (C * (b * b) + 2 * c * (b + c))
    | zero => simp
    | succ n h =>
      --> h : |a n - a 0 - ↑n * d| ≤ ↑n * (C * (b * b) + 2 * c * (b + c))
      --> ⊢ |a (n + 1) - a 0 - ↑(n + 1) * d| ≤ ↑(n + 1) * (C * (b * b) + 2 * c * (b + c))
      have := (d1 n).trans (mul_le_mul_of_nonneg_right (hC n) (mul_self_nonneg b))
      --> this : |a (n + 1) - a n - (a 1 - a 0)| ≤ C * (b * b)
      push_cast; rw [abs_le] at *; /-> h : -(↑n * (C * (b * b) + 2 * c * (b + c))) ≤ a n - a 0 - ↑n * d ∧ a n - a 0 - ↑n * d ≤ …;  this : -(C * (b * b)) ≤ a (n + 1) - a n - (a 1 - a 0) ∧ a (n + 1) - a n - (a 1 - a 0) ≤ C * (b * b)  ⊢ -((↑n + 1) * (C * (b * b) + 2 * c * (b + c))) ≤ a (n + 1) - a 0 - (↑n + 1) * d ∧ a (n + 1) - a 0 - (↑n + 1) * d ≤ (↑n + 1) * (C * (b * b) + 2 * c * (b + c)) -/ constructor <;> linarith
  choose K hK using fun i j => cmp _ _ (hs i) (hs j)
  --> K : ι → ι → ℝ;  hK : ∀ (i j : ι) (n : ℕ), |ker n (s i) (s j) - ker n e₂ e₂| ≤ K i j
  refine ⟨|a 0| + ∑ i, ∑ j, |u i * u j| * K i j, fun n => ?_⟩
  --> n : ℕ
  --> ⊢ |(∑ i, u i) ^ 2 * ker n e₂ e₂ - ↑n * d| ≤ ↑n * (C * (b * b) + 2 * c * (b + c)) + (|a 0| + ∑ i, ∑ j, |u i * u j| * K i j)
  have : |a n - (∑ i, u i) ^ 2 * ker n e₂ e₂| ≤ ∑ i, ∑ j, |u i * u j| * K i j := by
    rw [sq, sum_mul_sum]
    --> ⊢ |a n - (∑ i, ∑ j, u i * u j) * ker n e₂ e₂| ≤ ∑ i, ∑ j, |u i * u j| * K i j
    simp only [← ha, en, sum_mul, ← sum_sub_distrib, ← mul_sub]
    --> ⊢ |∑ x, ∑ x_1, u x * u x_1 * (ker n (s x) (s x_1) - ker n e₂ e₂)| ≤ ∑ i, ∑ j, |u i * u j| * K i j
    refine (abs_sum_le_sum_abs ..).trans (sum_le_sum fun i _ => (abs_sum_le_sum_abs ..).trans (sum_le_sum fun j _ => ?_))
    --> i : ι;  x✝¹ : i ∈ univ;  j : ι;  x✝ : j ∈ univ
    --> ⊢ |u i * u j * (ker n (s i) (s j) - ker n e₂ e₂)| ≤ |u i * u j| * K i j
    grw [abs_mul, hK]
  have := d2 n
  --> this : |a n - a 0 - ↑n * d| ≤ ↑n * (C * (b * b) + 2 * c * (b + c))
  rw [abs_le] at *; /-> this✝ : -∑ i, ∑ j, |u i * u j| * K i j ≤ a n - (∑ i, u i) ^ 2 * ker n e₂ e₂ ∧ a n - (∑ i, u i) ^ 2 * ker n e₂ e₂ ≤ ∑ i, ∑ j, |u i * u j| * K i j;  this : -(↑n * (C * (b * b) + 2 * c * (b + c))) ≤ a n - a 0 - ↑n * d ∧ a n - a 0 - ↑n * d ≤ …  ⊢ -(… + …) ≤ (∑ i, u i) ^ 2 * ker n e₂ e₂ - ↑n * d ∧ (∑ i, u i) ^ 2 * ker n e₂ e₂ - ↑n * d ≤ ↑n * (C * (b * b) + 2 * c * (b + c)) + (|a 0| + ∑ i, ∑ j, |u i * u j| * K i j) -/ constructor <;> linarith [abs_le.1 (le_refl |a 0|)]

end Copolymer
end
end

section -- C.Tail



/-! The kernels are bounded in the Dirichlet norms, with summable constants. -/

noncomputable section
namespace Copolymer
open Finset Real Matrix
open scoped BigOperators

variable [Corner] {B : V₁ → Prop} {g : V₁} {W : Mat} {p q : Piece}

def form (W : Mat) (o : Fin 2) (x : Fin 4) : V₂ →ₗ[ℝ] V₂ →ₗ[ℝ] ℝ :=
  toLinearMap₂' ℝ W ∘ₗ (Dm x).mulVecLin ∘ₗ mirror o

lemma form_apply (W o x s t) : form W o x s t = Dm x *ᵥ mirror o s ⬝ᵥ W *ᵥ t := toLinearMap₂'_apply' ..

lemma Word.form_pos (hW : Word W) {o x} (h : ∀ s t, p.A.In s → q.A.In t → 0 ≤ form W o x s t) (i j) : 0 < form W o x (p.s i) (q.s j) := by
  have a := p.holds.2 i; have b := q.holds.2 j
  --> a : p.A.In (p.s i);  b : q.A.In (q.s j)
  refine (h _ _ a b).lt_of_ne' fun e => (((pos_e₂.mirror o).D x).dot (hW.pos pos_e₂)).ne' ((form_apply ..).symm.trans ?_)
  --> e : ((form W o x) (p.s i)) (q.s j) = 0  ⊢ ((form W o x) e₂) e₂ = 0
  have k (s) (hs : p.A.In s) := b.vanish (form W o x s) (h s · hs) (a.vanish ((form W o x).flip _) (h · _ · b) e s) e₂
  --> k : ∀ (s : V₂), p.A.In s → ((form W o x) s) e₂ = 0
  exact a.vanish ((form W o x).flip e₂) (fun s hs => (k s hs).ge) (k _ a) _

lemma pair_ker₀ {b} (h : ∀ o x, p.pair q (fun s t => log (form W o x s t)) ≤ b) :
    p.pair q (fun s t => ker₀ s (W *ᵥ t)) ≤ b := by
  simp only [form_apply] at h
  --> h : ∀ (o : Fin 2) (x : Fin 4), (p.pair q fun s t => log (Dm x *ᵥ (mirror o) s ⬝ᵥ W *ᵥ t)) ≤ b
  exact (p.pair_expect ..).trans (expect_le univ_nonempty fun o _ =>
    (p.pair_expect ..).trans (expect_le univ_nonempty fun x _ => h o x))

lemma pair_ker (n) : p.pair q (ker n) ≤ avg n fun W => p.pair q fun s t => ker₀ s (W *ᵥ t) := p.pair_expect ..

theorem bounded_short (h0 : ∀ x, B x → 0 ≤ x 0) (h : ∀ x y, B x → B y → 0 ≤ x ⬝ᵥ y ∧ 0 ≤ x ⬝ᵥ Jm *ᵥ y)
    (n) (hn : n < 2) : Bounded B n 1 := by
  refine ⟨zero_le_one, fun p q hp hq => (pair_ker n).trans ?_⟩
  --> p q : Piece;  hp : p.A.Within B;  hq : q.A.Within B
  --> ⊢ (avg n fun W => p.pair q fun s t => ker₀ s (W *ᵥ t)) ≤ 1 * (p.norm * q.norm)
  have k (W) (hW : W = 1 ∨ ∃ y, W = Am y) : p.pair q (fun s t => ker₀ s (W *ᵥ t)) ≤ p.norm * q.norm := by
    have w : Word W := by obtain rfl | ⟨y, rfl⟩ := hW; /-> ⊢ Word 1 -/ exacts [.one, .letter y]
    refine pair_ker₀ fun o x => (fun h => Lor.grunsky p.holds q.holds (form W o x) (w.form_pos h) h) fun s t hs ht => ?_
    --> o : Fin 2;  x : Fin 4;  s t : V₂;  hs : p.A.In s;  ht : q.A.In t  ⊢ 0 ≤ ((form W o x) s) t
    suffices ∀ a, 0 ≤ half a (Dm x *ᵥ mirror o s) ⬝ᵥ half a (W *ᵥ t) by
      --> this : ∀ (a : Fin 2), 0 ≤ (half a) (Dm x *ᵥ (mirror o) s) ⬝ᵥ (half a) (W *ᵥ t)
      rw [form_apply, dot_half]; /-> ⊢ 0 ≤ (half 0) (Dm x *ᵥ (mirror o) s) ⬝ᵥ (half 0) (W *ᵥ t) + (half 1) (Dm x *ᵥ (mirror o) s) ⬝ᵥ (half 1) (W *ᵥ t) -/ exact add_nonneg (this 0) (this 1)
    intro a
    --> a : Fin 2
    obtain ⟨h1, h2⟩ := h _ _ (hp s hs (a + o)) (hq t ht a)
    --> h1 : 0 ≤ (half (a + o)) s ⬝ᵥ (half a) t;  h2 : 0 ≤ (half (a + o)) s ⬝ᵥ Jm *ᵥ (half a) t
    have h3 : 0 ≤ s (a + o, 0) := h0 _ (hp s hs _)
    have h4 : 0 ≤ t (a + 1, 0) := h0 _ (hq t ht _)
    obtain rfl | ⟨y, rfl⟩ := hW <;>
      simp only [A_mulVec, half_T, half_D, D_apply, half_mirror, one_mulVec, smul_dotProduct, dotProduct_add,
        mulVec_smul, dotProduct_smul, dotProduct_comm _ e₀, e₀_dot, half_apply, smul_eq_mul, boost] <;> positivity
  rw [one_mul]; interval_cases n
  --> hn : 0 < 2  ⊢ (avg 0 fun W => p.pair q fun s t => ker₀ s (W *ᵥ t)) ≤ p.norm * q.norm
  · rw [avg_zero]; /-> ⊢ (p.pair q fun s t => ker₀ s (1 *ᵥ t)) ≤ p.norm * q.norm -/ exact k _ (.inl rfl)
  --> hn : 1 < 2  ⊢ (avg 1 fun W => p.pair q fun s t => ker₀ s (W *ᵥ t)) ≤ p.norm * q.norm
  · rw [avg_succ, avg_zero]; /-> ⊢ (𝔼 x, p.pair q fun s t => ker₀ s ((Am x * 1) *ᵥ t)) ≤ p.norm * q.norm -/ exact expect_le univ_nonempty fun y _ => k _ (.inr ⟨y, mul_one _⟩)

def ratio (g : V₁) (W : Mat) (a b : Fin 2) : ℝ :=
  |minor W (put a g) (put b g)| / ((put a e₀ ⬝ᵥ W *ᵥ e₂) * (e₂ ⬝ᵥ W *ᵥ put b e₀))

def worst (g : V₁) (W : Mat) : ℝ := max (max (ratio g W 0 0) (ratio g W 0 1)) (max (ratio g W 1 0) (ratio g W 1 1))

lemma Word.worst_spec (hW : Word W) (g a b) : 0 ≤ worst g W ∧
    |minor W (put a g) (put b g)| ≤ worst g W * ((put a e₀ ⬝ᵥ W *ᵥ e₂) * (e₂ ⬝ᵥ W *ᵥ put b e₀)) := by
  have h : ratio g W a b ≤ worst g W := by fin_cases a <;> fin_cases b <;> simp [worst]
  have h1 : 0 < put a e₀ ⬝ᵥ W *ᵥ e₂ := by simpa [put_dot] using (hW.pos pos_e₂).2 a
  have k := hW.entries (s := put b e₀) fun i => by rw [put, e₀_apply]; positivity
  --> k : (∀ (i : Site), 0 ≤ (W *ᵥ put b e₀) i) ∧ ∀ (i : Site), 0 < put b e₀ i → 0 < (W *ᵥ put b e₀) i
  have h2 : 0 < e₂ ⬝ᵥ W *ᵥ put b e₀ := sum_pos' (fun i _ => mul_nonneg (pos_e₂.1 i) (k.1 i))
    ⟨_, mem_univ _, mul_pos (pos_e₂.2 b) (k.2 _ (by simp [put, e₀]))⟩
  exact ⟨le_trans (by unfold ratio; positivity) h, (div_le_iff₀ (by positivity)).1 h⟩

namespace Universal
variable (H : Universal B g)
include H

theorem comparable : Comparable := by
  have a (s) (hs : Pos s) : ∃ m M : ℝ, 0 < m ∧ 0 < M ∧ (∀ i, 0 ≤ (s - m • e₂) i) ∧
      Gen₂ B (M • e₂ + s) ∧ Gen₂ B (M • e₂ + -s) := by
    have n (i) : |s i| ≤ ‖s‖ + 1 := (norm_le_pi_norm s i).trans (by simp)
    refine ⟨_, _, lt_min (hs.2 0) (hs.2 1), ?_, fun ⟨a, h⟩ => ?_, H.box₂ n, H.box₂ (by simpa using n)⟩
    --> ⊢ 0 < 2 ^ 20 * (‖s‖ + 1)
    · positivity
    --> x✝ : Site;  a : Fin 2;  h : Fin 56  ⊢ 0 ≤ (s - min (s (0, 0)) (s (1, 0)) • e₂) (a, h)
    · by_cases c : h = 0 <;> fin_cases a <;> simp [e₂, e₀, c, hs.1 _]
  intro s t hs ht
  --> s t : V₂;  hs : Pos s;  ht : Pos t  ⊢ ∃ C, ∀ (n : ℕ), |ker n s t - ker n e₂ e₂| ≤ C
  have b (o x) : ∃ C, ∀ W, Word W → |log (Dm x *ᵥ mirror o s ⬝ᵥ W *ᵥ t) - log (Dm x *ᵥ e₂ ⬝ᵥ W *ᵥ e₂)| ≤ C := by
    obtain ⟨m, M, m0, M0, s0, s1, s2⟩ := a _ (hs.mirror o)
    --> m M : ℝ;  m0 : 0 < m;  M0 : 0 < M;  s0 : ∀ (i : Site), 0 ≤ ((mirror o) s - m • e₂) i
    --> s1 : Gen₂ B (M • e₂ + (mirror o) s);  s2 : Gen₂ B (M • e₂ + -(mirror o) s)
    obtain ⟨n, N, n0, N0, t0, t1, t2⟩ := a _ ht
    --> n N : ℝ;  n0 : 0 < n;  N0 : 0 < N;  t0 : ∀ (i : Site), 0 ≤ (t - n • e₂) i;  t1 : Gen₂ B (N • e₂ + t)
    --> t2 : Gen₂ B (N • e₂ + -t)
    refine ⟨max (log (M * N)) (-log (m * n)), fun W hW => ?_⟩
    --> W : Mat;  hW : Word W
    --> ⊢ |log (Dm x *ᵥ (mirror o) s ⬝ᵥ W *ᵥ t) - log (Dm x *ᵥ e₂ ⬝ᵥ W *ᵥ e₂)| ≤ max (log (M * N)) (-log (m * n))
    have h1 := H.dot₂ (s1.D x) (H.word hW t2); have h2 := H.dot₂ (s2.D x) (H.word hW t1)
    --> h1 : 0 ≤ Dm x *ᵥ (M • e₂ + (mirror o) s) ⬝ᵥ W *ᵥ (N • e₂ + -t)
    --> h2 : 0 ≤ Dm x *ᵥ (M • e₂ + -(mirror o) s) ⬝ᵥ W *ᵥ (N • e₂ + t)
    have h3 := dot_nonneg ((hs.mirror o).D x).1 (hW.entries t0).1
    --> h3 : 0 ≤ Dm x *ᵥ (mirror o) s ⬝ᵥ W *ᵥ (t - n • e₂)
    have h4 := dot_nonneg s0 ((hW.pos pos_e₂).D x).1
    --> h4 : 0 ≤ ((mirror o) s - m • e₂) ⬝ᵥ Dm x *ᵥ W *ᵥ e₂
    have z0 := (pos_e₂.D x).dot (hW.pos pos_e₂); have z1 := ((hs.mirror o).D x).dot (hW.pos ht)
    --> z0 : 0 < Dm x *ᵥ e₂ ⬝ᵥ W *ᵥ e₂;  z1 : 0 < Dm x *ᵥ (mirror o) s ⬝ᵥ W *ᵥ t
    rw [← D_dot] at h4
    --> h4 : 0 ≤ Dm x *ᵥ ((mirror o) s - m • e₂) ⬝ᵥ W *ᵥ e₂
    simp [mulVec_add, mulVec_sub, mulVec_neg, mulVec_smul] at h1 h2 h3 h4
    --> h1 : 0 ≤ N * (M * Dm x *ᵥ e₂ ⬝ᵥ W *ᵥ e₂ + Dm x *ᵥ (mirror o) s ⬝ᵥ W *ᵥ e₂) + (-(Dm x *ᵥ (mirror o) s ⬝ᵥ W *ᵥ t) + -(M * Dm x *ᵥ e₂ ⬝ᵥ W *ᵥ t))
    --> h2 : 0 ≤ N * (M * Dm x *ᵥ e₂ ⬝ᵥ W *ᵥ e₂ + -(Dm x *ᵥ (mirror o) s ⬝ᵥ W *ᵥ e₂)) + (M * Dm x *ᵥ e₂ ⬝ᵥ W *ᵥ t + -(Dm x *ᵥ (mirror o) s ⬝ᵥ W *ᵥ t))
    --> h3 : n * Dm x *ᵥ (mirror o) s ⬝ᵥ W *ᵥ e₂ ≤ Dm x *ᵥ (mirror o) s ⬝ᵥ W *ᵥ t
    --> h4 : m * Dm x *ᵥ e₂ ⬝ᵥ W *ᵥ e₂ ≤ Dm x *ᵥ (mirror o) s ⬝ᵥ W *ᵥ e₂
    rw [← log_div z1.ne' z0.ne', abs]; gcongr
    --> ⊢ Dm x *ᵥ (mirror o) s ⬝ᵥ W *ᵥ t / Dm x *ᵥ e₂ ⬝ᵥ W *ᵥ e₂ ≤ M * N
    · rw [div_le_iff₀ z0]; /-> ⊢ Dm x *ᵥ (mirror o) s ⬝ᵥ W *ᵥ t ≤ M * N * Dm x *ᵥ e₂ ⬝ᵥ W *ᵥ e₂ -/ linarith
    --> ⊢ m * n ≤ Dm x *ᵥ (mirror o) s ⬝ᵥ W *ᵥ t / Dm x *ᵥ e₂ ⬝ᵥ W *ᵥ e₂
    · rw [le_div_iff₀ z0]; /-> ⊢ m * n * Dm x *ᵥ e₂ ⬝ᵥ W *ᵥ e₂ ≤ Dm x *ᵥ (mirror o) s ⬝ᵥ W *ᵥ t -/ nlinarith
  choose C hC using b
  --> C : Fin 2 → Fin 4 → ℝ
  --> hC : ∀ (o : Fin 2) (x : Fin 4) (W : Mat), Word W → |log (Dm x *ᵥ (mirror o) s ⬝ᵥ W *ᵥ t) - log (Dm x *ᵥ e₂ ⬝ᵥ W *ᵥ e₂)| ≤ C o x
  refine ⟨𝔼 o, 𝔼 x, C o x, fun n => ?_⟩
  --> n : ℕ  ⊢ |ker n s t - ker n e₂ e₂| ≤ 𝔼 o, 𝔼 x, C o x
  simp only [ker, avg, ker₀, ← expect_sub_distrib]
  --> ⊢ |𝔼 i, 𝔼 i_1, 𝔼 i_2, (log (Dm i_2 *ᵥ (mirror i_1) s ⬝ᵥ Copolymer.word n i *ᵥ t) - log (Dm i_2 *ᵥ (mirror i_1) e₂ ⬝ᵥ Copolymer.word n i *ᵥ e₂))| ≤ 𝔼 o, 𝔼 x, C o x
  exact (abs_expect_le ..).trans (expect_le univ_nonempty fun w _ => (abs_expect_le ..).trans
    (expect_le_expect fun o _ => (abs_expect_le ..).trans (expect_le_expect fun x _ => hC o x _ (word_word ..))))

lemma dominated {s : V₂} (hs : ∀ a, B (half a s)) : ∃ m : Fin 2 → ℝ, ∀ a, 0 ≤ m a ∧
    (∀ h, |s (a, h)| ≤ m a * g h) ∧ ∀ z, Gen₂ (Eq e₀) z → m a * z (a, 0) ≤ half a s ⬝ᵥ half a z := by
  choose m h k using fun a => H.dom _ (hs a)
  --> m : Fin 2 → ℝ;  h : ∀ (a : Fin 2) (h : Fin 56), |(half a) s h| ≤ m a * g h
  --> k : ∀ (a : Fin 2) (n : ℕ), 0 ≤ ((half a) s - m a • e₀) ⬝ᵥ Jm ^ n *ᵥ e₀
  refine ⟨m, fun a => ⟨by nlinarith [(abs_nonneg _).trans (h a 0), H.one_le 0], h a, fun z hz => ?_⟩⟩
  --> a : Fin 2;  z : V₂;  hz : Gen₂ (Eq e₀) z
  simpa using (hz a).pair (x := half a s - m a • e₀) (forall_eq'.2 (k a)) 0

variable (hp : p.A.Within B) (hq : q.A.Within B)
include hp hq

lemma pair_le (hW : Word W) {e : ℝ} (e0 : 0 ≤ e) (c : V₂ →ₗ[ℝ] ℝ) (hc : ∀ t, Gen₂ B t → 0 ≤ c t)
    (h : e < 1 → ∀ x s t, (∀ a, B (half a s)) → (∀ a, B (half a t)) →
      |Dm x *ᵥ s ⬝ᵥ W *ᵥ t - (Dm x *ᵥ s ⬝ᵥ W *ᵥ e₂) * c t| ≤ e * ((Dm x *ᵥ s ⬝ᵥ W *ᵥ e₂) * c t)) :
    p.pair q (fun s t => ker₀ s (W *ᵥ t)) ≤ min 1 e * (p.norm * q.norm) := by
  refine pair_ker₀ fun o x => ?_
  --> o : Fin 2;  x : Fin 4  ⊢ (p.pair q fun s t => log (((form W o x) s) t)) ≤ min 1 e * (p.norm * q.norm)
  have a (t) (ht : q.A.In t) : Gen₂ B t := fun a => .base (hq t ht a)
  have b (s t) (hs : p.A.In s) (ht : Gen₂ B t) : 0 ≤ form W o x s t :=
    form_apply .. ▸ H.dot₂ (.D (s := mirror o s) (fun a => .base (hp s hs (a + o))) x) (H.word hW ht)
  have b' (s t hs ht) := b s t hs (a t ht)
  --> b' : ∀ (s t : V₂), p.A.In s → q.A.In t → 0 ≤ ((form W o x) s) t
  rcases le_or_gt 1 e with e1 | e1
  --> e1 : 1 ≤ e
  · rw [min_eq_left e1, one_mul]; /-> ⊢ (p.pair q fun s t => log (((form W o x) s) t)) ≤ p.norm * q.norm -/ exact Lor.grunsky p.holds q.holds _ (hW.form_pos b') b'
  --> e1 : e < 1
  refine Lor.grunsky_flat p.holds q.holds _ (hW.form_pos b') b' e0 ((form W o x).flip e₂) c
    (b · _ · H.unit₂) (fun t ht => hc t (a t ht)) fun s t hs ht => ?_
  --> s t : V₂;  hs : p.A.In s;  ht : q.A.In t
  --> ⊢ |((form W o x) s) t - ((form W o x).flip e₂) s * c t| ≤ e * (((form W o x).flip e₂) s * c t)
  simpa only [LinearMap.flip_apply, form_apply] using h e1 x (mirror o s) t (fun _ => hp s hs _) (hq t ht)

lemma pair_flat {e} (h : Flat B W e) : p.pair q (fun s t => ker₀ s (W *ᵥ t)) ≤ e * (p.norm * q.norm) := by
  refine le_trans ?_ (mul_le_mul_of_nonneg_right (min_le_right 1 e) (mul_nonneg p.norm_nonneg q.norm_nonneg))
  --> ⊢ (p.pair q fun s t => ker₀ s (W *ᵥ t)) ≤ min 1 e * (p.norm * q.norm)
  obtain ⟨hW, e0, e1 | ⟨c, h⟩⟩ := h
  --> hW : Word W;  e0 : 0 ≤ e;  e1 : 1 ≤ e
  · exact H.pair_le hp hq hW e0 0 (by simp) (absurd · e1.not_gt)
  --> hW : Word W;  e0 : 0 ≤ e;  c : V₂ →ₗ[ℝ] ℝ
  --> h : ∀ (t : V₂), Gen₂ B t → 0 ≤ c t ∧ Gen₂ B (W *ᵥ t - ((1 - e) * c t) • W *ᵥ e₂) ∧ Gen₂ B (((1 + e) * c t) • W *ᵥ e₂ - W *ᵥ t)
  refine H.pair_le hp hq hW e0 c (fun t ht => (h t ht).1) fun _ x s t hs ht => ?_
  --> x✝ : e < 1;  x : Fin 4;  s t : V₂;  hs : ∀ (a : Fin 2), B ((half a) s)
  --> ht : ∀ (a : Fin 2), B ((half a) t)
  --> ⊢ |Dm x *ᵥ s ⬝ᵥ W *ᵥ t - Dm x *ᵥ s ⬝ᵥ W *ᵥ e₂ * c t| ≤ e * (Dm x *ᵥ s ⬝ᵥ W *ᵥ e₂ * c t)
  have k {t} := H.dot₂ (t := t) (.D (fun a => .base (hs a)) x)
  --> k : ∀ {t : V₂}, Gen₂ B t → 0 ≤ Dm x *ᵥ s ⬝ᵥ t
  have := (h t fun a => .base (ht a)).2.imp k k
  --> this : 0 ≤ Dm x *ᵥ s ⬝ᵥ (W *ᵥ t - ((1 - e) * c t) • W *ᵥ e₂) ∧ 0 ≤ Dm x *ᵥ s ⬝ᵥ (((1 + e) * c t) • W *ᵥ e₂ - W *ᵥ t)
  simp at this; rw [abs_le]; /-> this : (1 - e) * c t * Dm x *ᵥ s ⬝ᵥ W *ᵥ e₂ ≤ Dm x *ᵥ s ⬝ᵥ W *ᵥ t ∧ Dm x *ᵥ s ⬝ᵥ W *ᵥ t ≤ (1 + e) * c t * Dm x *ᵥ s ⬝ᵥ W *ᵥ e₂  ⊢ -(e * (Dm x *ᵥ s ⬝ᵥ W *ᵥ e₂ * c t)) ≤ … ∧ Dm x *ᵥ s ⬝ᵥ W *ᵥ t - Dm x *ᵥ s ⬝ᵥ W *ᵥ e₂ * c t ≤ e * (Dm x *ᵥ s ⬝ᵥ W *ᵥ e₂ * c t) -/ constructor <;> linarith

lemma pair_early (hW : Word W) : p.pair q (fun s t => ker₀ s (W *ᵥ t)) ≤ min 1 (worst g W) * (p.norm * q.norm) := by
  have z0 := pos_e₂.dot (hW.pos pos_e₂)
  --> z0 : 0 < e₂ ⬝ᵥ W *ᵥ e₂
  have e0 := (hW.worst_spec g 0 0).1
  --> e0 : 0 ≤ worst g W
  refine H.pair_le hp hq hW e0 ((e₂ ⬝ᵥ W *ᵥ e₂)⁻¹ • toLinearMap₂' ℝ W e₂)
    (fun t ht => by simpa [toLinearMap₂'_apply', z0] using H.dot₂ H.unit₂ (H.word hW ht)) fun _ x s t hs ht => ?_
  --> x✝ : worst g W < 1;  x : Fin 4;  s t : V₂;  hs : ∀ (a : Fin 2), B ((half a) s)
  --> ht : ∀ (a : Fin 2), B ((half a) t)
  --> ⊢ |Dm x *ᵥ s ⬝ᵥ W *ᵥ t - Dm x *ᵥ s ⬝ᵥ W *ᵥ e₂ * ((e₂ ⬝ᵥ W *ᵥ e₂)⁻¹ • ((toLinearMap₂' ℝ) W) e₂) t| ≤ worst g W * (Dm x *ᵥ s ⬝ᵥ W *ᵥ e₂ * ((e₂ ⬝ᵥ W *ᵥ e₂)⁻¹ • ((toLinearMap₂' ℝ) W) e₂) t)
  obtain ⟨m, hm⟩ := H.dominated hs
  --> m : Fin 2 → ℝ
  --> hm : ∀ (a : Fin 2), 0 ≤ m a ∧ (∀ (h : Fin 56), |s (a, h)| ≤ m a * g h) ∧ ∀ (z : V₂), Gen₂ (Eq e₀) z → m a * z (a, 0) ≤ (half a) s ⬝ᵥ (half a) z
  obtain ⟨n, hn⟩ := H.dominated ht
  --> n : Fin 2 → ℝ
  --> hn : ∀ (a : Fin 2), 0 ≤ n a ∧ (∀ (h : Fin 56), |t (a, h)| ≤ n a * g h) ∧ ∀ (z : V₂), Gen₂ (Eq e₀) z → n a * z (a, 0) ≤ (half a) t ⬝ᵥ (half a) z
  have first (x) (hx : Gen (Eq e₀) x) : 0 ≤ x 0 := H.first x (by
    --> x : V₁;  hx : Gen (Eq e₀) x  ⊢ Gen B x
    induction hx with
    --> e : e₀ = x✝  ⊢ Gen B x✝
    | base e => exact e ▸ H.unit
    --> a✝¹ : Gen (Eq e₀) x✝;  a✝ : Gen (Eq e₀) y✝;  a : Gen B x✝;  b : Gen B y✝  ⊢ Gen B (x✝ + y✝)
    | add _ _ a b => exact a.add b
    --> c✝ : ℝ;  a✝ : Gen (Eq e₀) x✝;  c : 0 ≤ c✝;  a : Gen B x✝  ⊢ Gen B (c✝ • x✝)
    | smul _ c a => exact a.smul c
    --> a✝ : Gen (Eq e₀) x✝;  a : Gen B x✝  ⊢ Gen B (Jm *ᵥ x✝)
    | step _ a => exact a.step)
  obtain ⟨y1, z, z1, z2⟩ := hW.gen (s := e₂) (.base rfl) first fun _ => .base rfl
  --> y1 : Gen₂ (Eq e₀) (W *ᵥ e₂);  z : V₂;  z1 : Gen₂ (Eq e₀) z
  --> z2 : ∀ (t : Site → ℝ), e₂ ⬝ᵥ W *ᵥ t = t ⬝ᵥ z
  have b (a : Fin 2) := boost_pos ((x + 1) / 2) a
  --> b : ∀ (a : Fin 2), 0 < boost ((↑x + 1) / 2) ↑a
  have l1 : ∑ a : Fin 2, boost ((x + 1) / 2) a * (m a * (W *ᵥ e₂) (a, 0)) ≤ Dm x *ᵥ s ⬝ᵥ W *ᵥ e₂ := by
    refine (sum_le_sum fun a _ => mul_le_mul_of_nonneg_left ((hm a).2.2 _ y1) (b a).le).trans_eq ?_
    --> ⊢ ∑ i, boost ((↑x + 1) / 2) ↑i * (half i) s ⬝ᵥ (half i) (W *ᵥ e₂) = Dm x *ᵥ s ⬝ᵥ W *ᵥ e₂
    simp [dot_half, half_D]
  have l2 : ∑ a, n a * z (a, 0) ≤ e₂ ⬝ᵥ W *ᵥ t :=
    (sum_le_sum fun a _ => (hn a).2.2 _ z1).trans_eq (by rw [z2]; /-> ⊢ ∑ i, (half i) t ⬝ᵥ (half i) z = t ⬝ᵥ z -/ simp [dot_half])
  have l := mul_le_mul_of_nonneg_left (mul_le_mul l1 l2 (sum_nonneg fun a _ => mul_nonneg (hn a).1 (first _ (z1 a)))
    (H.dot₂ (.D (fun a => .base (hs a)) x) (H.word hW H.unit₂))) e0
  --> l : worst g W * ((∑ a, boost ((↑x + 1) / 2) ↑a * (m a * (W *ᵥ e₂) (a, 0))) * ∑ a, n a * z (a, 0)) ≤ worst g W * (Dm x *ᵥ s ⬝ᵥ W *ᵥ e₂ * e₂ ⬝ᵥ W *ᵥ t)
  have k := ((hW.minor_le (s := Dm x *ᵥ s) (m := fun a => boost ((x + 1) / 2) a * m a) (one_pos.trans_le (H.one_le 0))
    (fun a h => by simpa [D_apply, abs_of_pos, b, mul_assoc] using (hm a).2.1 h) fun a => (hn a).2.1).trans
    (sum_le_sum fun a _ => sum_le_sum fun c _ => mul_le_mul_of_nonneg_left (hW.worst_spec g a c).2
      (mul_nonneg (mul_nonneg (b a).le (hm a).1) (hn c).1))).trans (le_of_eq_of_le (by simp [z2, put_dot]; ring) l)
  --> k : |minor W (Dm x *ᵥ s) t| ≤ worst g W * (Dm x *ᵥ s ⬝ᵥ W *ᵥ e₂ * e₂ ⬝ᵥ W *ᵥ t)
  refine le_of_mul_le_mul_left (le_of_eq_of_le ?_ (k.trans_eq ?_)) (abs_pos.2 z0.ne')
  --> ⊢ |e₂ ⬝ᵥ W *ᵥ e₂| * … = |minor W (Dm x *ᵥ s) t|
  · rw [← abs_mul]; congr 1; simp [minor, toLinearMap₂'_apply']; /-> ⊢ e₂ ⬝ᵥ W *ᵥ e₂ * (Dm x *ᵥ s ⬝ᵥ W *ᵥ t - Dm x *ᵥ s ⬝ᵥ W *ᵥ e₂ * ((e₂ ⬝ᵥ W *ᵥ e₂)⁻¹ * e₂ ⬝ᵥ W *ᵥ t)) = e₂ ⬝ᵥ W *ᵥ e₂ * Dm x *ᵥ s ⬝ᵥ W *ᵥ t - e₂ ⬝ᵥ W *ᵥ t * Dm x *ᵥ s ⬝ᵥ W *ᵥ e₂ -/ field
  --> ⊢ worst g W * (Dm x *ᵥ s ⬝ᵥ W *ᵥ e₂ * e₂ ⬝ᵥ W *ᵥ t) = |e₂ ⬝ᵥ W *ᵥ e₂| * (worst g W * …)
  · rw [abs_of_pos z0]; simp [toLinearMap₂'_apply']; /-> ⊢ … = e₂ ⬝ᵥ W *ᵥ e₂ * (worst g W * (Dm x *ᵥ s ⬝ᵥ W *ᵥ e₂ * ((e₂ ⬝ᵥ W *ᵥ e₂)⁻¹ * e₂ ⬝ᵥ W *ᵥ t))) -/ field

lemma pair_late (l r k : ℕ) {e} (h : Flat B W e) :
    avg (k * (l + 3) + r) (fun U => p.pair q fun s t => ker₀ s ((U * W) *ᵥ t)) ≤
      e * (avg (l + 1) (late g) ^ k * (p.norm * q.norm)) := by
  induction k generalizing W e with
  --> ⊢ (avg (0 * (l + 3) + r) …) ≤ e * (avg (l + 1) (late g) ^ 0 * (p.norm * q.norm))
  | zero => exact (avg_mono fun U hU => H.pair_flat hp hq (H.flat_mul h hU)).trans (by simp)
  | succ k ih =>
    --> ih : ∀ {W : Mat} {e : ℝ}, Flat B W e → (avg (k * (l + 3) + r) fun U => p.pair q fun s t => ker₀ s ((U * W) *ᵥ t)) ≤ e * (avg (l + 1) (late g) ^ k * (p.norm * q.norm))
    --> ⊢ (avg ((k + 1) * (l + 3) + r) …) ≤ e * (avg (l + 1) (late g) ^ (k + 1) * (p.norm * q.norm))
    rw [show (k + 1) * (l + 3) + r = l + 1 + 1 + 1 + (k * (l + 3) + r) by ring, avg_add, avg_succ']
    --> ⊢ (𝔼 x, avg (l + 2) fun W_1 => avg (k * (l + 3) + r) fun U => p.pair q fun s t => ker₀ s ((U * (W_1 * Am x) * W) *ᵥ t)) ≤ …
    refine expect_le univ_nonempty fun x _ => ?_
    --> x : Fin 4;  x✝ : x ∈ univ  ⊢ (avg (l + 2) …) ≤ …
    rw [pow_succ', mul_assoc, mul_left_comm, ← avg_mul, avg_succ, avg_succ, avg_succ]
    --> ⊢ (avg l fun W_1 => 𝔼 x_1, 𝔼 x_2, avg (k * (l + 3) + r) fun U => p.pair q fun s t => ker₀ s ((U * (Am x_2 * (Am x_1 * W_1) * Am x) * W) *ᵥ t)) ≤ avg l fun W => 𝔼 x, late g (Am x * W) * (e * (avg (l + 1) (late g) ^ k * (p.norm * q.norm)))
    refine avg_mono fun U hU => expect_le_expect fun z _ => expect_le univ_nonempty fun y _ => ?_
    --> U : Mat;  hU : Word U;  z : Fin 4;  x✝¹ : z ∈ univ;  y : Fin 4;  x✝ : y ∈ univ
    --> ⊢ (avg (k * (l + 3) + r) fun U_1 => p.pair q fun s t => ker₀ s ((U_1 * (Am y * (Am z * U) * Am x) * W) *ᵥ t)) ≤ late g (Am z * U) * …
    simpa only [mul_assoc] using ih (H.block h (hU.step z) (hU.least_pos z) x y)

omit hp hq

theorem summed (l : ℕ) {C : ℝ} (hC : C ≤ 0.2)
    (h : (∑ n ∈ range (l + 3), avg n fun W => min 1 (worst g W)) / (l + 3) + 1.25 * avg (l + 1) (late g) ≤ C) :
    Summed B ((l + 3) * C) := by
  have e0 (n) : 0 ≤ avg n fun W => min 1 (worst g W) :=
    expect_nonneg fun w _ => le_min zero_le_one ((word_word ..).worst_spec g 0 0).1
  have b0 : 0 ≤ avg (l + 1) (late g) := expect_nonneg fun w _ => late_nonneg ..
  have far (n) : Bounded B n (avg (l + 1) (late g) ^ (n / (l + 3))) := ⟨by positivity, fun p q hp hq => (pair_ker n).trans (by
    --> n : ℕ;  p q : Piece;  hp : p.A.Within B;  hq : q.A.Within B
    --> ⊢ (avg n fun W => p.pair q fun s t => ker₀ s (W *ᵥ t)) ≤ avg (l + 1) (late g) ^ (n / (l + 3)) * (p.norm * q.norm)
    simpa [Nat.div_add_mod'] using H.pair_late hp hq l (n % (l + 3)) (n / (l + 3)) ⟨.one, zero_le_one, .inl le_rfl⟩)⟩
  generalize avg (l + 1) (late g) = b at *
  --> b : ℝ;  h : (∑ n ∈ range (l + 3), avg n fun W => min 1 (worst g W)) / (↑l + 3) + 1.25 * b ≤ C
  --> b0 : 0 ≤ b;  far : ∀ (n : ℕ), Bounded B n (b ^ (n / (l + 3)))
  have l0 : (0 : ℝ) < l + 3 := by positivity
  have b1 : b ≤ 0.2 := by linarith [div_nonneg (sum_nonneg (s := range (l + 3)) fun n _ => e0 n) l0.le]
  have more {f : ℕ → ℝ} (hf : ∀ n, 0 ≤ f n) (N) := (sum_le_sum_of_subset_of_nonneg
    (range_mono (Nat.le_add_left N (l + 3))) fun n _ _ => hf n).trans_eq (sum_range_add ..)
  --> more : ∀ {f : ℕ → ℝ}, (∀ (n : ℕ), 0 ≤ f n) → ∀ (N : ℕ), ∑ i ∈ range N, f i ≤ ∑ x ∈ range (l + 3), f x + ∑ x ∈ range N, f (l + 3 + x)
  have geo (N) : ∑ n ∈ range N, b ^ (n / (l + 3)) ≤ 1.25 * (l + 3) := by
    induction N with
    --> ⊢ ∑ n ∈ range 0, b ^ (n / (l + 3)) ≤ 1.25 * (↑l + 3)
    | zero => simp; /-> ⊢ 0 ≤ 1.25 * (↑l + 3) -/ positivity
    | succ N ih =>
      --> ih : ∑ n ∈ range N, b ^ (n / (l + 3)) ≤ 1.25 * (↑l + 3)
      --> ⊢ ∑ n ∈ range (N + 1), b ^ (n / (l + 3)) ≤ 1.25 * (↑l + 3)
      grw [show N + 1 ≤ l + 3 + N by omega, sum_range_add, sum_congr rfl fun n hn => by rw [Nat.div_eq_of_lt (mem_range.1 hn)]]
      --> ⊢ ∑ n ∈ range (l + 3), b ^ 0 + ∑ x ∈ range N, b ^ ((l + 3 + x) / (l + 3)) ≤ 1.25 * (↑l + 3)
      simp [pow_succ, ← sum_mul]; /-> ⊢ ↑l + 3 + (∑ i ∈ range N, b ^ (i / (l + 3))) * b ≤ 1.25 * (↑l + 3) -/ nlinarith
  refine ⟨fun n => if n < l + 3 then avg n fun W => min 1 (worst g W) else b ^ (n / (l + 3)), fun n => ?_, fun N => ?_⟩
  --> n : ℕ
  --> ⊢ Bounded B n ((fun n => if n < l + 3 then avg n fun W => min 1 (worst g W) else b ^ (n / (l + 3))) n)
  · dsimp only; split_ifs
    --> h✝ : n < l + 3  ⊢ Bounded B n (avg n fun W => min 1 (worst g W))
    exacts [⟨e0 n, fun p q hp hq => (pair_ker n).trans (avg_mul .. ▸ avg_mono fun W => H.pair_early hp hq)⟩, far n]
  --> N : ℕ
  --> ⊢ ∑ n ∈ range N, (fun n => if n < l + 3 then avg n fun W => min 1 (worst g W) else b ^ (n / (l + 3))) n ≤ (↑l + 3) * C
  refine (more (fun n => by have := e0 n; positivity) N).trans ?_
  --> ⊢ ((∑ x ∈ range (l + 3), if x < l + 3 then avg x fun W => min 1 (worst g W) else b ^ (x / (l + 3))) + ∑ x ∈ range N, if l + 3 + x < l + 3 then avg (l + 3 + x) fun W => min 1 (worst g W) else b ^ ((l + 3 + x) / (l + 3))) ≤ (↑l + 3) * C
  rw [sum_ite_of_true fun _ => mem_range.1]
  --> ⊢ ((∑ x ∈ range (l + 3), avg x fun W => min 1 (worst g W)) + …) ≤ (↑l + 3) * C
  rw [← le_sub_iff_add_le, div_le_iff₀ l0] at h
  --> h : (∑ n ∈ range (l + 3), avg n fun W => min 1 (worst g W)) ≤ (C - 1.25 * b) * (↑l + 3)
  simp [pow_succ, ← sum_mul]; /-> ⊢ … + (∑ i ∈ range N, b ^ (i / (l + 3))) * b ≤ (↑l + 3) * C -/ nlinarith [geo N]

end Universal
end Copolymer
end
end

section -- C.Cones




/-! What the matrix checks say about the cones. -/

noncomputable section
namespace Copolymer
open Real Numerics Frame
open Finset hiding image
open Matrix hiding gram

lemma up_cases : up = 0 ∨ up = 1 := by decide

instance corner : Corner := by refine ⟨CORNER, ?_, ?_⟩ <;> rcases up_cases with h | h <;> norm_num [CORNER, h]

lemma corner_eq : Corner.b = CORNER := rfl

lemma spread_eq (f : ℕ → ℝ) (h) : spread h (f (h - 1)) (f h) (f (min (h + 1) 55)) = stencil f h := by
  unfold spread stencil
  --> ⊢ (if h = 0 then f h + f h + f (min (h + 1) 55) else if h < 55 then f (h - 1) + f h + f h + f (min (h + 1) 55) else f (h - 1) + f h + f h + CORNER * f h) = (if h = 0 then 0 else f (h - 1)) + 2 * f h + if h < 55 then f (h + 1) else Corner.b * f h
  split_ifs <;> first | omega | (simp (disch := omega) only [min_eq_left, corner_eq]; ring)

def hf (b : ℕ) : Frame V₁ 55 := ofRows _ fun r => vec₁ (cone b r)
def cf (c : ℕ) : Frame V₂ 112 := ofRows _ fun r => vec₂ (entry c r)
def Hm (j : ℕ) : Matrix (Fin 56) (Fin 56) ℝ := of fun h k => halfChain j h k
def Cm (j : ℕ) : Matrix (Fin 56) (Fin 56) ℝ := of fun h k => control j k h
def Base (n : ℕ) (x : V₁) : Prop := ∃ a < n, (hf a).In x

lemma Hm_lt {j} (h : j < 2) : Hm j = 1 := by ext; rw [Hm, of_apply, halfChain, if_pos h]; /-> i✝ j✝ : Fin 56  ⊢ ↑(if ↑i✝ = ↑j✝ then 1 else 0) = 1 i✝ j✝ -/ simp [one_apply, Fin.ext_iff]

lemma Hm_succ (j) : Hm (j + 2) = (Jm - shift j • 1) * Hm j := by
  ext h k
  --> h k : Fin 56  ⊢ Hm (j + 2) h k = ((Jm - shift j • 1) * Hm j) h k
  rw [Hm, of_apply, halfChain, if_neg (by omega), spread_eq (halfChain _ · k), ← J_apply, sub_mul, smul_one_mul]; /-> ⊢ (Jm *ᵥ fun k_1 => halfChain (j + 2 - 2) ↑k_1 ↑k) h - shift (j + 2 - 2) * halfChain (j + 2 - 2) ↑h ↑k = (Jm * Hm j - shift j • Hm j) h k -/ rfl

lemma Hm_comm {M} (h : Commute M Jm) : ∀ j, Commute M (Hm j)
  | 0 | 1 => by simp [Hm_lt]
  | j + 2 => Hm_succ j ▸ (h.sub_right (.smul_right (.one_right _) _)).mul_right (Hm_comm h j)

lemma Cm_eq {j} (h : j < 56) : Cm j = Hm j * Hm (j + 1) := by ext; /-> i✝ j✝ : Fin 56  ⊢ Cm j i✝ j✝ = (Hm j * Hm (j + 1)) i✝ j✝ -/ simp [Cm, Hm, Numerics.control, h, chain, mul_apply, sum_range]

@[simp] lemma Cm_zero : Cm 0 = 1 := by simp [Cm_eq, Hm_lt]

lemma J_Cm {j} (h : j < 55) (y) : Jm *ᵥ Cm j *ᵥ y = Cm (j + 1) *ᵥ y + shift j • Cm j *ᵥ y := by
  rw [Cm_eq (j := j + 1) (by omega), Hm_comm (Hm_comm rfl _).symm _, Hm_succ, mul_assoc, ← Cm_eq (by omega)]
  --> ⊢ Jm *ᵥ Cm j *ᵥ y = ((Jm - shift j • 1) * Cm j) *ᵥ y + shift j • Cm j *ᵥ y
  simp [sub_mul, sub_mulVec, smul_mulVec]

lemma Cm_e₀ {j} (k : j < 56) (h) : (Cm j *ᵥ e₀) h = chain j h 0 := by simp [e₀, Cm, Numerics.control, k]

lemma Cm_last (y) : Cm 56 *ᵥ y = y - (0.99 * y 0 / chain 55 0 0) • Cm 55 *ᵥ e₀ := by
  ext h; simp [Cm_e₀]; simp [Cm, Numerics.control, mulVec, dotProduct, sub_mul, Fin.val_inj]; /-> h : Fin 56  ⊢ 0.99 * chain 55 (↑h) 0 / chain 55 0 0 * y 0 = 0.99 * y 0 / chain 55 0 0 * chain 55 (↑h) 0 -/ ring

lemma image_eq (t r) : vec₁ (image t · r) = vec₁ (cone (slotCone t) r) ᵥ* Cm (slotStep t) :=
  funext fun _ => (vec₁_dot ..).symm

lemma gram_quad (t x) : quad 56 (gram t) x =
    (hf (slotCone t)).Q (Cm (slotStep t) *ᵥ vec₁ x) (Cm (slotStep t) *ᵥ vec₁ x) := by
  rw [quad_gram (m := fun r h => image t h r) (n := 55) x (by simp [gram])]
  --> ⊢ (∑ j ∈ range 56, image t j 0 * x j) ^ 2 - ∑ r ∈ range 55, (∑ j ∈ range 56, image t j (r + 1) * x j) ^ 2 = …
  simp only [hf, ofRows_Q, ← vec₁_dot, image_eq, dotProduct_mulVec]

lemma overlap_eq (c h k) : overlap c h k = ∑ r ∈ range 112, entry c (r + 1) h * entry c (r + 1) k := by
  have b (h r) : raised c h r ≤ 8388608 := by unfold raised; /-> ⊢ (if firstBlock (c * 113 + r) ≤ h / 8 then frame ((c * 113 + r) * 112 + h) % 8388608 else 4194304) ≤ 8388608 -/ split_ifs <;> omega
  have (r : ℕ) : times (raised c h r) (raised c k r) = entry c r h * entry c r k + 2 ^ 46 := by
    have := b h r; have := b k r
    --> this✝ : raised c h r ≤ 8388608;  this : raised c k r ≤ 8388608
    unfold entry times; generalize raised c h r = x, raised c k r = y at *
    --> x y : ℕ;  this✝ : x ≤ 8388608;  this : y ≤ 8388608
    --> ⊢ ↑(x * y + 87960930222080 - 4194304 * (x + y)) = (↑x - 4194304) * (↑y - 4194304) + 2 ^ 46
    rw [Nat.cast_sub (by linarith [Nat.zero_le (x * y)])]; push_cast; /-> ⊢ ↑x * ↑y + 87960930222080 - 4194304 * (↑x + ↑y) = (↑x - 4194304) * (↑y - 4194304) + 2 ^ 46 -/ ring
  unfold overlap; simp only [Nat.cast_sum, this, sum_add_distrib, sum_const, card_range]; /-> ⊢ ∑ x ∈ range 112, entry c (x + 1) h * entry c (x + 1) k + 112 • 2 ^ 46 - 7881299347898368 = ∑ x ∈ range 112, entry c (x + 1) h * entry c (x + 1) k -/ norm_num

lemma cell_quad (c x) : quad 112 (cellGram c) x = (cf c).Q (vec₂ x) (vec₂ x) := by
  rw [quad_gram (m := entry c) (n := 112) x (by simp [cellGram, overlap_eq])]
  --> ⊢ (∑ j ∈ range 112, entry c 0 j * x j) ^ 2 - ∑ r ∈ range 112, (∑ j ∈ range 112, entry c (r + 1) j * x j) ^ 2 = ((cf c).Q (vec₂ x)) (vec₂ x)
  simp only [cf, ofRows_Q, vec₂_dot]

namespace Ok
variable (ok : Ok) {a b c j : ℕ} {x y : V₁}
include ok

lemma plain_quad (h : a < 2 * HALVES + 1) (x) : quad 56 (gram a) x = (hf a).Q (vec₁ x) (vec₁ x) := by
  simp [gram_quad, ok.plain a h]

lemma maps_spec (h : maps a j b = 1) (hx : (hf a).In x) : (hf b).In (Cm j *ᵥ x) := by
  obtain ⟨ha, ht, hb, hj, l0⟩ := (ite_ne_right_iff.1 (ne_zero_of_eq_one h)).1
  --> ha : a ≤ HALVES;  ht : slot b j < SLOTS;  hb : slotCone (slot b j) = b;  hj : slotStep (slot b j) = j
  --> l0 : 0 < multiplier (slot b j) a
  generalize slot b j = t at *; subst hb hj
  --> t : ℕ;  ht : t < SLOTS;  l0 : 0 < multiplier t a;  h : maps a (slotStep t) (slotCone t) = 1
  --> ⊢ (hf (slotCone t)).In (Cm (slotStep t) *ᵥ x)
  obtain ⟨h0, h⟩ := (ok.pairs t ht a (by omega)).resolve_left l0.not_ge
  --> h0 : 0 < ∑ h ∈ range 56, image t h 0 * axis a h
  --> h : psd 56 fun h k => if h < k then 0 else gram t h k - multiplier t a * gram a h k
  refine In.into (p := vec₁ (axis a)) ?_ (mulVecLin _) ?_ l0 (vec₁_onto.forall.2 fun x => ?_) hx
  --> ⊢ (hf a).In (vec₁ (axis a))
  · simpa only [In, hf, ofRows_norm, ofRows_top, vec₁_dot] using ok.axes a (by omega)
  --> ⊢ 0 < (hf (slotCone t)).top ((Cm (slotStep t)).mulVecLin (vec₁ (axis a)))
  · rwa [← vec₁_dot, image_eq, ← dotProduct_mulVec] at h0
  --> hx : (hf a).In x✝;  x : ℕ → ℝ
  --> ⊢ multiplier t a * ((hf a).Q (vec₁ x)) (vec₁ x) ≤ ((hf (slotCone t)).Q ((Cm (slotStep t)).mulVecLin (vec₁ x))) ((Cm (slotStep t)).mulVecLin (vec₁ x))
  rw [mulVecLin_apply, ← gram_quad, ← ok.plain_quad (by omega), ← sub_nonneg, ← quad_sub]
  --> ⊢ 0 ≤ quad 56 (fun i j => gram t i j - multiplier t a * gram a i j) x
  exact (h x).trans_eq (congrArg (quad 56 · x) (funext₂ fun h k => ite_eq_right_iff.2 fun e => by simp [gram, e]))

lemma dual (h : b < HALVES) (hx : (hf b).In x) (hy : (hf (HALVES + 1 + b)).In y) : 0 ≤ x ⬝ᵥ y := by
  refine In.dual (ok.duals b h).1 (vec₁_onto.forall₂.2 fun w v => ?_) hy hx
  --> w v : ℕ → ℝ
  --> ⊢ ((hf (HALVES + 1 + b)).Q (vec₁ w)) (vec₁ w) + ((hf b).Q (vec₁ v)) (vec₁ v) ≤ duality b * vec₁ v ⬝ᵥ vec₁ w + 2 * ((hf (HALVES + 1 + b)).top (vec₁ w) - (hf b).top (vec₁ v)) ^ 2
  have k := (ok.duals b h).2 fun h => if h < 56 then w h else v (h - 56)
  --> k : 0 ≤ ∑ i ∈ range (56 + 56), ∑ j ∈ range (56 + 56), (if i < 56 then w i else v (i - 56)) * (fun h k => joint b h k) i j * if j < 56 then w j else v (j - 56)
  rw [← ok.plain_quad (by omega), ← ok.plain_quad (by omega), ← sub_nonneg]
  --> ⊢ 0 ≤ … - (quad 56 (gram (HALVES + 1 + b)) w + quad 56 (gram b) v)
  refine k.trans_eq ?_
  --> ⊢ (∑ i ∈ range (56 + 56), ∑ j ∈ range (56 + 56), (if i < 56 then w i else v (i - 56)) * (fun h k => joint b h k) i j * if j < 56 then w j else v (j - 56)) = …
  have e : vec₁ v ⬝ᵥ vec₁ w = quad 56 (fun h k => if h = k then v h * w k else 0) 1 := by
    simp +contextual [vec₁_dot, quad, -mem_range]
  rw [e]; simp only [sum_range_add _ 56 56]
  simp only [hf, ofRows_top, vec₁_dot, quad, sq, sub_mul, sum_mul]
  simp only [mul_sum, ← sum_add_distrib, ← sum_sub_distrib]
  refine sum_congr rfl fun h a => sum_congr rfl fun k b => ?_
  --> h✝ : b✝ < HALVES;  hx : (hf b✝).In x;  hy : (hf (HALVES + 1 + b✝)).In y
  --> k✝ : 0 ≤ ∑ i ∈ range (56 + 56), ∑ j ∈ range (56 + 56), (if i < 56 then w i else v (i - 56)) * (fun h k => joint b✝ h k) i j * if j < 56 then w j else v (j - 56)
  --> h : ℕ;  a : h ∈ range 56;  k : ℕ;  b : k ∈ range 56  ⊢ (long)
  simp [joint, mem_range.1 a, mem_range.1 b]; split_ifs <;> first | omega | ring

lemma ball (z : V₁) (hz : ∀ h, |z h| ≤ 1) : (hf 0).In ((2 ^ 20 : ℝ) • e₀ + z) := by
  have e (r) (hr : r < 56) (x : V₁) : vec₁ (cone 0 r) ⬝ᵥ x = (if r = 0 then 1 else 131072) * x ⟨r, hr⟩ := by
    rw [dotProduct, Fintype.sum_eq_single ⟨r, hr⟩] <;> simp +contextual [vec₁, ok.corner, hr, Fin.ext_iff, eq_comm]
  rw [In, hf, ofRows_norm, ofRows_top, e 0 (by simp)]
  --> ⊢ √(∑ r ∈ range 55, (vec₁ (cone 0 (r + 1)) ⬝ᵥ (2 ^ 20 • e₀ + z)) ^ 2) < (if 0 = 0 then 1 else 131072) * (2 ^ 20 • e₀ + z) ⟨0, ⋯⟩
  have := abs_le.1 (hz 0)
  --> this : -1 ≤ z 0 ∧ z 0 ≤ 1
  refine (sqrt_le_iff.2 ⟨(by simp : (0 : ℝ) ≤ 1000000), (sum_le_card_nsmul _ _ (131072 ^ 2) fun r h => ?_).trans (by norm_num)⟩).trans_lt
    (by simp [e₀]; /-> ⊢ 1000000 < 2 ^ 20 + z 0 -/ linarith)
  --> r : ℕ;  h : r ∈ range 55  ⊢ (vec₁ (cone 0 (r + 1)) ⬝ᵥ (2 ^ 20 • e₀ + z)) ^ 2 ≤ 131072 ^ 2
  rw [e _ (by grind)]; /-> ⊢ ((if r + 1 = 0 then 1 else 131072) * (2 ^ 20 • e₀ + z) ⟨r + 1, ⋯⟩) ^ 2 ≤ 131072 ^ 2 -/ simp [e₀, mul_pow, hz]

lemma short : ∀ n < 2, Bounded (Base HALVES) n 1 := by
  have k (x y) : Base HALVES x → Base HALVES y → 0 ≤ x ⬝ᵥ y ∧ 0 ≤ x ⬝ᵥ Jm *ᵥ y := by
    rintro ⟨b, hb, hx⟩ ⟨a, ha, hy⟩
    --> b : ℕ;  hb : b < HALVES;  hx : (hf b).In x;  a : ℕ;  ha : a < HALVES;  hy : (hf a).In y
    wlog h : b < a + 1 generalizing a b x y
    --> this : ∀ (x y : V₁), ∀ b < HALVES, (hf b).In x → ∀ a < HALVES, (hf a).In y → b < a + 1 → 0 ≤ x ⬝ᵥ y ∧ 0 ≤ x ⬝ᵥ Jm *ᵥ y
    --> h : ¬b < a + 1
    · simpa only [dotProduct_comm x, J_dot] using this y x a ha hy b hb hx (by omega)
    --> h : b < a + 1
    have k (j) (hj : j < 2) := ok.dual hb hx (ok.maps_spec (ok.paired a ha b h j (by split_ifs <;> omega)) hy)
    --> k : ∀ j < 2, 0 ≤ x ⬝ᵥ Cm j *ᵥ y
    have e := J_Cm (j := 0) (by simp) y
    --> e : Jm *ᵥ Cm 0 *ᵥ y = Cm (0 + 1) *ᵥ y + shift 0 • Cm 0 *ᵥ y
    have k0 := k 0 two_pos; have := k 1 one_lt_two; have := (ok.signs 0 (by simp)).1
    --> k0 : 0 ≤ x ⬝ᵥ Cm 0 *ᵥ y;  this✝ : 0 ≤ x ⬝ᵥ Cm 1 *ᵥ y;  this : 0 ≤ shift 0
    simp at e k0; simp [e, k0]; /-> e : Jm *ᵥ y = Cm 1 *ᵥ y + shift 0 • y;  k0 : 0 ≤ x ⬝ᵥ y  ⊢ 0 ≤ x ⬝ᵥ Cm 1 *ᵥ y + shift 0 * x ⬝ᵥ y -/ positivity
  exact bounded_short (fun x hx => by simpa using (k _ x ⟨0, ok.sizes.2.1.trans_le ok.sizes.2.2, ok.ball 0 (by simp)⟩ hx).1) k

lemma chain_pos (hy : (hf HALVES).In (Cm 55 *ᵥ y)) (h : ∀ j < 55, 0 ≤ x ⬝ᵥ Cm j *ᵥ y)
    (k : ∀ z, (hf HALVES).In z → 0 ≤ x ⬝ᵥ z) (n : ℕ) : 0 ≤ x ⬝ᵥ (Jm ^ n) *ᵥ y := by
  induction n generalizing x with
  --> ⊢ 0 ≤ x ⬝ᵥ Jm ^ 0 *ᵥ y
  | zero => simpa using h 0
  | succ n ih =>
    --> ih : ∀ {x : V₁}, (∀ j < 55, 0 ≤ x ⬝ᵥ Cm j *ᵥ y) → (∀ (z : V₁), (hf HALVES).In z → 0 ≤ x ⬝ᵥ z) → 0 ≤ x ⬝ᵥ Jm ^ n *ᵥ y
    --> ⊢ 0 ≤ x ⬝ᵥ Jm ^ (n + 1) *ᵥ y
    rw [pow_succ', ← mulVec_mulVec, ← J_dot]
    --> ⊢ 0 ≤ Jm *ᵥ x ⬝ᵥ Jm ^ n *ᵥ y
    have s (j y) (hj : j < 55) (_ : 0 ≤ x ⬝ᵥ Cm j *ᵥ y) (_ : 0 ≤ x ⬝ᵥ Cm (j + 1) *ᵥ y) : 0 ≤ Jm *ᵥ x ⬝ᵥ Cm j *ᵥ y := by
      have := (ok.signs j (by omega)).1
      --> this : 0 ≤ shift j
      rw [J_dot, J_Cm hj, dotProduct_add, dotProduct_smul]; /-> ⊢ 0 ≤ x ⬝ᵥ Cm (j + 1) *ᵥ y + shift j • (x ⬝ᵥ Cm j *ᵥ y) -/ positivity
    refine ih (fun j hj => s j y hj (h j hj) ?_) fun z hz => ?_
    --> j : ℕ;  hj : j < 55  ⊢ 0 ≤ x ⬝ᵥ Cm (j + 1) *ᵥ y
    · rcases (Nat.le_of_lt_succ hj).eq_or_lt with rfl | e; /-> hj : 54 < 55  ⊢ 0 ≤ x ⬝ᵥ Cm (54 + 1) *ᵥ y -/ exacts [k _ hy, h _ (by omega)]
    --> z : V₁;  hz : (hf HALVES).In z  ⊢ 0 ≤ Jm *ᵥ x ⬝ᵥ z
    · simpa using s 0 z (by simp) (by simpa using k z hz) (k _ (ok.maps_spec ok.thin.1 hz))

lemma lever_spec (ha : a < UNIVERSAL) (hx : (hf a).In x) (hj : j < 56) (h : Fin 56) :
    |x h| ≤ 0.99 * profile h / chain j 0 0 * (x ⬝ᵥ Cm j *ᵥ e₀) := by
  have lt := ha.trans_le ok.sizes.2.2
  --> lt : a < HALVES
  obtain ⟨-, -, e1, e2, -⟩ := (ite_ne_right_iff.1 (ne_zero_of_eq_one (ok.paired a lt a (by simp) j (by rwa [if_pos ha])))).1
  --> e1 : slotCone (slot (HALVES + 1 + a) j) = HALVES + 1 + a;  e2 : slotStep (slot (HALVES + 1 + a) j) = j
  have e (r) : vec₁ (cone (HALVES + 1 + a) r) ⬝ᵥ Cm j *ᵥ e₀ = image (slot (HALVES + 1 + a) j) 0 r := by
    have := image_eq (slot (HALVES + 1 + a) j) r
    --> this : (vec₁ fun x => image (slot (HALVES + 1 + a) j) x r) = vec₁ (cone (slotCone (slot (HALVES + 1 + a) j)) r) ᵥ* Cm (slotStep (slot (HALVES + 1 + a) j))
    rw [e1, e2] at this; rw [dotProduct_mulVec, ← this]; /-> this : (vec₁ fun x => image (slot (HALVES + 1 + a) j) x r) = vec₁ (cone (HALVES + 1 + a) r) ᵥ* Cm j  ⊢ (vec₁ fun x => image (slot (HALVES + 1 + a) j) x r) ⬝ᵥ e₀ = image (slot (HALVES + 1 + a) j) 0 r -/ simp [e₀, vec₁]
  have k {s} (k : 0 < lever (HALVES + 1 + a) j h s) := ok.dual (y := (0.99 * profile h / chain j 0 0) • Cm j *ᵥ e₀ + s • Pi.single h 1)
    lt hx (by simpa [In, hf, ofRows_norm, ofRows_top, e, lever, vec₁, -map_add] using k)
  --> k : ∀ {s : ℝ}, 0 < lever (HALVES + 1 + a) j (↑h) s → 0 ≤ x ⬝ᵥ ((0.99 * profile ↑h / chain j 0 0) • Cm j *ᵥ e₀ + s • Pi.single h 1)
  have := (ok.levers a ha j hj h h.2).imp k k
  --> this : 0 ≤ x ⬝ᵥ ((0.99 * profile ↑h / chain j 0 0) • Cm j *ᵥ e₀ + 1 • Pi.single h 1) ∧ 0 ≤ x ⬝ᵥ ((0.99 * profile ↑h / chain j 0 0) • Cm j *ᵥ e₀ + -1 • Pi.single h 1)
  simp at this; rw [abs_le]; /-> this : 0 ≤ 0.99 * profile ↑h / chain j 0 0 * x ⬝ᵥ Cm j *ᵥ e₀ + x h ∧ x h ≤ 0.99 * profile ↑h / chain j 0 0 * x ⬝ᵥ Cm j *ᵥ e₀  ⊢ -(0.99 * profile ↑h / chain j 0 0 * x ⬝ᵥ Cm j *ᵥ e₀) ≤ x h ∧ x h ≤ … -/ constructor <;> linarith

theorem universal : Universal (Base UNIVERSAL) (vec₁ profile) := by
  obtain ⟨-, u0, u1⟩ := ok.sizes
  --> u0 : 0 < UNIVERSAL;  u1 : UNIVERSAL ≤ HALVES
  have t := ok.thin.2
  --> t : ∀ a < UNIVERSAL, maps a 55 HALVES = 1 ∧ maps HALVES 0 (HALVES + 1 + a) = 1 ∧ maps HALVES 56 (HALVES + 1 + a) = 1
  refine ⟨fun z h => ⟨0, u0, ok.ball z h⟩, ?_, fun h => (ok.signs h h.2).2.2, fun x ⟨a, ha, hx⟩ => ?_⟩
  --> ⊢ ∀ (x : V₁), Base UNIVERSAL x → ∀ (y : V₁), Base UNIVERSAL y → ∀ (n : ℕ), 0 ≤ x ⬝ᵥ Jm ^ n *ᵥ y
  · rintro x ⟨b, hb, hx⟩ y ⟨a, ha, hy⟩ n
    --> x : V₁;  b : ℕ;  hb : b < UNIVERSAL;  hx : (hf b).In x;  y : V₁;  a : ℕ;  ha : a < UNIVERSAL
    --> hy : (hf a).In y;  n : ℕ
    wlog h : b < a + 1 generalizing a b x y
    --> this : ∀ (x : V₁), ∀ b < UNIVERSAL, (hf b).In x → ∀ (y : V₁), ∀ a < UNIVERSAL, (hf a).In y → b < a + 1 → 0 ≤ x ⬝ᵥ Jm ^ n *ᵥ y
    --> h : ¬b < a + 1
    · exact J_pow_dot .. ▸ this y a ha hy x b hb hx (by omega)
    --> h : b < a + 1
    exact ok.chain_pos (ok.maps_spec (t a ha).1 hy)
      (fun j hj => ok.dual (by omega) hx (ok.maps_spec (ok.paired a (by omega) b h j (by rw [if_pos ha]; omega)) hy))
      (fun z hz => ok.dual (by omega) hx (by simpa using ok.maps_spec (t b hb).2.1 hz)) n
  --> x : V₁;  x✝ : Base UNIVERSAL x;  a : ℕ;  ha : a < UNIVERSAL;  hx : (hf a).In x
  --> ⊢ ∃ m, (∀ (h : Fin 56), |x h| ≤ m * vec₁ profile h) ∧ ∀ (n : ℕ), 0 ≤ (x - m • e₀) ⬝ᵥ Jm ^ n *ᵥ e₀
  have g0 (h : Fin 56) := one_pos.trans_le (ok.signs h h.2).2.2
  --> g0 : ∀ (h : Fin 56), 0 < profile ↑h
  obtain ⟨h, hh⟩ := Finite.exists_max fun h => |x h| / profile h
  --> h : Fin 56;  hh : ∀ (x_1 : Fin 56), |x x_1| / profile ↑x_1 ≤ |x h| / profile ↑h
  refine ⟨_, fun k => (div_le_iff₀ (g0 k)).1 (hh k), fun n => ?_⟩
  --> n : ℕ  ⊢ 0 ≤ (x - (|x h| / profile ↑h) • e₀) ⬝ᵥ Jm ^ n *ᵥ e₀
  have m0 := div_nonneg (abs_nonneg (x h)) (g0 h).le
  --> m0 : 0 ≤ |x h| / profile ↑h
  have l {j} (hj : j < 56) : |x h| / profile h ≤ 0.99 * (x ⬝ᵥ Cm j *ᵥ e₀) / chain j 0 0 :=
    (div_le_iff₀ (g0 h)).2 ((ok.lever_spec ha hx hj h).trans_eq (by ring))
  generalize |x h| / profile h = m at *
  --> m : ℝ;  hh : ∀ (x_1 : Fin 56), |x x_1| / profile ↑x_1 ≤ m;  m0 : 0 ≤ m
  --> l : ∀ {j : ℕ}, j < 56 → m ≤ 0.99 * x ⬝ᵥ Cm j *ᵥ e₀ / chain j 0 0  ⊢ 0 ≤ (x - m • e₀) ⬝ᵥ Jm ^ n *ᵥ e₀
  have b := ok.ball 0 (by simp)
  --> b : (hf 0).In (2 ^ 20 • e₀ + 0)
  have := ok.chain_pos (x := x - m • e₀) (ok.maps_spec (t 0 u0).1 b) (fun j hj => ?_) (fun z hz => ?_) n
  --> this : 0 ≤ (x - m • e₀) ⬝ᵥ Jm ^ n *ᵥ (2 ^ 20 • e₀ + 0)
  · simpa [mulVec_smul, -sub_dotProduct] using this
  --> j : ℕ;  hj : j < 55  ⊢ 0 ≤ (x - m • e₀) ⬝ᵥ Cm j *ᵥ (2 ^ 20 • e₀ + 0)
  · replace hj : j < 56 := by omega
    have c := (ok.signs j hj).2.1
    --> c : 0 < chain j 0 0
    simp [mulVec_smul, Cm_e₀ hj]; /-> ⊢ m * chain j 0 0 ≤ x ⬝ᵥ Cm j *ᵥ e₀ -/ nlinarith only [(le_div_iff₀ c).1 (l hj), c, m0]
  --> z : V₁;  hz : (hf HALVES).In z  ⊢ 0 ≤ (x - m • e₀) ⬝ᵥ z
  have c := (ok.signs 55 (by simp)).2.1
  --> c : 0 < chain 55 0 0
  have h1 := ok.dual (by omega) b (ok.maps_spec (t 0 u0).2.2 hz)
  --> h1 : 0 ≤ (2 ^ 20 • e₀ + 0) ⬝ᵥ Cm 56 *ᵥ z
  have h2 := ok.dual (by omega) hx (ok.maps_spec (t a ha).2.2 hz)
  --> h2 : 0 ≤ x ⬝ᵥ Cm 56 *ᵥ z
  simp [Cm_last, Cm_e₀] at h1 h2 ⊢
  --> h1 : 0.99 * z 0 / chain 55 0 0 * (2 ^ 20 * chain 55 0 0) ≤ 2 ^ 20 * z 0
  --> h2 : 0.99 * z 0 / chain 55 0 0 * x ⬝ᵥ Cm 55 *ᵥ e₀ ≤ x ⬝ᵥ z  ⊢ m * z 0 ≤ x ⬝ᵥ z
  have : 0 ≤ z 0 := by field_simp at h1; /-> h1 : 0.99 * z 0 ≤ z 0 -/ linarith
  grw [l (j := 55) (by simp), ← h2]; apply le_of_eq; /-> ⊢ 0.99 * x ⬝ᵥ Cm 55 *ᵥ e₀ / chain 55 0 0 * z 0 = 0.99 * z 0 / chain 55 0 0 * x ⬝ᵥ Cm 55 *ᵥ e₀ -/ ring

lemma centre_in (hc : c < CELLS) : (cf c).In (vec₂ (centre c)) := by
  simpa only [In, cf, ofRows_norm, ofRows_top, vec₂_dot] using ok.centres c hc

lemma within (hc : c < CELLS) : (ok.centre_in hc).lor.Within (Base (if c < SHORT then HALVES else UNIVERSAL)) := fun s hs a => by
  --> ⊢ Base (if c < SHORT then HALVES else UNIVERSAL) ((half a) s)
  obtain ⟨lt, l0, h0, h⟩ := ok.inside c hc a a.2
  --> lt : cellNat c ↑a < if c < SHORT then HALVES else UNIVERSAL;  l0 : 0 < cellReal c ↑a
  --> h0 : 0 < ∑ h ∈ range 56, cone (cellNat c ↑a) 0 h * centre c (↑a + 2 * h)
  --> h : psd 112 fun h k => (if h % 2 = ↑a ∧ k % 2 = ↑a then gram (cellNat c ↑a) (h / 2) (k / 2) else 0) - cellReal c ↑a * cellGram c h k
  refine ⟨_, lt, (ok.centre_in hc).into _ (h0.trans_eq (vec₁_dot ..).symm) l0 (vec₂_onto.forall.2 fun x => ?_) ((In.lor_in _).1 hs)⟩
  --> x : ℕ → ℝ
  --> ⊢ cellReal c ↑a * ((cf c).Q (vec₂ x)) (vec₂ x) ≤ ((hf (cellNat c ↑a)).Q ((half a) (vec₂ x))) ((half a) (vec₂ x))
  rw [← cell_quad]
  --> ⊢ cellReal c ↑a * quad 112 (cellGram c) x ≤ ((hf (cellNat c ↑a)).Q ((half a) (vec₂ x))) ((half a) (vec₂ x))
  refine (sub_nonneg.1 ((h x).trans_eq (quad_sub ..))).trans_eq (.trans ?_
    (ok.plain_quad (by have := ok.sizes; split_ifs at lt <;> omega) fun h => x (a + 2 * h)))
  --> ⊢ quad 112 (fun i j => if i % 2 = ↑a ∧ j % 2 = ↑a then gram (cellNat c ↑a) (i / 2) (j / 2) else 0) x = quad 56 (gram (cellNat c ↑a)) fun h => x (↑a + 2 * h)
  have e (f : ℕ → ℝ) : ∑ j ∈ range 112, (if j % 2 = a then f j else 0) = ∑ h ∈ range 56, f (a + 2 * h) := by
    rw [← sum_sites, sum_range]; /-> ⊢ ∑ i, vec₂ (fun j => if j % 2 = ↑a then f j else 0) i = ∑ i, f (↑a + 2 * ↑i) -/ fin_cases a <;> simp [vec₂, Fintype.sum_prod_type]
  simp [quad, ite_and, e, show ∀ h, (a.1 + 2 * h) / 2 = h by omega]

lemma column_le (hc : c < CELLS) (x : ℕ → ℝ) :
    ‖(cf c).bar (vec₂ x)‖ + |(cf c).top (vec₂ x)| ≤ ∑ j ∈ range 112, column (c * 112 + j) * |x j| := by
  grw [pi_eq_sum_univ' (vec₂ x), map_sum, map_sum, norm_sum_le, abs_sum_le_sum_abs, ← sum_add_distrib, ← sum_sites]
  --> ⊢ ∑ x_1, (‖(cf c).bar (vec₂ x x_1 • Pi.single x_1 1)‖ + |(cf c).top (vec₂ x x_1 • Pi.single x_1 1)|) ≤ ∑ i, vec₂ (fun j => ↑(column (c * 112 + j)) * |x j|) i
  refine sum_le_sum fun i _ => le_of_eq_of_le ?_ (mul_le_mul_of_nonneg_right (ok.columns c hc _ (by omega)).1 (abs_nonneg _))
  --> i : Site;  x✝ : i ∈ univ
  --> ⊢ ‖(cf c).bar (vec₂ x i • Pi.single i 1)‖ + |(cf c).top (vec₂ x i • Pi.single i 1)| = (√(overlap c (↑i.1 + 2 * ↑i.2) (↑i.1 + 2 * ↑i.2)) + |entry c 0 (↑i.1 + 2 * ↑i.2)|) * |x (↑i.1 + 2 * ↑i.2)|
  simp [norm_smul, cf, ofRows_norm, ofRows_top, overlap_eq, vec₂]; /-> ⊢ |x (↑i.1 + 2 * ↑i.2)| * √(∑ x ∈ range 112, entry c (x + 1) (↑i.1 + 2 * ↑i.2) ^ 2) + |x (↑i.1 + 2 * ↑i.2)| * |entry c 0 (↑i.1 + 2 * ↑i.2)| = (√(∑ r ∈ range 112, entry c (r + 1) (↑i.1 + 2 * ↑i.2) * entry c (r + 1) (↑i.1 + 2 * ↑i.2)) + |entry c 0 (↑i.1 + 2 * ↑i.2)|) * |x (↑i.1 + 2 * ↑i.2)| -/ ring

lemma jitter_le (hc : c < CELLS) (x : ℕ → ℝ) (h : ∀ j ∈ range 112, |x j| ≤ 0.526) :
    ‖(cf c).bar (vec₂ x)‖ + |(cf c).top (vec₂ x)| ≤ 0.526 / 0.54 * jitter c := by
  grw [← (ok.jitters c hc).1, ← mul_assoc, div_mul_cancel₀ _ (by norm_num), mul_add]
  --> ⊢ … ≤ 0.526 * √(∑ h ∈ range 112, ∑ k ∈ range 112, |overlap c h k|) + 0.526 * ∑ j ∈ range 112, |entry c 0 j|
  simp only [cf, ofRows_norm, ofRows_top, vec₂_dot]
  --> ⊢ √(∑ x_1 ∈ range 112, (∑ j ∈ range 112, entry c (x_1 + 1) j * x j) ^ 2) + |∑ j ∈ range 112, entry c 0 j * x j| ≤ …
  refine add_le_add (sqrt_le_iff.2 ⟨by positivity, ?_⟩) ?_
  --> ⊢ ∑ x_1 ∈ range 112, … ≤ (0.526 * …) ^ 2
  · rw [mul_pow, sq_sqrt (sum_nonneg fun _ _ => sum_nonneg fun _ _ => abs_nonneg _)]
    --> ⊢ … ≤ 0.526 ^ 2 * ∑ i ∈ range 112, ∑ i_1 ∈ range 112, |overlap c i i_1|
    simp only [sq, sum_mul_sum]; rw [sum_comm, mul_sum]
    --> ⊢ ∑ y ∈ range 112, ∑ x_1 ∈ range 112, ∑ j ∈ range 112, entry c (x_1 + 1) y * x y * (entry c (x_1 + 1) j * x j) ≤ ∑ i ∈ range 112, 0.526 * 0.526 * …
    refine sum_le_sum fun j hj => ?_
    --> j : ℕ;  hj : j ∈ range 112
    --> ⊢ ∑ x_1 ∈ range 112, ∑ j_1 ∈ range 112, entry c (x_1 + 1) j * x j * (entry c (x_1 + 1) j_1 * x j_1) ≤ 0.526 * 0.526 * ∑ i ∈ range 112, |overlap c j i|
    rw [sum_comm, mul_sum]
    --> ⊢ ∑ y ∈ range 112, ∑ x_1 ∈ range 112, entry c (x_1 + 1) j * x j * (entry c (x_1 + 1) y * x y) ≤ ∑ i ∈ range 112, 0.526 * 0.526 * |overlap c j i|
    refine sum_le_sum fun k hk => ?_
    --> k : ℕ;  hk : k ∈ range 112
    --> ⊢ ∑ x_1 ∈ range 112, entry c (x_1 + 1) j * x j * (entry c (x_1 + 1) k * x k) ≤ 0.526 * 0.526 * |overlap c j k|
    simp only [mul_mul_mul_comm _ (x j), ← sum_mul, ← overlap_eq]
    --> ⊢ overlap c j k * (x j * x k) ≤ 0.526 * 0.526 * |overlap c j k|
    refine (le_abs_self _).trans ?_
    --> ⊢ |overlap c j k * (x j * x k)| ≤ 0.526 * 0.526 * |overlap c j k|
    grw [abs_mul, abs_mul, h j hj, h k hk, mul_comm]
  --> ⊢ |∑ j ∈ range 112, entry c 0 j * x j| ≤ 0.526 * ∑ j ∈ range 112, |entry c 0 j|
  grw [abs_sum_le_sum_abs, mul_sum]
  --> ⊢ ∑ i ∈ range 112, |entry c 0 i * x i| ≤ ∑ i ∈ range 112, 0.526 * |entry c 0 i|
  exact sum_le_sum fun j hj => by grw [abs_mul, h j hj, mul_comm]

end Ok
end Copolymer
end
end

section -- C.Items


/-! The states, and the two measures of mass zero as sums over cells of items. -/

noncomputable section
namespace Copolymer
open Finset Real Matrix Numerics

def atom (n : ℕ) : V₂ := vec₂ fun j => state (n * 115 + j)
def lowered (n : ℕ) : V₂ := vec₂ fun j => state (n * 115 + j) - sunk n * 2 ^ 32
def offspring (e : ℕ) : V₂ := Am ⟨e % 3 * 3 / 2, by omega⟩ *ᵥ atom (e / 3)

/-- `f` is a multiple of `s`, raised and rounded. -/
def Close (o : ℕ) (s : V₂) (f : ℕ → ℕ) : Prop :=
  ∃ κ ≥ (0 : ℝ), ∀ a h, |κ * s (a, h) + (o : ℝ) * (2 : ℝ) ^ (32 : ℕ) - f (a + 2 * h)| ≤ 0.51 + f (a + 2 * h) / 2 ^ 70

lemma mix_spec (a r b s : ℕ) : |a * r + b * s - (2 : ℝ) ^ 53 * mix a r b s| ≤ 2 ^ 52 := by
  have e (a r : ℕ) := congrArg₂ (· * ·) (a.div_add_mod 4294967296) (r.div_add_mod 67108864)
  --> e : ∀ (a r : ℕ), (4294967296 * (a / 4294967296) + a % 4294967296) * (67108864 * (r / 67108864) + r % 67108864) = a * r
  simp only [add_mul, mul_add, mul_assoc, mul_left_comm (_ / _) 67108864, mul_left_comm (_ % _) 67108864] at e
  --> e : ∀ (a r : ℕ), 4294967296 * (67108864 * (a / 4294967296 * (r / 67108864))) + 67108864 * (a % 4294967296 * (r / 67108864)) + (4294967296 * (a / 4294967296 * (r % 67108864)) + a % 4294967296 * (r % 67108864)) = a * r
  have := e a r; have := e b s
  --> this✝ : 4294967296 * (67108864 * (a / 4294967296 * (r / 67108864))) + 67108864 * (a % 4294967296 * (r / 67108864)) + (4294967296 * (a / 4294967296 * (r % 67108864)) + a % 4294967296 * (r % 67108864)) = a * r
  --> this : 4294967296 * (67108864 * (b / 4294967296 * (s / 67108864))) + 67108864 * (b % 4294967296 * (s / 67108864)) + (4294967296 * (b / 4294967296 * (s % 67108864)) + b % 4294967296 * (s % 67108864)) = b * s
  have : 2 ^ 53 * mix a r b s ≤ a * r + b * s + 2 ^ 52 ∧ a * r + b * s ≤ 2 ^ 53 * mix a r b s + 2 ^ 52 := by unfold mix; omega
  rify at this; rw [abs_le]; /-> this : 2 ^ 53 * ↑(mix a r b s) ≤ ↑a * ↑r + ↑b * ↑s + 2 ^ 52 ∧ ↑a * ↑r + ↑b * ↑s ≤ 2 ^ 53 * ↑(mix a r b s) + 2 ^ 52  ⊢ -2 ^ 52 ≤ ↑a * ↑r + ↑b * ↑s - 2 ^ 53 * ↑(mix a r b s) ∧ ↑a * ↑r + ↑b * ↑s - 2 ^ 53 * ↑(mix a r b s) ≤ 2 ^ 52 -/ constructor <;> linarith

lemma state_child {n j} (h : origin n / 3 < n) (hj : j < 112) : state (n * 115 + j) = successor (origin n) j := by
  rw [state_eq, successor_eq]
  simp (disch := omega) only [show (n * 115 + j) / 115 = n by omega, show (n * 115 + j) % 115 = j by omega, if_pos h, if_pos hj, if_neg]

def digits (e j : ℕ) : ℕ := if e < ATOMS then state (e * 115 + j) else successor (e - ATOMS) j

/-- An item is the difference of two point masses. -/
def charge (e : ℕ) (b : Bool) : ℝ := if b then credit e else -debit e

def spot (e : ℕ) (b : Bool) : V₂ :=
  if e < ATOMS then lowered e else if b ∨ mass (child (e - ATOMS)) = 0 then offspring (e - ATOMS) else atom (child (e - ATOMS))

def itemSum (f : V₂ → ℝ) (e : ℕ) : ℝ := ∑ b, charge e b * f (spot e b)
def σ : (V₂ → ℝ) → ℝ := meas (fun n : Fin NODES => mass n) fun n => atom n
def μ : (V₂ → ℝ) → ℝ := meas (fun i : Fin POINTS => mass (NODES + i)) fun i => lowered (NODES + i)

lemma sum_atoms (f) : μ f - σ f = ∑ e ∈ range ATOMS, itemSum f (0 + e) := by
  rw [ATOMS, sum_range_add]
  --> ⊢ μ f - σ f = ∑ x ∈ range NODES, itemSum f (0 + x) + ∑ x ∈ range POINTS, itemSum f (0 + (NODES + x))
  simp [sum_range, itemSum, charge, spot, credit, debit, ATOMS, Nat.lt_add_right, μ, σ, meas, neg_add_eq_sub, lowered, atom, sunk, fun i : Fin NODES => i.2.not_ge]

lemma sum_sorted {q N base} {n : ℕ → ℕ} {item : ℕ → ℕ → ℕ} (cell : ℕ → ℕ) (count : ∑ c ∈ range q, n c = N)
    (h : ∀ c < q, ∀ i < n c, cell (item c i) = c ∧ (i = 0 ∨ item c (i - 1) < item c i) ∧ item c i ∈ Ico base (base + N))
    (f : ℕ → ℝ) : ∑ e ∈ range N, f (base + e) = ∑ c ∈ range q, ∑ i ∈ range (n c), f (item c i) := by
  have mono (c) (hc : c < q) (i j) (k : i < j) : j < n c → item c i < item c j := by
    induction j with
    --> k : i < 0  ⊢ 0 < n c → item c i < item c 0
    | zero => omega
    --> ih : i < j → j < n c → item c i < item c j;  k : i < j + 1  ⊢ j + 1 < n c → item c i < item c (j + 1)
    | succ j ih => exact fun l => by have := (h c hc _ l).2.1; /-> l : j + 1 < n c;  this : j + 1 = 0 ∨ item c (j + 1 - 1) < item c (j + 1) -/ grind
  have inj : Set.InjOn (fun p : (_ : ℕ) × ℕ => item p.1 p.2) ((range q).sigma fun c => range (n c)) := by
    rintro ⟨c, i⟩ a ⟨d, j⟩ b e
    --> c i : ℕ;  a : ⟨c, i⟩ ∈ ↑((range q).sigma fun c => range (n c));  d j : ℕ
    --> b : ⟨d, j⟩ ∈ ↑((range q).sigma fun c => range (n c))
    --> e : (fun p => item p.fst p.snd) ⟨c, i⟩ = (fun p => item p.fst p.snd) ⟨d, j⟩  ⊢ ⟨c, i⟩ = ⟨d, j⟩
    simp at a b e
    --> e : item c i = item d j;  a : c < q ∧ i < n c;  b : d < q ∧ j < n d
    obtain rfl : c = d := by rw [← (h c a.1 i a.2).1, e, (h d b.1 j b.2).1]
    --> ⊢ ⟨c, i⟩ = ⟨c, j⟩
    have := mono c a.1 i j; have := mono c a.1 j i; simp; /-> this✝ : i < j → j < n c → item c i < item c j;  this : j < i → i < n c → item c j < item c i  ⊢ i = j -/ omega
  --> inj : Set.InjOn (fun p => item p.fst p.snd) ↑((range q).sigma fun c => range (n c))
  rw [sum_sigma', ← sum_image inj, eq_of_subset_of_card_le (t := Ico base (base + N)) (s := Finset.image _ _)
    (image_subset_iff.2 fun p k => by rw [mem_sigma, mem_range, mem_range] at k; /-> p : (_ : ℕ) × ℕ;  k : p.fst < q ∧ p.snd < n p.fst  ⊢ item p.fst p.snd ∈ Ico base (base + N) -/ exact (h _ k.1 _ k.2).2.2)
    (by rw [card_image_of_injOn inj]; simp [count]), sum_Ico_eq_sum_range, Nat.add_sub_cancel_left]

namespace Ok
variable (ok : Ok)
include ok

lemma close (e) : Close 0 (offspring e) (successor e) := by
  refine ⟨(state (e / 3 * 115 + 112 + e % 3) / 32 : ℕ) * (128 * 549230958369 / 2 ^ 53 * if e % 3 = 1 then 1 else exp (-2)), by positivity, fun a h => ?_⟩
  --> a : Fin 2;  h : Fin 56
  --> ⊢ |↑(state (e / 3 * 115 + 112 + e % 3) / 32) * (128 * 549230958369 / 2 ^ 53 * if e % 3 = 1 then 1 else rexp (-2)) * offspring e (a, h) + ↑0 * 2 ^ 32 - ↑(successor e (↑a + 2 * ↑h))| ≤ 0.51 + ↑(successor e (↑a + 2 * ↑h)) / 2 ^ 70
  erw [Nat.cast_zero, zero_mul, add_zero, offspring, A_apply fun a h => state (e / 3 * 115 + (a + 2 * h)), successor_eq]
  simp only [show (e % 3 * 3 / 2 + 1) / 2 = e % 3 by omega, advance, show (a.1 + 2 * h) % 2 = a by omega]
  obtain ⟨S, hS⟩ : ∃ S : ℕ → ℕ, ∀ j, state (e / 3 * 115 + j) = S j := ⟨_, fun _ => rfl⟩
  simp only [hS]
  generalize state _ / 32 = m; generalize e % 3 = x
  --> m x : ℕ  ⊢ (long)
  let R (a : ℕ) : ℕ := if x = 2 * a then 10059515900 else 549230958369
  have r (a) : |549230958369 * (if x = 1 then 1 else exp (-2)) * boost x a - R a| ≤ R a / 2 ^ 70 := by
    have := ok.strength
    --> this : |549230958369 * rexp (-4) - 10059515900| ≤ 10059515900 / 1180591620717411303424
    simp only [boost, R]; /-> ⊢ |(… * if x = 1 then 1 else if x = 2 * a then rexp (-2) else rexp 2) - ↑(if x = 2 * a then 10059515900 else 549230958369)| ≤ ↑(if x = 2 * a then 10059515900 else 549230958369) / 2 ^ 70 -/ split_ifs <;> first | omega | (norm_num [mul_assoc, ← exp_add] at this ⊢ <;> exact this)
  generalize (if x = 1 then 1 else exp (-2)) = k at *
  --> k : ℝ;  r : ∀ (a : ℕ), |549230958369 * k * boost x a - ↑(R a)| ≤ ↑(R a) / 2 ^ 70  ⊢ (long)
  have key {u p v q : ℕ} (b) {t : ℝ} (w : ℝ) (w0 : 0 ≤ w) (hp : p = 32 * (m * R a)) (hq : v * q = 32 * m * w * R b)
      (ht : t = boost x a * u + boost x b * w) :
      |m * (128 * 549230958369 / 2 ^ 53 * k) * (t / 4) - mix u p v q| ≤ (0.51 + mix u p v q / 2 ^ 70 : ℝ) := by
    have h := mix_spec u p v q
    --> h : |↑u * ↑p + ↑v * ↑q - 2 ^ 53 * ↑(mix u p v q)| ≤ 2 ^ 52
    generalize mix u p v q = y at *
    --> y : ℕ;  h : |↑u * ↑p + ↑v * ↑q - 2 ^ 53 * ↑y| ≤ 2 ^ 52
    --> ⊢ |↑m * (128 * 549230958369 / 2 ^ 53 * k) * (t / 4) - ↑y| ≤ 0.51 + ↑y / 2 ^ 70
    simp only [abs_le, hp, hq, ht, Nat.cast_mul, Nat.cast_ofNat] at h r ⊢
    --> h : -2 ^ 52 ≤ ↑u * (32 * (↑m * ↑(R ↑a))) + 32 * ↑m * w * ↑(R b) - 2 ^ 53 * ↑y ∧ ↑u * (32 * (↑m * ↑(R ↑a))) + 32 * ↑m * w * ↑(R b) - 2 ^ 53 * ↑y ≤ 2 ^ 52
    --> r : ∀ (a : ℕ), -(↑(R a) / 2 ^ 70) ≤ … ∧ 549230958369 * k * boost x a - ↑(R a) ≤ ↑(R a) / 2 ^ 70
    --> ⊢ -(0.51 + ↑y / 2 ^ 70) ≤ … * ((boost x ↑a * ↑u + boost x b * w) / 4) - ↑y ∧ ↑m * (128 * 549230958369 / 2 ^ 53 * k) * ((boost x ↑a * ↑u + boost x b * w) / 4) - ↑y ≤ 0.51 + ↑y / 2 ^ 70
    have r1 := (r a).imp (mul_le_mul_of_nonneg_left · (by positivity : (0 : ℝ) ≤ m * u)) (mul_le_mul_of_nonneg_left · (by positivity : (0 : ℝ) ≤ m * u))
    --> r1 : ↑m * ↑u * -(↑(R ↑a) / 2 ^ 70) ≤ ↑m * ↑u * (549230958369 * k * boost x ↑a - ↑(R ↑a)) ∧ ↑m * ↑u * (549230958369 * k * boost x ↑a - ↑(R ↑a)) ≤ ↑m * ↑u * (↑(R ↑a) / 2 ^ 70)
    have r2 := (r b).imp (mul_le_mul_of_nonneg_left · (by positivity : 0 ≤ m * w)) (mul_le_mul_of_nonneg_left · (by positivity : 0 ≤ m * w))
    --> r2 : ↑m * w * -(↑(R b) / 2 ^ 70) ≤ ↑m * w * (549230958369 * k * boost x b - ↑(R b)) ∧ ↑m * w * (549230958369 * k * boost x b - ↑(R b)) ≤ ↑m * w * (↑(R b) / 2 ^ 70)
    constructor <;> linarith only [h, r1, r2]
  obtain ⟨h, lt⟩ := h
  --> h : ℕ;  lt : h < 56  ⊢ (long)
  rcases (by omega : h = 0 ∨ 0 < h ∧ h < 55 ∨ h = 55) with c | c | c <;> simp (disch := omega) only [stencil, if_pos, if_neg]
  --> c : h = 0  ⊢ (long)
  · refine key (a + 1).1 (S (a + 1).1) (by simp) rfl ?_ ?_ <;> subst c <;> fin_cases a <;> simp [R] <;> split_ifs <;> ring
  --> c : 0 < h ∧ h < 55  ⊢ (long)
  all_goals rw [show 1 - (a + 2 * h) + (a + 2 * h - 2) = a + 2 * (h - 1) by omega]
  · exact key a 0 le_rfl rfl (by simp) (by push_cast; /-> ⊢ boost x ↑a * (↑(S (↑a + 2 * (h - 1))) + 2 * ↑(S (↑a + 2 * h)) + ↑(S (↑a + 2 * (h + 1)))) + 0 = boost x ↑a * (↑(S (↑a + 2 * (h - 1))) + 2 * ↑(S (↑a + 2 * h)) + ↑(S (↑a + 2 * h + 2))) + boost x ↑a * 0 -/ ring_nf)
  --> c : h = 55  ⊢ (long)
  · exact key a (33 * up / 32 * S (a + 2 * h)) (by positivity) rfl (by push_cast [R]; ring) (by push_cast [corner_eq, CORNER]; /-> ⊢ boost x ↑a * (↑(S (↑a + 2 * (h - 1))) + 2 * ↑(S (↑a + 2 * h)) + 33 * ↑up / 32 * ↑(S (↑a + 2 * h))) + 0 = boost x ↑a * (↑(S (↑a + 2 * (h - 1))) + 2 * ↑(S (↑a + 2 * h))) + boost x ↑a * (33 * ↑up / 32 * ↑(S (↑a + 2 * h))) -/ ring)

lemma atom_pos {n} (h : n < ATOMS) : Pos (atom n) := ⟨fun _ => Nat.cast_nonneg _, by simpa [atom, vec₂] using ok.positive n h⟩

lemma spot_spec {e} (h : e < ATOMS + NODES * 3) (b) : Close (sunk e) (spot e b) (digits e) ∧
    (b ∨ debit e = 0 ∨ spot e b = vec₂ fun j => digits e j - sunk e * 2 ^ 32) := by
  have k {s o} {f : ℕ → ℕ} (k : s = vec₂ fun j => f j - (o : ℕ) * 2 ^ 32) : Close o s f :=
    ⟨1, zero_le_one, fun a h => by simp [k, vec₂]; /-> s : V₂;  o : ℕ;  f : ℕ → ℕ;  k : s = vec₂ fun j => ↑(f j) - ↑o * 2 ^ 32;  a : Fin 2;  h : Fin 56  ⊢ 0 ≤ 0.51 + ↑(f (↑a + 2 * ↑h)) / 2 ^ 70 -/ positivity⟩
  have : ATOMS = NODES + POINTS := rfl
  unfold spot digits; split_ifs with c d
  --> c : e < ATOMS
  --> ⊢ (Close (sunk e) (lowered e) fun j => state (e * 115 + j)) ∧ (b = true ∨ debit e = 0 ∨ lowered e = vec₂ fun j => ↑(state (e * 115 + j)) - ↑(sunk e) * 2 ^ 32)
  · exact ⟨k rfl, .inr (.inr rfl)⟩
  --> c : ¬e < ATOMS;  d : b = true ∨ mass (child (e - ATOMS)) = 0
  --> ⊢ (Close (sunk e) (offspring (e - ATOMS)) fun j => successor (e - ATOMS) j) ∧ (b = true ∨ debit e = 0 ∨ offspring (e - ATOMS) = vec₂ fun j => ↑(successor (e - ATOMS) j) - ↑(sunk e) * 2 ^ 32)
  all_goals rw [sunk, if_neg (c ·.2)]
  --> ⊢ (Close 0 (offspring (e - ATOMS)) fun j => successor (e - ATOMS) j) ∧ (b = true ∨ debit e = 0 ∨ offspring (e - ATOMS) = vec₂ fun j => ↑(successor (e - ATOMS) j) - ↑0 * 2 ^ 32)
  · exact ⟨ok.close _, d.imp_right fun d => .inl (by rwa [debit, if_neg (by omega), if_neg c])⟩
  --> d : ¬(b = true ∨ mass (child (e - ATOMS)) = 0)
  --> ⊢ (Close 0 (atom (child (e - ATOMS))) fun j => successor (e - ATOMS) j) ∧ (b = true ∨ debit e = 0 ∨ atom (child (e - ATOMS)) = vec₂ fun j => ↑(successor (e - ATOMS) j) - ↑0 * 2 ^ 32)
  obtain ⟨lt, o⟩ := ok.children (e - ATOMS) (by omega)
  --> lt : child (e - ATOMS) < NODES
  --> o : mass (child (e - ATOMS)) = 0 ∨ origin (child (e - ATOMS)) = e - ATOMS
  replace o := o.resolve_left (not_or.1 d).2
  --> o : origin (child (e - ATOMS)) = e - ATOMS
  refine (fun h => ⟨k h, .inr (.inr h)⟩) (funext fun j => ?_)
  --> j : Site  ⊢ atom (child (e - ATOMS)) j = vec₂ (fun j => ↑(successor (e - ATOMS) j) - ↑0 * 2 ^ 32) j
  simp only [atom, vec₂, Nat.cast_zero, zero_mul, sub_zero]
  --> ⊢ ↑(state (child (e - ATOMS) * 115 + (↑j.1 + 2 * ↑j.2))) = ↑(successor (e - ATOMS) (↑j.1 + 2 * ↑j.2))
  rw [state_child ((ok.origins _ lt).resolve_left (not_or.1 d).2).1 (by omega), o]

lemma sum_entries (f) : σ (markov f) - σ f = ∑ e ∈ range (NODES * 3), itemSum f (ATOMS + e) := by
  have (e : ℕ) : itemSum f (ATOMS + e) = mass (e / 3) * (if e % 3 = 1 then 0.5 else 0.25) * f (offspring e) - mass (child e) * f (atom (child e)) := by
    by_cases c : mass (child e) = 0 <;> simp [itemSum, charge, spot, credit, debit, c, show ¬ATOMS + e < NODES by unfold ATOMS; omega, sub_eq_add_neg]
  simp only [this, sum_sub_distrib, σ, meas]; congr 1
  --> ⊢ ∑ x, mass ↑x * markov f (atom ↑x) = ∑ x ∈ range (NODES * 3), (mass (x / 3) * if x % 3 = 1 then 0.5 else 0.25) * f (offspring x)
  · rw [sum_blocks, sum_range]
    --> ⊢ ∑ x, mass ↑x * markov f (atom ↑x) = ∑ i, ∑ k ∈ range 3, (mass ((↑i * 3 + k) / 3) * if (↑i * 3 + k) % 3 = 1 then 0.5 else 0.25) * f (offspring (↑i * 3 + k))
    refine sum_congr rfl fun n _ => ?_
    --> n : Fin NODES;  x✝ : n ∈ univ
    --> ⊢ mass ↑n * markov f (atom ↑n) = ∑ k ∈ range 3, (mass ((↑n * 3 + k) / 3) * if (↑n * 3 + k) % 3 = 1 then 0.5 else 0.25) * f (offspring (↑n * 3 + k))
    simp [sum_range_succ, offspring, Nat.add_div, markov, Fintype.expect_eq_sum_div_card, Fin.sum_univ_four, show Am 2 = Am 1 from rfl]; /-> ⊢ mass ↑n * ((f (Am 0 *ᵥ atom ↑n) + f (Am 1 *ᵥ atom ↑n) + f (Am 1 *ᵥ atom ↑n) + f (Am 3 *ᵥ atom ↑n)) / 4) = mass ↑n * 0.25 * f (Am 0 *ᵥ atom ↑n) + mass ↑n * 0.5 * f (Am 1 *ᵥ atom ↑n) + mass ↑n * 0.25 * f (Am 3 *ᵥ atom ↑n) -/ ring
  --> ⊢ ∑ x, mass ↑x * f (atom ↑x) = ∑ x ∈ range (NODES * 3), mass (child x) * f (atom (child x))
  rw [← sum_range fun n => mass n * f (atom n)]
  --> ⊢ ∑ i ∈ range NODES, mass i * f (atom i) = ∑ x ∈ range (NODES * 3), mass (child x) * f (atom (child x))
  have o {n} (h : n ∈ range NODES) (k : mass n * f (atom n) ≠ 0) := (ok.origins n (mem_range.1 h)).resolve_left (left_ne_zero_of_mul k)
  --> o : ∀ {n : ℕ}, n ∈ range NODES → mass n * f (atom n) ≠ 0 → origin n / 3 < n ∧ child (origin n) = n
  refine sum_bij_ne_zero (fun n _ _ => origin n) (fun n h k => by have := o h k; simp at h ⊢; /-> n : ℕ;  k : mass n * f (atom n) ≠ 0;  this : origin n / 3 < n ∧ child (origin n) = n;  h : n < NODES  ⊢ origin n < NODES * 3 -/ omega)
    (fun n h k m a b e => by rw [← (o h k).2, e, (o a b).2]) (fun e h k => ?_) fun n h k => by rw [(o h k).2]
  --> e : ℕ;  h : e ∈ range (NODES * 3);  k : mass (child e) * f (atom (child e)) ≠ 0
  --> ⊢ ∃ a, ∃ (_ : a ∈ range NODES) (_ : mass a * f (atom a) ≠ 0), origin a = e
  have := ok.children e (mem_range.1 h)
  --> this : child e < NODES ∧ (mass (child e) = 0 ∨ origin (child e) = e)
  exact ⟨_, mem_range.2 this.1, k, this.2.resolve_left (left_ne_zero_of_mul k)⟩

end Ok
end Copolymer
end
end

section -- C.Rounding


/-! Products in 96-bit floating point, with directed rounding. -/

noncomputable section
namespace Copolymer
open Finset Real Numerics
set_option exponentiation.threshold 2000

/-- `v` is `X`, rounded down if `k = 0` and up if `k = 1`. -/
def Dir (k : ℕ) (v X : ℝ) : Prop := 0 ≤ v ∧ 0 ≤ X ∧ (k = 0 → v ≤ X) ∧ (k = 1 → X ≤ v)

variable {k x l y m z o a b c d e s u v : ℕ} {p q X Y Z α : ℝ}

lemma Dir.refl (h : 0 ≤ X := by positivity) : Dir k X X := by simp [Dir, h]
lemma Dir.trans (h : Dir k p q) (g : Dir k q X) : Dir k p X := by grind [Dir]
lemma Dir.add (h : Dir k p X) (g : Dir k q Y) : Dir k (p + q) (X + Y) := by grind [Dir]
lemma Dir.congr (h : Dir k p X) (e : X = Y) : Dir k p Y := e ▸ h

lemma Dir.mul (h : Dir k p X) (g : Dir k q Y) : Dir k (p * q) (X * Y) :=
  ⟨mul_nonneg h.1 g.1, mul_nonneg h.2.1 g.2.1, fun e => mul_le_mul (h.2.2.1 e) (g.2.2.1 e) g.1 h.2.1,
    fun e => mul_le_mul (h.2.2.2 e) (g.2.2.2 e) g.2.1 h.1⟩

lemma Dir.div (h : Dir k p X) (n : ℕ) : Dir k (p / 2 ^ n) (X / 2 ^ n) := h.mul .refl

lemma Dir.nat (a b n : ℕ) (h : (k = 0 → a * 2 ^ n ≤ b) ∧ (k = 1 → b ≤ a * 2 ^ n) := by omega) : Dir k a (b / 2 ^ n) := by
  refine ⟨by simp, by positivity, ?_⟩
  --> ⊢ (k = 0 → ↑a ≤ ↑b / 2 ^ n) ∧ (k = 1 → ↑b / 2 ^ n ≤ ↑a)
  rw [le_div_iff₀ (by simp), div_le_iff₀ (by simp)]; /-> ⊢ (k = 0 → ↑a * 2 ^ n ≤ ↑b) ∧ (k = 1 → ↑b ≤ ↑a * 2 ^ n) -/ exact_mod_cast h

lemma Dir.wide (x l b n : ℕ) (h : (k = 0 → (4294967296 * x + l % 4294967296) * 2 ^ n ≤ b) ∧
    (k = 1 → b ≤ (4294967296 * x + l % 4294967296) * 2 ^ n)) (e : b = X := by push_cast [widen]; ring) : Dir k (widen x l) (X / 2 ^ n) := by
  simpa [widen, mul_comm, e] using Dir.nat _ _ _ h

lemma minus_pos : 0 < MINUS ∧ 0 < PLUS := ⟨pow_pos (by simp) _, by unfold PLUS; /-> ⊢ 0 < (rexp 2 + rexp (-2)) ^ 2 -/ positivity⟩

lemma Is.product.spec (h : Is.product x y z l u v) : 4294967296 * u + v % 4294967296 = x * y / 4294967296 + 4294967296 * z + l := by
  obtain ⟨h1, h2⟩ := h
  --> h1 : v = x / 4294967296 * (y % 4294967296) + (x % 4294967296 * (y / 4294967296) + (x % 4294967296 * (y % 4294967296) / 4294967296 + l))
  --> h2 : u = x / 4294967296 * (y / 4294967296) + v / 4294967296 + z
  have e := congrArg₂ (· * ·) (x.div_add_mod 4294967296) (y.div_add_mod 4294967296)
  --> e : (4294967296 * (x / 4294967296) + x % 4294967296) * (4294967296 * (y / 4294967296) + y % 4294967296) = x * y
  simp only [add_mul, mul_add, mul_assoc, mul_left_comm (_ / _) 4294967296, mul_left_comm (_ % _) 4294967296] at e
  --> e : 4294967296 * (4294967296 * (x / 4294967296 * (y / 4294967296))) + 4294967296 * (x % 4294967296 * (y / 4294967296)) + (4294967296 * (x / 4294967296 * (y % 4294967296)) + x % 4294967296 * (y % 4294967296)) = x * y
  omega

lemma Is.product.dir (h : Is.product a b z (m % 4294967296 + k) u v) (hz : Dir k (widen z m) Z) (e : a * b + 2 ^ 32 * Z = Y) :
    Dir k (widen u v) (Y / 2 ^ 32) :=
  (Dir.wide u v (a * b + 2 ^ 32 * (4294967296 * z + m % 4294967296)) 32 (by have := h.spec; omega)).trans
    (e ▸ (Dir.add .refl (.mul .refl hz)).div 32 : Dir k ((a * b + 2 ^ 32 * widen z m) / _) _)

lemma Is.multiply.dir (h : Is.multiply k x l y m u v) (hx : Dir k (widen x l) X) (hy : Dir k (widen y m) Y) :
    Dir k (widen u v) (X * Y / 2 ^ 96) := by
  refine (Dir.wide u v (2 ^ 64 * (x * y) + 2 ^ 32 * (x * (m % 4294967296) + y * (l % 4294967296)) + l % 4294967296 * (m % 4294967296)) 96 ?_).trans
    ((hx.mul hy).div 96)
  --> ⊢ (k = 0 → (4294967296 * u + v % 4294967296) * 2 ^ 96 ≤ 2 ^ 64 * (x * y) + 2 ^ 32 * (x * (m % 4294967296) + y * (l % 4294967296)) + l % 4294967296 * (m % 4294967296)) ∧ (k = 1 → 2 ^ 64 * (x * y) + 2 ^ 32 * (x * (m % 4294967296) + y * (l % 4294967296)) + l % 4294967296 * (m % 4294967296) ≤ (4294967296 * u + v % 4294967296) * 2 ^ 96)
  have e (x m : ℕ) := congrArg (· * (m % 4294967296)) (x.div_add_mod 4294967296)
  --> e : ∀ (x m : ℕ), (4294967296 * (x / 4294967296) + x % 4294967296) * (m % 4294967296) = x * (m % 4294967296)
  have b (x m : ℕ) : x % 4294967296 * (m % 4294967296) ≤ 4294967295 * 4294967295 := by gcongr <;> omega
  simp only [add_mul, mul_assoc] at e
  --> e : ∀ (x m : ℕ), 4294967296 * (x / 4294967296 * (m % 4294967296)) + x % 4294967296 * (m % 4294967296) = x * (m % 4294967296)
  obtain ⟨h⟩ := h
  --> h : product x y 0 ((x / 4294967296 * (m % 4294967296) + y / 4294967296 * (l % 4294967296)) / 4294967296 + 4 * k) u v
  have := e x m; have := e y l; have := b x m; have := b y l; have := b l m; rw [h.spec]; omega

lemma Is.power.spec (h : Is.power s a b) (hs : s < 17408 := by omega) : a = 2 ^ b ∧ b < 16 := by
  obtain ⟨h, ha, hb⟩ := h
  --> h : x✝ = packed s;  ha : a = x✝ % 4294967296;  hb : b = x✝ / 4294967296
  have : 2 ^ (exponent s % 16) ≤ 2 ^ 16 := by gcongr <;> omega
  simp only [packed, if_pos hs] at h
  --> h : x✝ = 2 ^ (exponent s % 16) + exponent s % 16 * 4294967296
  obtain rfl : exponent s % 16 = b := by generalize 2 ^ (exponent s % 16) = t at *; /-> t : ℕ;  this : t ≤ 2 ^ 16;  h : x✝ = t + exponent s % 16 * 4294967296 -/ omega
  --> ⊢ a = 2 ^ (exponent s % 16) ∧ exponent s % 16 < 16
  omega

lemma Is.absorb.dir (h : Is.absorb k x l a b z m u v e) (hx : Dir k (widen x l) X) (hz : Dir k (widen z m) Z) (Y)
    (hY : a * b + 2 ^ 32 * Z = Y) : Dir k (widen u v) (X * Y * 2 ^ e / 2 ^ 128) ∧ e < 16 := by
  obtain @⟨_, _, y, o, _, h1, h2, h3, h4, h5⟩ := h
  --> y o : ℕ;  h1 : product a b z (m % 4294967296 + k) f✝ g✝;  h2 : multiply k x l f✝ g✝ y o
  --> h3 : power (y / 1125899906842624 % 16384) r✝ e;  h4 : v = o % 4294967296 * r✝
  --> h5 : u = y * r✝ + v / 4294967296
  obtain ⟨rfl, lt⟩ := h3.spec
  --> lt : e < 16;  h3 : power (y / 1125899906842624 % 16384) (2 ^ e) e;  h4 : v = o % 4294967296 * 2 ^ e
  --> h5 : u = y * 2 ^ e + v / 4294967296
  exact ⟨((Dir.wide u v (4294967296 * (y * 2 ^ e) + o % 4294967296 * 2 ^ e) 0 (by omega)).trans
    (((h2.dir hx (h1.dir hz hY)).mul (.refl (X := 2 ^ e))).div 0)).congr (by ring), lt⟩

lemma Is.square.dir (ok : Ok) (h : Is.square k x l s y m u v) :
    Dir k (widen y m) (widen x l * s ^ 2 / 2 ^ 130) ∧ Dir k (widen u v) (s ^ 2 / MINUS / 2 ^ 32) := by
  obtain @⟨a, z, o, h0, h1, h2, h3⟩ := h
  --> a z o : ℕ;  h0 : a = (s + k) / 2;  h1 : product a a 0 k z o;  h2 : multiply k x l z o y m
  --> h3 : multiply k z o 1402355239037994012 (505232940 + k) u v
  have h := Dir.nat (k := k) a s 1
  --> h : Dir k (↑a) (↑s / 2 ^ 1)
  have q := (Dir.wide z o (a * a) 32 (by have := h1.spec; omega)).trans ((h.mul h).div 32)
  --> q : Dir k (widen z o) (↑s / 2 ^ 1 * (↑s / 2 ^ 1) / 2 ^ 32)
  refine ⟨(h2.dir (.refl (by unfold widen; positivity)) q).congr (by ring), (h3.dir q (Y := 2 ^ 98 / MINUS) ?_).congr (by ring)⟩
  --> ⊢ Dir k (widen 1402355239037994012 (505232940 + k)) (2 ^ 98 / MINUS)
  obtain ⟨c, d, -⟩ := ok.constants
  --> c : 6023069889042446783489064492 ≤ 316912650057057350374175801344 / MINUS
  --> d : 316912650057057350374175801344 / MINUS ≤ 6023069889042446783489064493
  refine ⟨by unfold widen; positivity, by unfold MINUS; positivity, ?_, ?_⟩ <;> rintro rfl <;> norm_num [widen, c, d]

def mixed (a b c d : ℝ) (x y : ℕ) : ℝ := boost x 0 * (boost y 0 * a + boost y 1 * b) + boost x 1 * (boost y 0 * c + boost y 1 * d)
def logs (a b c d : ℝ) (y : ℕ) : ℝ := ∑ x : Fin 4, log (mixed a b c d ((x + 1) / 2) y)
def twin (a b : ℝ) : ℝ := a * b + (a + b) ^ 2 / MINUS
def twins (a b c d : ℝ) : ℝ := a * d + twin (a + d) (b + c) / PLUS

lemma exp_logs {a b c d : ℝ} (y) (a0 : 0 < a) (b0 : 0 ≤ b) (c0 : 0 ≤ c) (d0 : 0 ≤ d) :
    exp (logs a b c d y) = mixed a b c d 0 y * mixed a b c d 2 y * mixed a b c d 1 y ^ 2 := by
  have (x : ℕ) : 0 < mixed a b c d x y := by unfold mixed boost; /-> ⊢ 0 < (if x = 1 then 1 else if x = 2 * 0 then rexp (-2) else rexp 2) * ((if y = 1 then 1 else if y = 2 * 0 then rexp (-2) else rexp 2) * a + (if y = 1 then 1 else if y = 2 * 1 then rexp (-2) else rexp 2) * b) + (if x = 1 then 1 else if x = 2 * 1 then rexp (-2) else rexp 2) * ((if y = 1 then 1 else if y = 2 * 0 then rexp (-2) else rexp 2) * c + (if y = 1 then 1 else if y = 2 * 1 then rexp (-2) else rexp 2) * d) -/ positivity
  simp [logs, exp_sum, exp_log, this, Fin.prod_univ_four]; /-> ⊢ mixed a b c d 0 y * mixed a b c d 1 y * mixed a b c d 1 y * mixed a b c d 2 y = … -/ ring

lemma mixed_eq (κ a b c d : ℝ) : letI f := mixed (κ * a) (κ * b) (κ * c) (κ * d)
    f 1 1 = κ * (a + b + c + d) ∧ f 0 1 * f 2 1 = κ ^ 2 * MINUS * twin (a + b) (c + d) ∧ f 1 0 * f 1 2 = κ ^ 2 * MINUS * twin (a + c) (b + d) ∧
    f 0 0 * f 2 2 = κ ^ 2 * MINUS * PLUS * twins a b c d ∧ f 0 2 * f 2 0 = κ ^ 2 * MINUS * PLUS * twins b a d c := by
  obtain ⟨_, _⟩ := minus_pos
  --> left✝ : 0 < MINUS;  right✝ : 0 < PLUS
  and_intros <;> norm_num [mixed, boost, twin, twins, exp_neg] <;> field_simp <;> (try simp only [MINUS, PLUS, exp_neg]) <;> field

lemma Is.short.dir (ok : Ok) (h : Is.short k x l a b u v e) (hx : Dir k (widen x l) (exp α)) (a0 : 0 < a) :
    Dir k (widen u v) (exp (α + logs (2 ^ 60 * a) (2 ^ 60 * 0) (2 ^ 60 * 0) (2 ^ 60 * b) 1 + log (2 ^ e / (MINUS * 2 ^ 498)))) ∧ e < 128 := by
  obtain @⟨_, j, _, _, _, _, _, _, _, h0, rfl, rfl, h1, h2, rfl⟩ := h
  --> j : ℕ;  h0 : power ((a + b) / 18014398509481984 % 1024 + 16384) r✝ j
  --> h1 : square k x l (a * r✝ + b * r✝) y✝ m✝ u✝ v✝;  h2 : absorb k y✝ m✝ (a * r✝) (b * r✝) u✝ v✝ u v j1✝
  --> ⊢ Dir k (widen u v) (rexp (… + log (2 ^ (j1✝ + 4 * j) / (MINUS * 2 ^ 498)))) ∧ j1✝ + 4 * j < 128
  obtain ⟨rfl, _⟩ := h0.spec
  --> right✝ : j < 16;  h0 : power ((a + b) / 18014398509481984 % 1024 + 16384) (2 ^ j) j
  --> h1 : square k x l (a * 2 ^ j + b * 2 ^ j) y✝ m✝ u✝ v✝
  --> h2 : absorb k y✝ m✝ (a * 2 ^ j) (b * 2 ^ j) u✝ v✝ u v j1✝
  obtain ⟨y1, q⟩ := h1.dir ok
  --> y1 : Dir k (widen y✝ m✝) (widen x l * ↑(a * 2 ^ j + b * 2 ^ j) ^ 2 / 2 ^ 130)
  --> q : Dir k (widen u✝ v✝) (↑(a * 2 ^ j + b * 2 ^ j) ^ 2 / MINUS / 2 ^ 32)
  obtain ⟨y2, _⟩ := h2.dir y1 q (twin (a + 0) (0 + b) * (2 ^ j) ^ 2) (by push_cast [twin]; /-> ⊢ ↑a * 2 ^ j * (↑b * 2 ^ j) + 2 ^ 32 * ((↑a * 2 ^ j + ↑b * 2 ^ j) ^ 2 / MINUS / 2 ^ 32) = ((↑a + 0) * (0 + ↑b) + (↑a + 0 + (0 + ↑b)) ^ 2 / MINUS) * (2 ^ j) ^ 2 -/ ring)
  --> y2 : Dir k (widen u v) (widen x l * ↑(a * 2 ^ j + b * 2 ^ j) ^ 2 / 2 ^ 130 * (twin (↑a + 0) (0 + ↑b) * (2 ^ j) ^ 2) * 2 ^ j1✝ / 2 ^ 128)
  --> right✝ : j1✝ < 16
  obtain ⟨e1, e2, -⟩ := mixed_eq (2 ^ 60) a 0 0 b
  --> e1 : mixed (2 ^ 60 * ↑a) (2 ^ 60 * 0) (2 ^ 60 * 0) (2 ^ 60 * ↑b) 1 1 = 2 ^ 60 * (↑a + 0 + 0 + ↑b)
  --> e2 : mixed (2 ^ 60 * ↑a) (2 ^ 60 * 0) (2 ^ 60 * 0) (2 ^ 60 * ↑b) 0 1 * mixed (2 ^ 60 * ↑a) (2 ^ 60 * 0) (2 ^ 60 * 0) (2 ^ 60 * ↑b) 2 1 = (2 ^ 60) ^ 2 * MINUS * twin (↑a + 0) (0 + ↑b)
  have := minus_pos.1
  --> this : 0 < MINUS
  rw [add_assoc, exp_add]
  --> ⊢ Dir k (widen u v) (rexp α * rexp (… + …)) ∧ j1✝ + 4 * j < 128
  refine ⟨(y2.congr ?_).trans (hx.mul .refl), by omega⟩
  --> ⊢ widen x l * ↑(a * 2 ^ j + b * 2 ^ j) ^ 2 / 2 ^ 130 * (twin (↑a + 0) (0 + ↑b) * (2 ^ j) ^ 2) * 2 ^ j1✝ / 2 ^ 128 = widen x l * …
  rw [exp_add, exp_log, exp_logs, e1, e2]
  --> ⊢ … = widen x l * ((2 ^ 60) ^ 2 * MINUS * twin (↑a + 0) (0 + ↑b) * (2 ^ 60 * (↑a + 0 + 0 + ↑b)) ^ 2 * …)
  · push_cast; /-> ⊢ widen x l * (↑a * 2 ^ j + ↑b * 2 ^ j) ^ 2 / 2 ^ 130 * … * 2 ^ j1✝ / 2 ^ 128 = … -/ field
  --> ⊢ 0 < 2 ^ 60 * ↑a
  all_goals positivity

lemma Is.long.dir (ok : Ok) (h : Is.long k x l y m a b c d u v z o e) (hx : Dir k (widen x l * (widen y m * widen y m)) (exp α)) (a0 : 0 < a) :
    Dir k (widen u v * (widen z o * widen z o)) (exp (α + ∑ y : Fin 4, logs (2 ^ 58 * a) (2 ^ 58 * b) (2 ^ 58 * c) (2 ^ 58 * d) ((y + 1) / 2) +
      log (2 ^ e / (MINUS ^ 6 * PLUS ^ 2 * 2 ^ 1956)))) := by
  obtain @⟨_, j, _, _, _, _, _, _, _, _, _, _, _, _, _, _, _, _, _, _, _, _, h0, rfl, rfl, rfl, rfl, h1, h2, h3, h4, h5, h6, h7, rfl⟩ := h
  --> j : ℕ;  h0 : power ((a + d + (b + c)) / 18014398509481984 % 1024 + 16384) r✝ j
  --> h5 : multiply k u1✝ v1✝ 325819421165700777 (1759107614 + k) u2✝ v2✝
  --> h7 : absorb k x1✝ l1✝ (b * r✝) (c * r✝) u2✝ v2✝ u v j4✝
  --> h6 : absorb k x l (a * r✝) (d * r✝) u2✝ v2✝ x1✝ l1✝ j3✝
  --> h1 : square k y m (a * r✝ + b * r✝ + (c * r✝ + d * r✝)) y1✝ m1✝ u✝ v✝
  --> h2 : absorb k y1✝ m1✝ (a * r✝ + b * r✝) (c * r✝ + d * r✝) u✝ v✝ y2✝ m2✝ j1✝
  --> h3 : absorb k y2✝ m2✝ (a * r✝ + c * r✝) (b * r✝ + d * r✝) u✝ v✝ z o j2✝
  --> h4 : product (a * r✝ + d * r✝) (b * r✝ + c * r✝) u✝ (v✝ % 4294967296 + k) u1✝ v1✝
  --> ⊢ Dir k … (rexp (… + log (2 ^ (j4✝ + (j3✝ + 2 * (j2✝ + (j1✝ + 8 * j)))) / (MINUS ^ 6 * PLUS ^ 2 * 2 ^ 1956))))
  obtain ⟨rfl, -⟩ := h0.spec
  --> h0 : power ((a + d + (b + c)) / 18014398509481984 % 1024 + 16384) (2 ^ j) j
  --> h7 : absorb k x1✝ l1✝ (b * 2 ^ j) (c * 2 ^ j) u2✝ v2✝ u v j4✝
  --> h6 : absorb k x l (a * 2 ^ j) (d * 2 ^ j) u2✝ v2✝ x1✝ l1✝ j3✝
  --> h1 : square k y m (a * 2 ^ j + b * 2 ^ j + (c * 2 ^ j + d * 2 ^ j)) y1✝ m1✝ u✝ v✝
  --> h2 : absorb k y1✝ m1✝ (a * 2 ^ j + b * 2 ^ j) (c * 2 ^ j + d * 2 ^ j) u✝ v✝ y2✝ m2✝ j1✝
  --> h3 : absorb k y2✝ m2✝ (a * 2 ^ j + c * 2 ^ j) (b * 2 ^ j + d * 2 ^ j) u✝ v✝ z o j2✝
  --> h4 : product (a * 2 ^ j + d * 2 ^ j) (b * 2 ^ j + c * 2 ^ j) u✝ (v✝ % 4294967296 + k) u1✝ v1✝
  obtain ⟨y1, q⟩ := h1.dir ok
  --> y1 : Dir k (widen y1✝ m1✝) (widen y m * ↑(a * 2 ^ j + b * 2 ^ j + (c * 2 ^ j + d * 2 ^ j)) ^ 2 / 2 ^ 130)
  --> q : Dir k (widen u✝ v✝) (↑(a * 2 ^ j + b * 2 ^ j + (c * 2 ^ j + d * 2 ^ j)) ^ 2 / MINUS / 2 ^ 32)
  obtain ⟨_, _⟩ := minus_pos
  --> left✝ : 0 < MINUS;  right✝ : 0 < PLUS
  obtain ⟨y2, -⟩ := h2.dir y1 q (twin (a + b) (c + d) * (2 ^ j) ^ 2) (by push_cast [twin]; /-> ⊢ (↑a * 2 ^ j + ↑b * 2 ^ j) * (↑c * 2 ^ j + ↑d * 2 ^ j) + 2 ^ 32 * ((↑a * 2 ^ j + ↑b * 2 ^ j + (↑c * 2 ^ j + ↑d * 2 ^ j)) ^ 2 / MINUS / 2 ^ 32) = ((↑a + ↑b) * (↑c + ↑d) + (↑a + ↑b + (↑c + ↑d)) ^ 2 / MINUS) * (2 ^ j) ^ 2 -/ ring)
  --> y2 : Dir k (widen y2✝ m2✝) (widen y m * ↑(a * 2 ^ j + b * 2 ^ j + (c * 2 ^ j + d * 2 ^ j)) ^ 2 / 2 ^ 130 * (twin (↑a + ↑b) (↑c + ↑d) * (2 ^ j) ^ 2) * 2 ^ j1✝ / 2 ^ 128)
  obtain ⟨y3, -⟩ := h3.dir y2 q (twin (a + c) (b + d) * (2 ^ j) ^ 2) (by push_cast [twin]; /-> ⊢ (↑a * 2 ^ j + ↑c * 2 ^ j) * (↑b * 2 ^ j + ↑d * 2 ^ j) + 2 ^ 32 * ((↑a * 2 ^ j + ↑b * 2 ^ j + (↑c * 2 ^ j + ↑d * 2 ^ j)) ^ 2 / MINUS / 2 ^ 32) = ((↑a + ↑c) * (↑b + ↑d) + (↑a + ↑c + (↑b + ↑d)) ^ 2 / MINUS) * (2 ^ j) ^ 2 -/ ring)
  --> y3 : Dir k (widen z o) (widen y m * ↑(a * 2 ^ j + b * 2 ^ j + (c * 2 ^ j + d * 2 ^ j)) ^ 2 / 2 ^ 130 * (twin (↑a + ↑b) (↑c + ↑d) * (2 ^ j) ^ 2) * 2 ^ j1✝ / 2 ^ 128 * (twin (↑a + ↑c) (↑b + ↑d) * (2 ^ j) ^ 2) * 2 ^ j2✝ / 2 ^ 128)
  have r := h5.dir (Y := 2 ^ 96 / PLUS) (h4.dir q rfl) (by
    --> ⊢ Dir k (widen 325819421165700777 (1759107614 + k)) (2 ^ 96 / PLUS)
    obtain ⟨-, -, c, d⟩ := ok.constants
    --> h0 : power ((a + d✝ + (b + c✝)) / 18014398509481984 % 1024 + 16384) (2 ^ j) j
    --> h7 : absorb k x1✝ l1✝ (b * 2 ^ j) (c✝ * 2 ^ j) u2✝ v2✝ u v j4✝
    --> h6 : absorb k x l (a * 2 ^ j) (d✝ * 2 ^ j) u2✝ v2✝ x1✝ l1✝ j3✝
    --> h1 : square k y m (a * 2 ^ j + b * 2 ^ j + (c✝ * 2 ^ j + d✝ * 2 ^ j)) y1✝ m1✝ u✝ v✝
    --> h2 : absorb k y1✝ m1✝ (a * 2 ^ j + b * 2 ^ j) (c✝ * 2 ^ j + d✝ * 2 ^ j) u✝ v✝ y2✝ m2✝ j1✝
    --> h3 : absorb k y2✝ m2✝ (a * 2 ^ j + c✝ * 2 ^ j) (b * 2 ^ j + d✝ * 2 ^ j) u✝ v✝ z o j2✝
    --> h4 : product (a * 2 ^ j + d✝ * 2 ^ j) (b * 2 ^ j + c✝ * 2 ^ j) u✝ (v✝ % 4294967296 + k) u1✝ v1✝
    --> y1 : Dir k (widen y1✝ m1✝) (widen y m * ↑(a * 2 ^ j + b * 2 ^ j + (c✝ * 2 ^ j + d✝ * 2 ^ j)) ^ 2 / 2 ^ 130)
    --> q : Dir k (widen u✝ v✝) (↑(a * 2 ^ j + b * 2 ^ j + (c✝ * 2 ^ j + d✝ * 2 ^ j)) ^ 2 / MINUS / 2 ^ 32)
    --> y2 : Dir k (widen y2✝ m2✝) (widen y m * ↑(a * 2 ^ j + b * 2 ^ j + (c✝ * 2 ^ j + d✝ * 2 ^ j)) ^ 2 / 2 ^ 130 * (twin (↑a + ↑b) (↑c✝ + ↑d✝) * (2 ^ j) ^ 2) * 2 ^ j1✝ / 2 ^ 128)
    --> y3 : Dir k (widen z o) (widen y m * ↑(a * 2 ^ j + b * 2 ^ j + (c✝ * 2 ^ j + d✝ * 2 ^ j)) ^ 2 / 2 ^ 130 * (twin (↑a + ↑b) (↑c✝ + ↑d✝) * (2 ^ j) ^ 2) * 2 ^ j1✝ / 2 ^ 128 * (twin (↑a + ↑c✝) (↑b + ↑d✝) * (2 ^ j) ^ 2) * 2 ^ j2✝ / 2 ^ 128)
    --> c : 1399383758308335035895896606 ≤ 79228162514264337593543950336 / PLUS
    --> d : 79228162514264337593543950336 / PLUS ≤ 1399383758308335035895896607
    refine ⟨by unfold widen; positivity, by positivity, ?_, ?_⟩ <;> rintro rfl <;> norm_num [widen, c, d])
  --> r : Dir k (widen u2✝ v2✝) ((↑(a * 2 ^ j + d * 2 ^ j) * ↑(b * 2 ^ j + c * 2 ^ j) + 2 ^ 32 * (↑(a * 2 ^ j + b * 2 ^ j + (c * 2 ^ j + d * 2 ^ j)) ^ 2 / MINUS / 2 ^ 32)) / 2 ^ 32 * (2 ^ 96 / PLUS) / 2 ^ 96)
  obtain ⟨x1, -⟩ := h6.dir (.refl (by unfold widen; positivity)) r (twins a b c d * (2 ^ j) ^ 2) (by push_cast [twin, twins]; /-> ⊢ ↑a * 2 ^ j * (↑d * 2 ^ j) + 2 ^ 32 * (((↑a * 2 ^ j + ↑d * 2 ^ j) * (↑b * 2 ^ j + ↑c * 2 ^ j) + 2 ^ 32 * ((↑a * 2 ^ j + ↑b * 2 ^ j + (↑c * 2 ^ j + ↑d * 2 ^ j)) ^ 2 / MINUS / 2 ^ 32)) / 2 ^ 32 * (2 ^ 96 / PLUS) / 2 ^ 96) = (↑a * ↑d + ((↑a + ↑d) * (↑b + ↑c) + (↑a + ↑d + (↑b + ↑c)) ^ 2 / MINUS) / PLUS) * (2 ^ j) ^ 2 -/ ring)
  --> x1 : Dir k (widen x1✝ l1✝) (widen x l * (twins ↑a ↑b ↑c ↑d * (2 ^ j) ^ 2) * 2 ^ j3✝ / 2 ^ 128)
  obtain ⟨x2, -⟩ := h7.dir x1 r (twins b a d c * (2 ^ j) ^ 2) (by push_cast [twin, twins]; /-> ⊢ ↑b * 2 ^ j * (↑c * 2 ^ j) + 2 ^ 32 * (((↑a * 2 ^ j + ↑d * 2 ^ j) * (↑b * 2 ^ j + ↑c * 2 ^ j) + 2 ^ 32 * ((↑a * 2 ^ j + ↑b * 2 ^ j + (↑c * 2 ^ j + ↑d * 2 ^ j)) ^ 2 / MINUS / 2 ^ 32)) / 2 ^ 32 * (2 ^ 96 / PLUS) / 2 ^ 96) = (↑b * ↑c + ((↑b + ↑c) * (↑a + ↑d) + (↑b + ↑c + (↑a + ↑d)) ^ 2 / MINUS) / PLUS) * (2 ^ j) ^ 2 -/ ring)
  --> x2 : Dir k (widen u v) (widen x l * (twins ↑a ↑b ↑c ↑d * (2 ^ j) ^ 2) * 2 ^ j3✝ / 2 ^ 128 * (twins ↑b ↑a ↑d ↑c * (2 ^ j) ^ 2) * 2 ^ j4✝ / 2 ^ 128)
  obtain ⟨e1, e2, e3, e4, e5⟩ := mixed_eq (2 ^ 58) a b c d
  --> e1 : mixed (2 ^ 58 * ↑a) (2 ^ 58 * ↑b) (2 ^ 58 * ↑c) (2 ^ 58 * ↑d) 1 1 = 2 ^ 58 * (↑a + ↑b + ↑c + ↑d)
  --> e2 : mixed (2 ^ 58 * ↑a) (2 ^ 58 * ↑b) (2 ^ 58 * ↑c) (2 ^ 58 * ↑d) 0 1 * mixed (2 ^ 58 * ↑a) (2 ^ 58 * ↑b) (2 ^ 58 * ↑c) (2 ^ 58 * ↑d) 2 1 = (2 ^ 58) ^ 2 * MINUS * twin (↑a + ↑b) (↑c + ↑d)
  --> e3 : mixed (2 ^ 58 * ↑a) (2 ^ 58 * ↑b) (2 ^ 58 * ↑c) (2 ^ 58 * ↑d) 1 0 * mixed (2 ^ 58 * ↑a) (2 ^ 58 * ↑b) (2 ^ 58 * ↑c) (2 ^ 58 * ↑d) 1 2 = (2 ^ 58) ^ 2 * MINUS * twin (↑a + ↑c) (↑b + ↑d)
  --> e4 : mixed (2 ^ 58 * ↑a) (2 ^ 58 * ↑b) (2 ^ 58 * ↑c) (2 ^ 58 * ↑d) 0 0 * mixed (2 ^ 58 * ↑a) (2 ^ 58 * ↑b) (2 ^ 58 * ↑c) (2 ^ 58 * ↑d) 2 2 = (2 ^ 58) ^ 2 * MINUS * PLUS * twins ↑a ↑b ↑c ↑d
  --> e5 : mixed (2 ^ 58 * ↑a) (2 ^ 58 * ↑b) (2 ^ 58 * ↑c) (2 ^ 58 * ↑d) 0 2 * mixed (2 ^ 58 * ↑a) (2 ^ 58 * ↑b) (2 ^ 58 * ↑c) (2 ^ 58 * ↑d) 2 0 = (2 ^ 58) ^ 2 * MINUS * PLUS * twins ↑b ↑a ↑d ↑c
  have e (f : ℕ → ℕ → ℝ) : ∏ y : Fin 4, f 0 ((y + 1) / 2) * f 2 ((y + 1) / 2) * f 1 ((y + 1) / 2) ^ 2 =
      f 1 1 ^ 4 * (f 0 1 * f 2 1) ^ 2 * (f 1 0 * f 1 2) ^ 2 * (f 0 0 * f 2 2) * (f 0 2 * f 2 0) := by simp [Fin.prod_univ_four]; /-> ⊢ f 0 0 * f 2 0 * f 1 0 ^ 2 * (f 0 1 * f 2 1 * f 1 1 ^ 2) * (f 0 1 * f 2 1 * f 1 1 ^ 2) * (f 0 2 * f 2 2 * f 1 2 ^ 2) = … -/ ring
  rw [add_assoc, exp_add]
  --> ⊢ Dir k … (rexp α * rexp (… + …))
  refine ((x2.mul (y3.mul y3)).congr ?_).trans (hx.mul .refl)
  simp (disch := positivity) only [exp_add, exp_log, exp_sum, exp_logs]
  rw [e, e1, e2, e3, e4, e5]
  simp only [← add_mul, ← add_assoc]; push_cast; generalize (a + b + c + d : ℝ) = S; /-> S : ℝ  ⊢ (long) -/ field

end Copolymer
end
end

section -- C.Dots


/-! The inner products of the points of `μ`, by Winograd's trick. -/

noncomputable section
namespace Copolymer
open Finset Matrix Numerics

def upto (v w n : ℕ) : ℕ := ∑ h ∈ range (2 * n), vector v h * vector w h
def bonus (v n : ℕ) : ℕ := ∑ h ∈ range n, vector v (2 * h) * vector v (2 * h + 1)
def genuine (v w n : ℕ) : ℝ := ∑ h ∈ range (2 * n), (vector v h - 8388608 : ℝ) * (vector w h - 8388608)
def computed (v w : ℕ) : ℕ := rest v w (min (extra (v / 2)) (extra (w / 2))) + upto v w HEAD - (debt v + debt w)
def address (i r : ℕ) : ℕ := 17407 + (4 * HEAD + 8) * (2 * i + r + 1)

/-- The values of `f` on the four pairs of sides. -/
def Four (i j k : ℕ) (f : ℕ → ℕ → ℕ) (a b c d : ℕ) : Prop :=
  a = f (i * 4 + (2 * 0 + k)) (j * 4 + (2 * 0 + k)) ∧ b = f (i * 4 + (2 * 0 + k)) (j * 4 + (2 * 1 + k)) ∧
  c = f (i * 4 + (2 * 1 + k)) (j * 4 + (2 * 0 + k)) ∧ d = f (i * 4 + (2 * 1 + k)) (j * 4 + (2 * 1 + k))

variable {i j k n r x y v w a b c d a' b' c' d' : ℕ} {f g : ℕ → ℕ → ℕ}

lemma Four.congr (hi : i < POINTS ∧ j < POINTS ∧ k < 2) (h : Four i j k f a b c d)
    (e : ∀ v w, v < POINTS * 4 → w < POINTS * 4 → f v w = g v w) : Four i j k g a b c d := by
  simpa (disch := omega) only [Four, e] using h

lemma Is.fetch.spec (h : Is.fetch (address i r) n k x y) (b : r < 2 ∧ k < 2 ∧ n ≤ HEAD + 1 := by omega) :
    x = field (i * 4 + (2 * 0 + k)) n r ∧ y = field (i * 4 + (2 * 1 + k)) n r := by
  obtain ⟨hx, hy⟩ := h
  --> hx : x = packed (address i r - (4 * n + k));  hy : y = packed (address i r - (4 * n + k + 2))
  simp only [hx, hy, packed, address, HEAD] at b ⊢
  --> b : r < 2 ∧ k < 2 ∧ n ≤ 13 + 1  ⊢ (long)
  constructor <;> refine (if_neg ?_).trans (congr (congrArg₂ field ?_ ?_) ?_) <;> omega

lemma upto_succ : upto v w (n + 1) = upto v w n + (vector v (2 * n) * vector w (2 * n) + vector v (2 * n + 1) * vector w (2 * n + 1)) := by
  simp only [upto, mul_add, sum_range_succ, add_assoc]

lemma sum_stencil (s t : ℕ → ℝ) (z : s 55 = 0 ∧ s 56 = 0) :
    ∑ h ∈ range 56, s h * stencil t h = ∑ h ∈ range 56, (s h + s (h + 1)) * (t h + t (h + 1)) + s 0 * t 0 := by
  rw [← sub_eq_iff_eq_add', ← sum_sub_distrib, sum_range_induction _ (fun n => if n = 0 then 0 else s 0 * t 0 - s n * (t (n - 1) + t n)) rfl]
  --> ⊢ (if 56 = 0 then 0 else s 0 * t 0 - s 56 * (t (56 - 1) + t 56)) = s 0 * t 0
  · simp [z]
  --> ⊢ ∀ k < 56, (if k + 1 = 0 then 0 else s 0 * t 0 - s (k + 1) * (t (k + 1 - 1) + t (k + 1))) = (if k = 0 then 0 else s 0 * t 0 - s k * (t (k - 1) + t k)) + (s k * stencil t k - (s k + s (k + 1)) * (t k + t (k + 1)))
  · intro h lt
    --> h : ℕ;  lt : h < 56
    --> ⊢ (if h + 1 = 0 then 0 else s 0 * t 0 - s (h + 1) * (t (h + 1 - 1) + t (h + 1))) = (if h = 0 then 0 else s 0 * t 0 - s h * (t (h - 1) + t h)) + (s h * stencil t h - (s h + s (h + 1)) * (t h + t (h + 1)))
    rcases (by omega : h = 0 ∨ h ≠ 0 ∧ h < 55 ∨ h = 55) with c | c | c <;> simp [stencil, c, z] <;> ring

variable (ok : Ok)
include ok

lemma Ok.couple_spec (hv : v < POINTS * 4) (hn : n < 28) : vector v (2 * n) < 2 ^ 31 ∧ vector v (2 * n + 1) < 2 ^ 31 ∧
    couple v n 0 = vector v (2 * n) + vector v (2 * n + 1) * 4294967296 ∧ couple v n 1 = vector v (2 * n + 1) + vector v (2 * n) * 4294967296 :=
  ⟨ok.narrow v hv _ (by omega), ok.narrow v hv _ (by omega), by simp [couple]⟩

lemma Ok.rest_spec (hv : v < POINTS * 4) (hw : w < POINTS * 4) (pos : 0 < computed v w) : computed v w = genuine v w 28 := by
  have e (n) (hn : HEAD + n ≤ 28) : (rest v w n + upto v w HEAD : ℕ) - (debt v + debt w : ℕ) = genuine v w (HEAD + n) := by
    induction n with
    | zero =>   
      --> hn : HEAD + 0 ≤ 28  ⊢ ↑(rest v w 0 + upto v w HEAD) - ↑(debt v + debt w) = genuine v w (HEAD + 0)
      simp only [rest_eq, debt, upto, genuine, HEAD, sum_range_zero, Nat.reduceSub]; push_cast
      --> ⊢ 540431955284459520 + ∑ x ∈ range 26, ↑(vector v x) * ↑(vector w x) - (8388608 * ∑ x ∈ range 26, ↑(vector v x) + 269301183967920128 + (8388608 * ∑ x ∈ range 26, ↑(vector w x) + 269301183967920128)) = ∑ h ∈ range 26, (↑(vector v h) - 8388608) * (↑(vector w h) - 8388608)
      simp only [sub_mul, mul_sub, sum_sub_distrib, sum_const, card_range, ← mul_sum, ← sum_mul]; /-> ⊢ … = ∑ x ∈ range 26, ↑(vector v x) * ↑(vector w x) - 8388608 * ∑ i ∈ range 26, ↑(vector w i) - ((∑ i ∈ range 26, ↑(vector v i)) * 8388608 - 26 • (8388608 * 8388608)) -/ ring
    | succ n ih =>
      --> ih : HEAD + n ≤ 28 → ↑(rest v w n + upto v w HEAD) - ↑(debt v + debt w) = genuine v w (HEAD + n)
      --> hn : HEAD + (n + 1) ≤ 28
      --> ⊢ ↑(rest v w (n + 1) + upto v w HEAD) - ↑(debt v + debt w) = genuine v w (HEAD + (n + 1))
      have s {v p} (hv : v < POINTS * 4) (hp : p / (28 - HEAD) = v ∧ p % (28 - HEAD) = n) :
          spare p % 4294967296 = vector v (2 * (HEAD + n)) ∧ spare p / 4294967296 = vector v (2 * (HEAD + n) + 1) := by
        have := ok.couple_spec (n := HEAD + n) hv hn
        --> this : vector v (2 * (HEAD + n)) < 2 ^ 31 ∧ vector v (2 * (HEAD + n) + 1) < 2 ^ 31 ∧ couple v (HEAD + n) 0 = vector v (2 * (HEAD + n)) + vector v (2 * (HEAD + n) + 1) * 4294967296 ∧ couple v (HEAD + n) 1 = vector v (2 * (HEAD + n) + 1) + vector v (2 * (HEAD + n)) * 4294967296
        have : spare p = couple v (HEAD + n) 0 := by rw [← hp.1, ← hp.2, spare]; /-> ⊢ couple (p / 15) (13 + p % 15) 0 = couple (p / (28 - HEAD)) (HEAD + p % (28 - HEAD)) 0 -/ simp only [HEAD]
        omega
      rw [genuine, ← add_assoc HEAD, mul_add_one, sum_range_succ, sum_range_succ, ← genuine, ← ih (by omega)]; simp only [rest_eq, sum_range_succ]
      rw [(s hv _).1, (s hv _).2, (s hw _).1, (s hw _).2, show _ - n = 28 - HEAD - (n + 1) + 1 from _]
      rotate_left; /-> ⊢ 15 - n = 28 - HEAD - (n + 1) + 1 -/ iterate 5 (unfold HEAD at *; omega)
      have k {x y : ℕ} (a : x < 2 ^ 31) (b : y < 2 ^ 31) : 2 ^ 23 * (x + y) ≤ x * y + 2 ^ 54 + 2 ^ 46 := by
        rcases le_total x (2 ^ 23) with c | c <;> nlinarith only [a, b, c, (x * y).zero_le]
      have a := ok.couple_spec (n := HEAD + n) hv hn; have b := ok.couple_spec (n := HEAD + n) hw hn
      --> a : vector v (2 * (HEAD + n)) < 2 ^ 31 ∧ vector v (2 * (HEAD + n) + 1) < 2 ^ 31 ∧ couple v (HEAD + n) 0 = vector v (2 * (HEAD + n)) + vector v (2 * (HEAD + n) + 1) * 4294967296 ∧ couple v (HEAD + n) 1 = vector v (2 * (HEAD + n) + 1) + vector v (2 * (HEAD + n)) * 4294967296
      --> b : vector w (2 * (HEAD + n)) < 2 ^ 31 ∧ vector w (2 * (HEAD + n) + 1) < 2 ^ 31 ∧ couple w (HEAD + n) 0 = vector w (2 * (HEAD + n)) + vector w (2 * (HEAD + n) + 1) * 4294967296 ∧ couple w (HEAD + n) 1 = vector w (2 * (HEAD + n) + 1) + vector w (2 * (HEAD + n)) * 4294967296
      --> ⊢ (long)
      simp only [Nat.cast_add]
      rw [Nat.cast_sub (by linarith only [k a.1 b.1, k a.2.1 b.2.1])]; push_cast [HEAD]; ring
  have a := ok.ends (v / 2) (by omega); have b := ok.ends (w / 2) (by omega)
  --> a : ∀ h < 57, extra (v / 2) ≤ 15 ∧ (h < min 55 (2 * (13 + extra (v / 2))) ∨ coordinate (v / 2) h = 4194304) ∧ 4194304 ≤ coordinate (v / 2) 0
  --> b : ∀ h < 57, extra (w / 2) ≤ 15 ∧ (h < min 55 (2 * (13 + extra (w / 2))) ∨ coordinate (w / 2) h = 4194304) ∧ 4194304 ≤ coordinate (w / 2) 0
  have l : HEAD + min (extra (v / 2)) (extra (w / 2)) ≤ 28 := by have := a 0; unfold HEAD; /-> this : 0 < 57 → extra (v / 2) ≤ 15 ∧ (0 < min 55 (2 * (13 + extra (v / 2))) ∨ coordinate (v / 2) 0 = 4194304) ∧ 4194304 ≤ coordinate (v / 2) 0  ⊢ 13 + min (extra (v / 2)) (extra (w / 2)) ≤ 28 -/ omega
  rw [computed, Nat.cast_sub (Nat.lt_of_sub_pos pos).le]
  --> ⊢ ↑(rest v w (min (extra (v / 2)) (extra (w / 2))) + upto v w HEAD) - ↑(debt v + debt w) = genuine v w 28
  refine (e _ l).trans (sum_subset (range_mono (by omega)) fun h c d => ?_)
  --> h : ℕ;  c : h ∈ range (2 * 28);  d : h ∉ range (2 * (HEAD + min (extra (v / 2)) (extra (w / 2))))
  --> ⊢ (↑(vector v h) - 8388608) * (↑(vector w h) - 8388608) = 0
  simp only [mem_range, HEAD] at c d
  --> c : h < 2 * 28;  d : ¬h < 2 * (13 + min (extra (v / 2)) (extra (w / 2)))
  obtain z | z : (coordinate (v / 2) h = 4194304 ∧ coordinate (v / 2) (h + 1) = 4194304) ∨ coordinate (w / 2) h = 4194304 ∧ coordinate (w / 2) (h + 1) = 4194304 := by
    have := a h; have := a (h + 1); have := b h; have := b (h + 1); omega
  all_goals simp [vector, z]

omit ok in
def running (f : ℕ → ℕ → ℕ) (n v w : ℕ) : ℕ := f v w + upto v w n + (bonus v n + bonus w n)

variable (hi : i < POINTS ∧ j < POINTS ∧ k < 2)
include hi

lemma Is.winograd.step (h : Is.winograd (address i 0) (address j 1) r k a b c d a' b' c' d') (hn : r = n ∧ n ≠ 0 ∧ n ≤ HEAD ∧ n ≤ 28)
    (g : Four i j k (running f (n - 1)) a b c d) : Four i j k (running f n) a' b' c' d' := by
  obtain ⟨rfl, n0, _, hn⟩ := hn
  --> g : Four i j k (running f (r - 1)) a b c d;  n0 : r ≠ 0;  left✝ : r ≤ HEAD;  hn : r ≤ 28
  --> ⊢ Four i j k (running f r) a' b' c' d'
  obtain ⟨n, rfl⟩ := Nat.exists_eq_add_one_of_ne_zero n0
  --> h : winograd (address i 0) (address j 1) (n + 1) k a b c d a' b' c' d'
  --> g : Four i j k (running f (n + 1 - 1)) a b c d;  n0 : n + 1 ≠ 0;  left✝ : n + 1 ≤ HEAD
  --> hn : n + 1 ≤ 28  ⊢ Four i j k (running f (n + 1)) a' b' c' d'
  obtain ⟨x, y, e0, e1, e2, e3⟩ := h
  --> x : fetch (address i 0) (n + 1) k x0✝ x1✝;  y : fetch (address j 1) (n + 1) k y0✝ y1✝
  --> e0 : a' = a + (x0✝ + y0✝) % 4294967296 * ((x0✝ + y0✝) / 4294967296)
  --> e1 : b' = b + (x0✝ + y1✝) % 4294967296 * ((x0✝ + y1✝) / 4294967296)
  --> e2 : c' = c + (x1✝ + y0✝) % 4294967296 * ((x1✝ + y0✝) / 4294967296)
  --> e3 : d' = d + (x1✝ + y1✝) % 4294967296 * ((x1✝ + y1✝) / 4294967296)
  refine .congr hi (f := fun v w => let z := field v (n + 1) 0 + field w (n + 1) 1; running f n v w + z % 4294967296 * (z / 4294967296))
    (by simpa [Four, e0, e1, e2, e3, x.spec, y.spec] using g) fun v w hv hw => ?_
  --> v w : ℕ;  hv : v < POINTS * 4;  hw : w < POINTS * 4
  --> ⊢ (let z := field v (n + 1) 0 + field w (n + 1) 1; running f n v w + z % 4294967296 * (z / 4294967296)) = running f (n + 1) v w
  have := ok.couple_spec (n := n) hv hn; have := ok.couple_spec (n := n) hw hn
  --> this✝ : vector v (2 * n) < 2 ^ 31 ∧ vector v (2 * n + 1) < 2 ^ 31 ∧ couple v n 0 = vector v (2 * n) + vector v (2 * n + 1) * 4294967296 ∧ couple v n 1 = vector v (2 * n + 1) + vector v (2 * n) * 4294967296
  --> this : vector w (2 * n) < 2 ^ 31 ∧ vector w (2 * n + 1) < 2 ^ 31 ∧ couple w n 0 = vector w (2 * n) + vector w (2 * n + 1) * 4294967296 ∧ couple w n 1 = vector w (2 * n + 1) + vector w (2 * n) * 4294967296
  have e (v r) : field v (n + 1) r = couple v n r := by unfold HEAD at *; /-> left✝ : n + 1 ≤ 13 -/ rw [field, if_neg, if_neg, Nat.add_sub_cancel] <;> omega
  rw [e, e]; extract_lets z
  --> z : ℕ  ⊢ running f n v w + z % 4294967296 * (z / 4294967296) = running f (n + 1) v w
  rw [show z % 4294967296 = vector v (2 * n) + vector w (2 * n + 1) by omega, show z / 4294967296 = vector v (2 * n + 1) + vector w (2 * n) by omega]
  --> ⊢ running f n v w + (vector v (2 * n) + vector w (2 * n + 1)) * (vector v (2 * n + 1) + vector w (2 * n)) = running f (n + 1) v w
  simp only [running, upto_succ, bonus, sum_range_succ]; ring

lemma Is.dots.spec (h : Is.dots (address i 0) (address j 1) k a b c d a' b' c' d') (t : Is.tails i j k x y v w a b c d)
    (p : Is.fetch (address i 0) 0 0 x y) (q : Is.fetch (address j 1) 0 0 v w) : Four i j k computed a' b' c' d' := by
  let f (v w) := rest v w (min (extra (v / 2)) (extra (w / 2)))
  have start : Four i j k (running f 0) a b c d := by
    obtain ⟨e0, e1, e2, e3⟩ := t
    --> e0 : a = if x = 0 ∨ v = 0 then 540431955284459520 else rest (i * 4 + (2 * 0 + k)) (j * 4 + (2 * 0 + k)) (min x v)
    --> e1 : b = if x = 0 ∨ w = 0 then 540431955284459520 else rest (i * 4 + (2 * 0 + k)) (j * 4 + (2 * 1 + k)) (min x w)
    --> e2 : c = if y = 0 ∨ v = 0 then 540431955284459520 else rest (i * 4 + (2 * 1 + k)) (j * 4 + (2 * 0 + k)) (min y v)
    --> e3 : d = if y = 0 ∨ w = 0 then 540431955284459520 else rest (i * 4 + (2 * 1 + k)) (j * 4 + (2 * 1 + k)) (min y w)
    have e (i a r) : field (i * 4 + (2 * a + 0)) 0 r = extra ((i * 4 + (2 * a + k)) / 2) := by
      rw [field, if_pos rfl, if_pos (by omega)]; /-> ⊢ extra ((i * 4 + (2 * a + 0)) / 2) = extra ((i * 4 + (2 * a + k)) / 2) -/ exact congrArg _ (by omega)
    have z (v w n m) : (if n = 0 ∨ m = 0 then 540431955284459520 else rest v w (min n m)) = rest v w (min n m) :=
      ite_eq_right_iff.2 (by rintro (rfl | rfl) <;> simp only [rest_eq, Nat.zero_min, Nat.min_zero, sum_range_zero, Nat.reduceSub, Nat.reduceMul, zero_add])
    simp only [Four, e0, e1, e2, e3, p.spec, q.spec, e, z]; simp [running, upto, bonus, f]
  have last {a b c d x y v w} (p : Is.fetch (address i 0) (HEAD + 1) k x y) (q : Is.fetch (address j 1) (HEAD + 1) k v w)
      (e : a' = a - (x + v) ∧ b' = b - (x + w) ∧ c' = c - (y + v) ∧ d' = d - (y + w)) (g : Four i j k (running f HEAD) a b c d) :
      Four i j k computed a' b' c' d' := by
    have z (v r) : field v (HEAD + 1) r = bonus v HEAD + debt v := by simp [field, HEAD, bonus]
    unfold Four at g
    --> g : a = running f HEAD (i * 4 + (2 * 0 + k)) (j * 4 + (2 * 0 + k)) ∧ b = running f HEAD (i * 4 + (2 * 0 + k)) (j * 4 + (2 * 1 + k)) ∧ c = running f HEAD (i * 4 + (2 * 1 + k)) (j * 4 + (2 * 0 + k)) ∧ d = running f HEAD (i * 4 + (2 * 1 + k)) (j * 4 + (2 * 1 + k))
    simp only [Four, e, g, p.spec, q.spec, z, running, f, computed]; clear * -; omega
  cases h
  --> x✝¹⁸ : winograd (address i 0) (address j 1) 1 k a b c d a1_0✝ a1_1✝ a1_2✝ a1_3✝
  --> x✝¹⁷ : winograd (address i 0) (address j 1) 2 k a1_0✝ a1_1✝ a1_2✝ a1_3✝ a2_0✝ a2_1✝ a2_2✝ a2_3✝
  --> x✝¹⁶ : winograd (address i 0) (address j 1) 3 k a2_0✝ a2_1✝ a2_2✝ a2_3✝ a3_0✝ a3_1✝ a3_2✝ a3_3✝
  --> x✝¹⁵ : winograd (address i 0) (address j 1) 4 k a3_0✝ a3_1✝ a3_2✝ a3_3✝ a4_0✝ a4_1✝ a4_2✝ a4_3✝
  --> x✝¹⁴ : winograd (address i 0) (address j 1) 5 k a4_0✝ a4_1✝ a4_2✝ a4_3✝ a5_0✝ a5_1✝ a5_2✝ a5_3✝
  --> x✝¹³ : winograd (address i 0) (address j 1) 6 k a5_0✝ a5_1✝ a5_2✝ a5_3✝ a6_0✝ a6_1✝ a6_2✝ a6_3✝
  --> x✝¹² : winograd (address i 0) (address j 1) 7 k a6_0✝ a6_1✝ a6_2✝ a6_3✝ a7_0✝ a7_1✝ a7_2✝ a7_3✝
  --> x✝¹¹ : winograd (address i 0) (address j 1) 8 k a7_0✝ a7_1✝ a7_2✝ a7_3✝ a8_0✝ a8_1✝ a8_2✝ a8_3✝
  --> x✝¹⁰ : winograd (address i 0) (address j 1) 9 k a8_0✝ a8_1✝ a8_2✝ a8_3✝ a9_0✝ a9_1✝ a9_2✝ a9_3✝
  --> x✝⁹ : winograd (address i 0) (address j 1) 10 k a9_0✝ a9_1✝ a9_2✝ a9_3✝ a10_0✝ a10_1✝ a10_2✝ a10_3✝
  --> x✝⁸ : winograd (address i 0) (address j 1) 11 k a10_0✝ a10_1✝ a10_2✝ a10_3✝ a11_0✝ a11_1✝ a11_2✝ a11_3✝
  --> x✝⁷ : winograd (address i 0) (address j 1) 12 k a11_0✝ a11_1✝ a11_2✝ a11_3✝ a12_0✝ a12_1✝ a12_2✝ a12_3✝
  --> x✝⁶ : winograd (address i 0) (address j 1) 13 k a12_0✝ a12_1✝ a12_2✝ a12_3✝ a13_0✝ a13_1✝ a13_2✝ a13_3✝
  --> x✝⁵ : fetch (address i 0) 14 k x0✝ x1✝;  x✝⁴ : fetch (address j 1) 14 k y0✝ y1✝
  --> x✝³ : a' = a13_0✝ - (x0✝ + y0✝);  x✝² : b' = a13_1✝ - (x0✝ + y1✝);  x✝¹ : c' = a13_2✝ - (x1✝ + y0✝)
  --> x✝ : d' = a13_3✝ - (x1✝ + y1✝)
  rename_i p q e0 e1 e2 e3
  --> p : fetch (address i 0) 14 k x0✝ x1✝;  q : fetch (address j 1) 14 k y0✝ y1✝
  --> e0 : a' = a13_0✝ - (x0✝ + y0✝);  e1 : b' = a13_1✝ - (x0✝ + y1✝);  e2 : c' = a13_2✝ - (x1✝ + y0✝)
  --> e3 : d' = a13_3✝ - (x1✝ + y1✝)
  refine last p q ⟨e0, e1, e2, e3⟩ ?_
  --> ⊢ Four i j k (running f HEAD) a13_0✝ a13_1✝ a13_2✝ a13_3✝
  repeat refine Is.winograd.step ok hi (by assumption) (by decide) ?_
  --> ⊢ Four i j k (running f (HEAD - 1 - 1 - 1 - 1 - 1 - 1 - 1 - 1 - 1 - 1 - 1 - 1 - 1)) a b c d
  exact start

omit hi

lemma Ok.half_atom (hi : i < POINTS) (a : Fin 2) : half a (lowered (NODES + i)) = fun h => 2 ^ 30 * (coordinate (i * 2 + a) h.1 - 4194304 : ℝ) := by
  ext h; simp [lowered, sunk, ATOMS, hi, vec₂, ok.points i hi a a.2 h h.2]; /-> h : Fin 56  ⊢ ↑(coordinate (i * 2 + ↑a) ↑h) * 1073741824 - 1048576 * 2 ^ 32 = … -/ ring

lemma Ok.first (hi : i < POINTS) (a : Fin 2) (r) : lowered (NODES + i) (a, 0) = 2 ^ 30 * (field (i * 4 + (2 * a + 1)) 0 r % 4294967296 : ℕ) := by
  have := ok.narrow (i * 4 + (2 * a + 1)) (by omega) 0 (by simp)
  --> this : vector (i * 4 + (2 * ↑a + 1)) 0 < 2147483648
  rw [← half_apply a (lowered _), ok.half_atom hi, field, if_pos rfl, if_neg (by omega), Nat.mod_eq_of_lt (by unfold vector at this; /-> this : (coordinate ((i * 4 + (2 * ↑a + 1)) / 2) 0 + if (i * 4 + (2 * ↑a + 1)) % 2 = 0 then 4194304 else coordinate ((i * 4 + (2 * ↑a + 1)) / 2) (0 + 1)) < 2147483648  ⊢ coordinate ((i * 4 + (2 * ↑a + 1)) / 2) 0 - 4194304 < 4294967296 -/ omega),
    show (i * 4 + (2 * a + 1)) / 2 = i * 2 + a by omega, Nat.cast_sub (ok.ends _ (by omega) 0 (by simp)).2.2]; /-> ⊢ (fun h => 2 ^ 30 * (↑(coordinate (i * 2 + ↑a) ↑h) - 4194304)) 0 = 2 ^ 30 * (↑(coordinate (i * 2 + ↑a) 0) - ↑4194304) -/ rfl

lemma Ok.products (hi : i < POINTS) (hj : j < POINTS) (a b : Fin 2) : letI s := lowered (NODES + i); letI t := lowered (NODES + j)
    letI u (k) := computed (i * 4 + (2 * a + k)) (j * 4 + (2 * b + k))
    letI c := field (i * 4 + (2 * a + 1)) 0 0 % 4294967296 * (field (j * 4 + (2 * b + 1)) 0 1 % 4294967296)
    0 < u 0 → 0 < u 1 → s (a, 0) * t (b, 0) / 4 = 2 ^ 58 * (c : ℕ) ∧ half a s ⬝ᵥ half b t = 2 ^ 60 * u 0 ∧
      half a s ⬝ᵥ Jm *ᵥ half b t = 2 ^ 58 * (u 1 + c : ℕ) := by
  intro p0 p1
  --> p0 : 0 < (fun k => computed (i * 4 + (2 * ↑a + k)) (j * 4 + (2 * ↑b + k))) 0
  --> p1 : 0 < (fun k => computed (i * 4 + (2 * ↑a + k)) (j * 4 + (2 * ↑b + k))) 1
  have c := congrArg₂ (· * ·) (ok.first hi a 0) (ok.first hj b 1)
  --> c : lowered (NODES + i) (a, 0) * lowered (NODES + j) (b, 0) = 2 ^ 30 * ↑(field (i * 4 + (2 * ↑a + 1)) 0 0 % 4294967296) * (2 ^ 30 * ↑(field (j * 4 + (2 * ↑b + 1)) 0 1 % 4294967296))
  have e (i a k h) (hk : k < 2) : (vector (i * 4 + (2 * a + k)) h - 8388608 : ℝ) =
      coordinate (i * 2 + a) h - 4194304 + k * (coordinate (i * 2 + a) (h + 1) - 4194304) := by
    rw [vector, show (i * 4 + (2 * a + k)) / 2 = i * 2 + a by omega, show (i * 4 + (2 * a + k)) % 2 = k by omega]
    --> ⊢ ↑(coordinate (i * 2 + a) h + if k = 0 then 4194304 else coordinate (i * 2 + a) (h + 1)) - 8388608 = …
    interval_cases k <;> simp <;> ring
  have z := ok.ends (i * 2 + a) (by omega)
  --> z : ∀ h < 57, extra (i * 2 + ↑a) ≤ 15 ∧ (h < min 55 (2 * (13 + extra (i * 2 + ↑a))) ∨ coordinate (i * 2 + ↑a) h = 4194304) ∧ 4194304 ≤ coordinate (i * 2 + ↑a) 0
  replace z : coordinate (i * 2 + a) 55 = 4194304 ∧ coordinate (i * 2 + a) 56 = 4194304 := by have := z 55; have := z 56; /-> this✝ : 55 < 57 → extra (i * 2 + ↑a) ≤ 15 ∧ (55 < min 55 (2 * (13 + extra (i * 2 + ↑a))) ∨ coordinate (i * 2 + ↑a) 55 = 4194304) ∧ 4194304 ≤ coordinate (i * 2 + ↑a) 0;  this : 56 < 57 → extra (i * 2 + ↑a) ≤ 15 ∧ (56 < min 55 (2 * (13 + extra (i * 2 + ↑a))) ∨ coordinate (i * 2 + ↑a) 56 = 4194304) ∧ 4194304 ≤ coordinate (i * 2 + ↑a) 0 -/ omega
  generalize field (i * 4 + (2 * a + 1)) 0 0 = x, field (j * 4 + (2 * b + 1)) 0 1 = y, 4294967296 = W at c ⊢
  --> x y W : ℕ
  --> c : lowered (NODES + i) (a, 0) * lowered (NODES + j) (b, 0) = 2 ^ 30 * ↑(x % W) * (2 ^ 30 * ↑(y % W))
  --> ⊢ … = 2 ^ 58 * ↑(x % W * (y % W)) ∧ … ∧ … = 2 ^ 58 * ↑(… + x % W * (y % W))
  rw [Nat.cast_add, ok.rest_spec (by omega) (by omega) p0, ok.rest_spec (by omega) (by omega) p1]
  --> ⊢ … ∧ … = 2 ^ 60 * genuine (i * 4 + (2 * ↑a + 0)) (j * 4 + (2 * ↑b + 0)) 28 ∧ … = 2 ^ 58 * (genuine (i * 4 + (2 * ↑a + 1)) (j * 4 + (2 * ↑b + 1)) 28 + ↑(x % W * (y % W)))
  have name (u) : ∃ s : ℕ → ℝ, ∀ h, coordinate u h - 4194304 = s h := ⟨_, fun _ => rfl⟩
  obtain ⟨s, hs⟩ := name (i * 2 + a); obtain ⟨t, ht⟩ := name (j * 2 + b)
  --> s : ℕ → ℝ;  hs : ∀ (h : ℕ), ↑(coordinate (i * 2 + ↑a) h) - 4194304 = s h;  t : ℕ → ℝ
  --> ht : ∀ (h : ℕ), ↑(coordinate (j * 2 + ↑b) h) - 4194304 = t h
  simp (disch := omega) only [genuine, e, ← half_apply, ok.half_atom, dotProduct, hs, ht, Fin.val_zero] at c ⊢
  --> c : 2 ^ 30 * s 0 * (2 ^ 30 * t 0) = 2 ^ 30 * ↑(x % W) * (2 ^ 30 * ↑(y % W))
  --> ⊢ 2 ^ 30 * s 0 * (2 ^ 30 * t 0) / 4 = 2 ^ 58 * ↑(x % W * (y % W)) ∧ ∑ x, 2 ^ 30 * s ↑x * (2 ^ 30 * t ↑x) = 2 ^ 60 * ∑ x ∈ range (2 * 28), (s x + ↑0 * s (x + 1)) * (t x + ↑0 * t (x + 1)) ∧ ∑ x, 2 ^ 30 * s ↑x * (Jm *ᵥ fun h => 2 ^ 30 * t ↑h) x = 2 ^ 58 * (∑ x ∈ range (2 * 28), (s x + ↑1 * s (x + 1)) * (t x + ↑1 * t (x + 1)) + ↑(x % W * (y % W)))
  refine ⟨?_, ?_, ?_⟩
  --> ⊢ 2 ^ 30 * s 0 * (2 ^ 30 * t 0) / 4 = 2 ^ 58 * ↑(x % W * (y % W))
  · push_cast; /-> ⊢ 2 ^ 30 * s 0 * (2 ^ 30 * t 0) / 4 = 2 ^ 58 * (↑(x % W) * ↑(y % W)) -/ linarith
  --> ⊢ ∑ x, 2 ^ 30 * s ↑x * (2 ^ 30 * t ↑x) = 2 ^ 60 * ∑ x ∈ range (2 * 28), (s x + ↑0 * s (x + 1)) * (t x + ↑0 * t (x + 1))
  · push_cast [sum_range, mul_sum]; /-> ⊢ ∑ x, 2 ^ 30 * s ↑x * (2 ^ 30 * t ↑x) = ∑ i, 2 ^ 60 * ((s ↑i + 0 * s (↑i + 1)) * (t ↑i + 0 * t (↑i + 1))) -/ exact sum_congr rfl fun _ _ => by ring
  --> ⊢ ∑ x, 2 ^ 30 * s ↑x * (Jm *ᵥ fun h => 2 ^ 30 * t ↑h) x = 2 ^ 58 * (∑ x ∈ range (2 * 28), (s x + ↑1 * s (x + 1)) * (t x + ↑1 * t (x + 1)) + ↑(x % W * (y % W)))
  have := sum_stencil (2 ^ 30 * s ·) (2 ^ 30 * t ·) (by simp [z, ← hs])
  --> this : ∑ h ∈ range 56, 2 ^ 30 * s h * stencil (fun x => 2 ^ 30 * t x) h = ∑ h ∈ range 56, (2 ^ 30 * s h + 2 ^ 30 * s (h + 1)) * (2 ^ 30 * t h + 2 ^ 30 * t (h + 1)) + 2 ^ 30 * s 0 * (2 ^ 30 * t 0)
  simp only [J_apply fun h => 2 ^ 30 * t h, ← mul_div_assoc, ← sum_div]
  --> ⊢ (∑ i, 2 ^ 30 * s ↑i * stencil (fun h => 2 ^ 30 * t h) ↑i) / 4 = …
  rw [sum_range] at this; rw [this, sum_congr rfl (g := fun h => 2 ^ 60 * ((s h + s (h + 1) : ℝ) * (t h + t (h + 1)))) fun _ _ => by ring]
  --> this : ∑ i, 2 ^ 30 * s ↑i * stencil (fun x => 2 ^ 30 * t x) ↑i = …
  --> ⊢ (∑ h ∈ range 56, 2 ^ 60 * ((s h + s (h + 1)) * (t h + t (h + 1))) + 2 ^ 30 * s 0 * (2 ^ 30 * t 0)) / 4 = …
  push_cast [← mul_sum, one_mul]; /-> ⊢ (2 ^ 60 * ∑ i ∈ range 56, (s i + s (i + 1)) * (t i + t (i + 1)) + 2 ^ 30 * s 0 * (2 ^ 30 * t 0)) / 4 = 2 ^ 58 * (∑ i ∈ range 56, (s i + s (i + 1)) * (t i + t (i + 1)) + ↑(x % W) * ↑(y % W)) -/ linear_combination c / 4

end Copolymer
end
end

section -- C.Feature


/-! The Dirichlet norm of the ball, compared with that of truncated tensor powers of approximate points. -/

noncomputable section
namespace Copolymer
open Finset Real Filter
open scoped InnerProductSpace TensorProduct

abbrev Ball := EuclideanSpace ℝ (Fin 112)

/-- The kernel `∑ ⟪x, y⟫ ^ k / k`, with a different point at each level. -/
def poly (x y : ℕ → Ball) : ℕ → ℕ → ℝ
  | 0, _ => 0
  | K + 1, k => (k : ℝ)⁻¹ + ⟪x k, y k⟫_ℝ * poly x y K (k + 1)

lemma poly_const (x y : Ball) (K k) : poly (fun _ => x) (fun _ => y) K k = ∑ n ∈ range K, (n + k : ℝ)⁻¹ * ⟪x, y⟫_ℝ ^ n := by
  induction K generalizing k with
  --> ⊢ poly (fun x_1 => x) (fun x => y) 0 k = ∑ n ∈ range 0, (↑n + ↑k)⁻¹ * ⟪x, y⟫_ℝ ^ n
  | zero => rfl
  --> h : ∀ (k : ℕ), poly (fun x_1 => x) (fun x => y) K k = ∑ n ∈ range K, (↑n + ↑k)⁻¹ * ⟪x, y⟫_ℝ ^ n
  --> ⊢ poly (fun x_1 => x) (fun x => y) (K + 1) k = ∑ n ∈ range (K + 1), (↑n + ↑k)⁻¹ * ⟪x, y⟫_ℝ ^ n
  | succ K h => rw [poly, h, sum_range_succ', add_comm, mul_sum]; simp; congr! 1; /-> a✝ : x✝ ∈ range K  ⊢ ⟪x, y⟫_ℝ * ((↑x✝ + (↑k + 1))⁻¹ * ⟪x, y⟫_ℝ ^ x✝) = (↑x✝ + 1 + ↑k)⁻¹ * ⟪x, y⟫_ℝ ^ (x✝ + 1) -/ ring

lemma poly_stop {x y : ℕ → Ball} {D} (h : x D = 0) (n K k) (h1 : k ≤ D) (h2 : D < K + k) : poly x y (n + K) k = poly x y K k := by
  induction K generalizing k with
  --> h2 : D < 0 + k  ⊢ poly x y (n + 0) k = poly x y 0 k
  | zero => omega
  | succ K ih =>
    --> ih : ∀ k ≤ D, D < K + k → poly x y (n + K) k = poly x y K k;  h2 : D < K + 1 + k
    --> ⊢ poly x y (n + (K + 1)) k = poly x y (K + 1) k
    rw [← add_assoc, poly, poly]
    --> ⊢ (↑k)⁻¹ + ⟪x k, y k⟫_ℝ * poly x y (n + K) (k + 1) = (↑k)⁻¹ + ⟪x k, y k⟫_ℝ * poly x y K (k + 1)
    rcases h1.eq_or_lt with rfl | h1
    --> h : x k = 0;  ih : ∀ k_1 ≤ k, k < K + k_1 → poly x y (n + K) k_1 = poly x y K k_1;  h1 : k ≤ k
    --> h2 : k < K + 1 + k
    · simp [h]
    --> h1 : k < D
    · rw [ih _ h1 (by omega)]

/-- The points `y k` approximate `x`, and vanish at a level below `K`, with a total effect of at most `e`. -/
def Approx (x : Ball) (y : ℕ → Ball) (K : ℕ) (e : ℝ) : Prop :=
  ∃ ρ < 1, ∃ D < K, ‖x‖ ≤ ρ ∧ (∀ k, ‖y k‖ ≤ ρ) ∧ y D = 0 ∧
    ∑ k ∈ range (D + 1), ρ ^ k * (‖x - y k‖ / √((k + 1) * (1 - ρ ^ 2))) ≤ e

lemma features (K k) : ∃ (F : Type) (_ : NormedAddCommGroup F) (_ : InnerProductSpace ℝ F) (Φ : (ℕ → Ball) → F),
    (∀ x y, ⟪Φ x, Φ y⟫_ℝ = poly x y K k) ∧ (∀ x z ρ, ρ < 1 → ‖x‖ ≤ ρ → ‖z‖ ≤ ρ →
      ‖Φ (fun _ => x) - Φ fun _ => z‖ ≤ ‖x - z‖ / ((1 - ρ) * √(1 - ρ ^ 2))) ∧ ∀ x y ρ D, ρ < 1 → ‖x‖ ≤ ρ → (∀ k, ‖y k‖ ≤ ρ) → y D = 0 → k ≤ D →
      ρ ^ k * ‖Φ (fun _ => x) - Φ y‖ ≤ ∑ k ∈ Ico k (D + 1), ρ ^ k * (‖x - y k‖ / √((k + 1) * (1 - ρ ^ 2))) := by
  induction K generalizing k with
  --> ⊢ ∃ F x x_1 Φ, (∀ (x_2 y : ℕ → Ball), ⟪Φ x_2, Φ y⟫_ℝ = poly x_2 y 0 k) ∧ …
  | zero => exact ⟨ℝ, _, inferInstance, 0, by simp [poly], fun _ _ _ h _ _ => by have := sub_pos.2 h; simp; positivity, fun x y ρ D _ h _ _ _ => by
      --> x : Ball;  y : ℕ → Ball;  ρ : ℝ;  D : ℕ;  x✝³ : ρ < 1;  h : ‖x‖ ≤ ρ;  x✝² : ∀ (k : ℕ), ‖y k‖ ≤ ρ
      --> x✝¹ : y D = 0;  x✝ : k ≤ D
      --> ⊢ ρ ^ k * ‖(0 fun x_1 => x) - 0 y‖ ≤ ∑ k ∈ Ico k (D + 1), ρ ^ k * (‖x - y k‖ / √((↑k + 1) * (1 - ρ ^ 2)))
      have := (norm_nonneg _).trans h; simp; /-> this : 0 ≤ ρ  ⊢ 0 ≤ ∑ k ∈ Ico k (D + 1), ρ ^ k * (‖x - y k‖ / √((↑k + 1) * (1 - ρ ^ 2))) -/ positivity⟩
  | succ K ih =>
    --> ⊢ ∃ F x x_1 Φ, (∀ (x_2 y : ℕ → Ball), ⟪Φ x_2, Φ y⟫_ℝ = poly x_2 y (K + 1) k) ∧ …
    obtain ⟨F, _, _, Φ, h1, lip, h2⟩ := ih (k + 1)
    --> F : Type;  w✝¹ : NormedAddCommGroup F;  w✝ : InnerProductSpace ℝ F;  Φ : (ℕ → Ball) → F
    --> h1 : ∀ (x y : ℕ → Ball), ⟪Φ x, Φ y⟫_ℝ = poly x y K (k + 1)
    --> lip : ∀ (x z : Ball), ∀ ρ < 1, ‖x‖ ≤ ρ → ‖z‖ ≤ ρ → ‖(Φ fun x_1 => x) - Φ fun x => z‖ ≤ ‖x - z‖ / ((1 - ρ) * √(1 - ρ ^ 2))
    --> h2 : ∀ (x : Ball) (y : ℕ → Ball) (ρ : ℝ) (D : ℕ), ρ < 1 → ‖x‖ ≤ ρ → (∀ (k : ℕ), ‖y k‖ ≤ ρ) → y D = 0 → k + 1 ≤ D → ρ ^ (k + 1) * ‖(Φ fun x_1 => x) - Φ y‖ ≤ ∑ k ∈ Ico (k + 1) (D + 1), ρ ^ k * (‖x - y k‖ / √((↑k + 1) * (1 - ρ ^ 2)))
    have a {x ρ} (ρ1 : ρ < 1) (hx : ‖x‖ ≤ ρ) : ‖Φ fun _ => x‖ ≤ (√((k + 1) * (1 - ρ ^ 2)))⁻¹ := by
      have ρ2 := pow_lt_one₀ ((norm_nonneg _).trans hx) ρ1 two_ne_zero
      --> ρ2 : ρ ^ 2 < 1
      rw [norm_eq_sqrt_real_inner, h1, poly_const, ← sqrt_inv, mul_inv, real_inner_self_eq_norm_sq]
      --> ⊢ √(∑ n ∈ range K, (↑n + ↑(k + 1))⁻¹ * (‖x‖ ^ 2) ^ n) ≤ √((↑k + 1)⁻¹ * (1 - ρ ^ 2)⁻¹)
      grw [← sum_le_hasSum (range K) (fun _ _ => by positivity) (hasSum_geometric_of_lt_one (sq_nonneg ρ) ρ2), mul_sum]
      --> ⊢ √(∑ n ∈ range K, (↑n + ↑(k + 1))⁻¹ * (‖x‖ ^ 2) ^ n) ≤ √(∑ i ∈ range K, (↑k + 1)⁻¹ * (ρ ^ 2) ^ i)
      gcongr √(∑ _ ∈ _, ?_⁻¹ * (?_ ^ _) ^ _); /-> a✝ : x✝ ∈ range K  ⊢ ↑k + 1 ≤ ↑x✝ + ↑(k + 1) -/ simp
    --> a : ∀ {x : Ball} {ρ : ℝ}, ρ < 1 → ‖x‖ ≤ ρ → ‖Φ fun x_1 => x‖ ≤ (√((↑k + 1) * (1 - ρ ^ 2)))⁻¹
    obtain ⟨G, _, _, Ψ, h1, b⟩ : ∃ (G : Type) (_ : NormedAddCommGroup G) (_ : InnerProductSpace ℝ G) (Ψ : (ℕ → Ball) → G),
        (∀ x y, ⟪Ψ x, Ψ y⟫_ℝ = poly x y (K + 1) k) ∧ ∀ x y, ‖Ψ x - Ψ y‖ ≤ ‖x k - y k‖ * ‖Φ x‖ + ‖y k‖ * ‖Φ x - Φ y‖ := by
      refine ⟨WithLp 2 (ℝ × Ball ⊗[ℝ] F), inferInstance, inferInstance, fun x => .toLp 2 (√(k : ℝ)⁻¹, x k ⊗ₜ Φ x),
        fun x y => by simp [poly, h1, -sqrt_inv], fun x y => ?_⟩
      --> x y : ℕ → Ball
      --> ⊢ ‖(fun x => WithLp.toLp 2 (√(↑k)⁻¹, x k ⊗ₜ[ℝ] Φ x)) x - (fun x => WithLp.toLp 2 (√(↑k)⁻¹, x k ⊗ₜ[ℝ] Φ x)) y‖ ≤ ‖x k - y k‖ * ‖Φ x‖ + ‖y k‖ * ‖Φ x - Φ y‖
      rw [← WithLp.toLp_sub, Prod.mk_sub_mk, sub_self, WithLp.norm_toLp_snd]
      --> ⊢ ‖x k ⊗ₜ[ℝ] Φ x - y k ⊗ₜ[ℝ] Φ y‖ ≤ ‖x k - y k‖ * ‖Φ x‖ + ‖y k‖ * ‖Φ x - Φ y‖
      grw [norm_sub_le_norm_sub_add_norm_sub _ (y k ⊗ₜ Φ x), ← TensorProduct.sub_tmul, ← TensorProduct.tmul_sub,
        TensorProduct.norm_tmul, TensorProduct.norm_tmul]
    --> G : Type;  w✝¹ : NormedAddCommGroup G;  w✝ : InnerProductSpace ℝ G;  Ψ : (ℕ → Ball) → G
    --> h1 : ∀ (x y : ℕ → Ball), ⟪Ψ x, Ψ y⟫_ℝ = poly x y (K + 1) k
    --> b : ∀ (x y : ℕ → Ball), ‖Ψ x - Ψ y‖ ≤ ‖x k - y k‖ * ‖Φ x‖ + ‖y k‖ * ‖Φ x - Φ y‖
    refine ⟨G, inferInstance, inferInstance, Ψ, h1,
      fun x z ρ ρ1 hx hz => ?_, fun x y ρ D ρ1 hx hy y0 hk => ?_⟩ <;> have ρ0 := (norm_nonneg _).trans hx
    --> x z : Ball;  ρ : ℝ;  ρ1 : ρ < 1;  hx : ‖x‖ ≤ ρ;  hz : ‖z‖ ≤ ρ;  ρ0 : 0 ≤ ρ
    --> ⊢ ‖(Ψ fun x_1 => x) - Ψ fun x => z‖ ≤ ‖x - z‖ / ((1 - ρ) * √(1 - ρ ^ 2))
    · have := sub_pos.2 ρ1; have := sub_pos.2 (pow_lt_one₀ ρ0 ρ1 two_ne_zero)
      --> this✝ : 0 < 1 - ρ;  this : 0 < 1 - ρ ^ 2
      refine (b ..).trans ?_; grw [a ρ1 hx, lip x z ρ ρ1 hx hz, hz, ← (by simp : (1 : ℝ) ≤ k + 1), one_mul]; apply le_of_eq; /-> ⊢ ‖x - z‖ * (√(1 - ρ ^ 2))⁻¹ + ρ * (‖x - z‖ / ((1 - ρ) * √(1 - ρ ^ 2))) = ‖x - z‖ / ((1 - ρ) * √(1 - ρ ^ 2)) -/ field
    --> x : Ball;  y : ℕ → Ball;  ρ : ℝ;  D : ℕ;  ρ1 : ρ < 1;  hx : ‖x‖ ≤ ρ;  hy : ∀ (k : ℕ), ‖y k‖ ≤ ρ
    --> y0 : y D = 0;  hk : k ≤ D;  ρ0 : 0 ≤ ρ
    --> ⊢ ρ ^ k * ‖(Ψ fun x_1 => x) - Ψ y‖ ≤ ∑ k ∈ Ico k (D + 1), ρ ^ k * (‖x - y k‖ / √((↑k + 1) * (1 - ρ ^ 2)))
    refine (mul_le_mul_of_nonneg_left (b ..) (by positivity)).trans ?_
    --> ⊢ ρ ^ k * (‖x - y k‖ * ‖Φ fun x_1 => x‖ + ‖y k‖ * ‖(Φ fun x_1 => x) - Φ y‖) ≤ …
    grw [a ρ1 hx, sum_eq_sum_Ico_succ_bot (by omega), mul_add]
    --> ⊢ ρ ^ k * (‖x - y k‖ * (√((↑k + 1) * (1 - ρ ^ 2)))⁻¹) + ρ ^ k * (‖y k‖ * ‖(Φ fun x_1 => x) - Φ y‖) ≤ … + ∑ k ∈ Ico (k + 1) (D + 1), ρ ^ k * (‖x - y k‖ / √((↑k + 1) * (1 - ρ ^ 2)))
    refine add_le_add_right ?_ _
    --> ⊢ ρ ^ k * (‖y k‖ * ‖(Φ fun x_1 => x) - Φ y‖) ≤ ∑ k ∈ Ico (k + 1) (D + 1), ρ ^ k * (‖x - y k‖ / √((↑k + 1) * (1 - ρ ^ 2)))
    rcases hk.eq_or_lt with rfl | hk
    --> y0 : y k = 0;  hk : k ≤ k  ⊢ … ≤ ∑ k ∈ Ico (k + 1) (k + 1), …
    · simp [y0]
    --> hk : k < D
    · grw [hy, ← h2 x y ρ D ρ1 hx hy y0 hk, pow_succ, mul_assoc]

variable {ι : Type} [Fintype ι] (u : ι → ℝ)

lemma en_inner {F : Type} [NormedAddCommGroup F] [InnerProductSpace ℝ F] (x : ι → F) :
    en u u (fun i j => ⟪x i, x j⟫_ℝ) = ‖∑ i, u i • x i‖ ^ 2 := by
  rw [← real_inner_self_eq_norm_sq, sum_inner]
  --> ⊢ (en u u fun i j => ⟪x i, x j⟫_ℝ) = ∑ i, ⟪u i • x i, ∑ i, u i • x i⟫_ℝ
  simp only [en, inner_sum, real_inner_smul_left, real_inner_smul_right]; congr! 2; /-> x✝¹ : ι;  a✝¹ : x✝¹ ∈ univ;  x✝ : ι;  a✝ : x✝ ∈ univ  ⊢ u x✝¹ * u x✝ * ⟪x x✝¹, x x✝⟫_ℝ = u x✝ * (u x✝¹ * ⟪x x✝¹, x x✝⟫_ℝ) -/ ring

lemma poly_nonneg (y : ι → ℕ → Ball) (K k) : 0 ≤ en u u fun i j => poly (y i) (y j) K k := by
  obtain ⟨F, _, _, Φ, h, -⟩ := features K k
  --> F : Type;  w✝¹ : NormedAddCommGroup F;  w✝ : InnerProductSpace ℝ F;  Φ : (ℕ → Ball) → F
  --> h : ∀ (x y : ℕ → Ball), ⟪Φ x, Φ y⟫_ℝ = poly x y K k
  simp [← h, en_inner]

/-- The points come in pairs that are close to the `z i`. -/
theorem truncate (u : ι × Bool → ℝ) {x : ι × Bool → Ball} {z : ι → Ball} {y : ι → ℕ → Ball} {K} {e δ : ι → ℝ} (h : ∀ i, Approx (z i) (y i) K (e i))
    (k : ∀ i, ∃ ρ < 1, ‖z i‖ ≤ ρ ∧ (∀ b, ‖x (i, b)‖ ≤ ρ) ∧ (∑ b, |u (i, b)| * ‖x (i, b) - z i‖) / ((1 - ρ) * √(1 - ρ ^ 2)) ≤ δ i) :
    √(en u u fun i j => -log (1 - ⟪x i, x j⟫_ℝ)) ≤ √(en u u fun i j => poly (y i.1) (y j.1) K 0) + ∑ i, (|∑ b, u (i, b)| * e i + δ i) := by
  choose ρ ρ1 D hD hx hy y0 he using h
  --> ρ : ι → ℝ;  ρ1 : ∀ (i : ι), ρ i < 1;  D : ι → ℕ;  hD : ∀ (i : ι), D i < K
  --> hx : ∀ (i : ι), ‖z i‖ ≤ ρ i;  hy : ∀ (i : ι) (k : ℕ), ‖y i k‖ ≤ ρ i;  y0 : ∀ (i : ι), y i (D i) = 0
  --> he : ∀ (i : ι), ∑ k ∈ range (D i + 1), ρ i ^ k * (‖z i - y i k‖ / √((↑k + 1) * (1 - ρ i ^ 2))) ≤ e i
  have x1 (j) : ‖x j‖ < 1 := (k j.1).elim fun _ h => (h.2.2.1 j.2).trans_lt h.1
  have s := en_hasSum (u := u) (v := u) (f := fun n i j => (n : ℝ)⁻¹ * ⟪x i, x j⟫_ℝ ^ n)
      (k := fun i j => -log (1 - ⟪x i, x j⟫_ℝ)) fun i j => by
    --> i j : ι × Bool  ⊢ HasSum (fun x_1 => (↑x_1)⁻¹ * ⟪x i, x j⟫_ℝ ^ x_1) (-log (1 - ⟪x i, x j⟫_ℝ))
    rw [← hasSum_nat_add_iff' 1]
    --> ⊢ HasSum (fun n => (↑(n + 1))⁻¹ * ⟪x i, x j⟫_ℝ ^ (n + 1)) (-log (1 - ⟪x i, x j⟫_ℝ) - ∑ i_1 ∈ range 1, (↑i_1)⁻¹ * ⟪x i, x j⟫_ℝ ^ i_1)
    simpa [div_eq_inv_mul] using hasSum_pow_div_log_of_abs_lt_one ((abs_real_inner_le_norm (x i) (x j)).trans_lt
      (mul_lt_one_of_nonneg_of_lt_one_left (norm_nonneg _) (x1 i) (x1 j).le))
  --> s : HasSum (fun n => en u u fun i j => (↑n)⁻¹ * ⟪x i, x j⟫_ℝ ^ n) (en u u fun i j => -log (1 - ⟪x i, x j⟫_ℝ))
  refine le_of_tendsto' (s.tendsto_sum_nat.comp (tendsto_add_atTop_nat K)).sqrt fun n => ?_
  --> n : ℕ
  --> ⊢ √(((fun n => ∑ i ∈ range n, en u u fun i_1 j => (↑i)⁻¹ * ⟪x i_1, x j⟫_ℝ ^ i) ∘ fun a => a + K) n) ≤ …
  obtain ⟨F, _, _, Φ, h1, lip, h2⟩ := features (n + K) 0
  --> F : Type;  w✝¹ : NormedAddCommGroup F;  w✝ : InnerProductSpace ℝ F;  Φ : (ℕ → Ball) → F
  --> h1 : ∀ (x y : ℕ → Ball), ⟪Φ x, Φ y⟫_ℝ = poly x y (n + K) 0
  --> lip : ∀ (x z : Ball), ∀ ρ < 1, ‖x‖ ≤ ρ → ‖z‖ ≤ ρ → ‖(Φ fun x_1 => x) - Φ fun x => z‖ ≤ ‖x - z‖ / ((1 - ρ) * √(1 - ρ ^ 2))
  --> h2 : ∀ (x : Ball) (y : ℕ → Ball) (ρ : ℝ) (D : ℕ), ρ < 1 → ‖x‖ ≤ ρ → (∀ (k : ℕ), ‖y k‖ ≤ ρ) → y D = 0 → 0 ≤ D → ρ ^ 0 * ‖(Φ fun x_1 => x) - Φ y‖ ≤ ∑ k ∈ Ico 0 (D + 1), ρ ^ k * (‖x - y k‖ / √((↑k + 1) * (1 - ρ ^ 2)))
  have a (x y) := poly_const x y (n + K) 0
  --> a : ∀ (x y : Ball), poly (fun x_1 => x) (fun x => y) (n + K) 0 = ∑ n ∈ range (n + K), (↑n + ↑0)⁻¹ * ⟪x, y⟫_ℝ ^ n
  simp only [Nat.cast_zero, add_zero] at a
  --> a : ∀ (x y : Ball), poly (fun x_1 => x) (fun x => y) (n + K) 0 = ∑ x_1 ∈ range (n + K), (↑x_1)⁻¹ * ⟪x, y⟫_ℝ ^ x_1
  have b (f : ℕ → ι × Bool → ι × Bool → ℝ) (N) : ∑ n ∈ range N, en u u (f n) = en u u fun i j => ∑ n ∈ range N, f n i j := by
    simp only [en, mul_sum, sum_comm (s := range N)]
  simp only [Function.comp, b, ← a, ← fun i j => poly_stop (y := y j) (y0 i) n K 0 (by simp) (hD i), ← h1, en_inner, sqrt_sq (norm_nonneg _)]
  --> ⊢ ‖∑ i, u i • Φ fun x_1 => x i‖ ≤ ‖∑ i, u i • Φ (y i.1)‖ + ∑ i, (|∑ b, u (i, b)| * e i + δ i)
  refine (norm_le_insert' _ (∑ i, u i • Φ (y i.1))).trans (add_le_add_right ?_ _)
  --> ⊢ ‖(∑ i, u i • Φ fun x_1 => x i) - ∑ i, u i • Φ (y i.1)‖ ≤ ∑ i, (|∑ b, u (i, b)| * e i + δ i)
  rw [← sum_sub_distrib, Fintype.sum_prod_type]
  --> ⊢ ‖∑ x_1, ∑ y_1, ((u (x_1, y_1) • Φ fun x_2 => x (x_1, y_1)) - u (x_1, y_1) • Φ (y (x_1, y_1).1))‖ ≤ ∑ i, (|∑ b, u (i, b)| * e i + δ i)
  refine norm_sum_le_of_le _ fun i _ => (norm_le_insert' _ (∑ b, u (i, b) • (Φ (fun _ => z i) - Φ (y i)))).trans (add_le_add ?_ ?_)
  --> i : ι;  x✝ : i ∈ univ  ⊢ ‖∑ b, u (i, b) • ((Φ fun x => z i) - Φ (y i))‖ ≤ |∑ b, u (i, b)| * e i
  · rw [← sum_smul, norm_smul]
    --> ⊢ ‖∑ i_1, u (i, i_1)‖ * ‖(Φ fun x => z i) - Φ (y i)‖ ≤ |∑ b, u (i, b)| * e i
    refine mul_le_mul_of_nonneg_left (le_trans ?_ (he i)) (abs_nonneg _)
    --> ⊢ ‖(Φ fun x => z i) - Φ (y i)‖ ≤ ∑ k ∈ range (D i + 1), ρ i ^ k * (‖z i - y i k‖ / √((↑k + 1) * (1 - ρ i ^ 2)))
    simpa using h2 _ _ _ _ (ρ1 i) (hx i) (hy i) (y0 i) (by simp)
  --> i : ι;  x✝ : i ∈ univ
  --> ⊢ ‖∑ y_1, ((u (i, y_1) • Φ fun x_1 => x (i, y_1)) - u (i, y_1) • Φ (y (i, y_1).1)) - ∑ b, u (i, b) • ((Φ fun x => z i) - Φ (y i))‖ ≤ δ i
  obtain ⟨r, r1, hz, hx, k⟩ := k i
  --> r : ℝ;  r1 : r < 1;  hz : ‖z i‖ ≤ r;  hx : ∀ (b : Bool), ‖x (i, b)‖ ≤ r
  --> k : (∑ b, |u (i, b)| * ‖x (i, b) - z i‖) / ((1 - r) * √(1 - r ^ 2)) ≤ δ i
  grw [← sum_sub_distrib, ← k, sum_div]
  --> ⊢ ‖∑ x_1, ((u (i, x_1) • Φ fun x_2 => x (i, x_1)) - u (i, x_1) • Φ (y (i, x_1).1) - u (i, x_1) • ((Φ fun x => z i) - Φ (y i)))‖ ≤ ∑ i_1, |u (i, i_1)| * ‖x (i, i_1) - z i‖ / ((1 - r) * √(1 - r ^ 2))
  refine norm_sum_le_of_le _ fun b _ => ?_
  --> b : Bool;  x✝ : b ∈ univ
  --> ⊢ ‖(u (i, b) • Φ fun x_1 => x (i, b)) - u (i, b) • Φ (y (i, b).1) - u (i, b) • ((Φ fun x => z i) - Φ (y i))‖ ≤ |u (i, b)| * ‖x (i, b) - z i‖ / ((1 - r) * √(1 - r ^ 2))
  grw [← smul_sub, ← smul_sub, sub_sub_sub_cancel_right, norm_smul, lip _ _ r r1 (hx b) hz, mul_div_assoc, norm_eq_abs]

end Copolymer
end
end

section -- C.Stein


/-! The inverse second moment of an isotropic Rademacher sum in eight dimensions, by Stein's method. -/

noncomputable section
namespace Copolymer
open Finset Real
open scoped BigOperators

abbrev Oct := Fin 8 → ℝ

lemma self_nonneg (y : Oct) : 0 ≤ y ⬝ᵥ y := sum_nonneg fun _ _ => mul_self_nonneg _

namespace Stein

def f (w r : ℝ) : ℝ := (max r (16 * w))⁻¹
def g (w r : ℝ) : ℝ := (r + 16 * w)⁻¹
def φ (w r : ℝ) : ℝ := f w r + 32 * w * g w r ^ 2

/-- A lower bound for a difference quotient of the field `y φ(|y|²)` along `u`, where `|u|² = n` and `⟨u, y⟩² = q`. -/
def slope (w r n q : ℝ) : ℝ :=
  n * (φ w r - 2 * w * f w r ^ 2 - 384 * w ^ 2 * g w r ^ 3) - q * (2 * f w r ^ 2 + 192 * w * g w r ^ 3)

variable {w a b n p : ℝ} (w0 : 0 < w) (a0 : 0 ≤ a)
include w0 a0

lemma slope_le (b0 : 0 ≤ b) (n0 : 0 ≤ n) (n1 : n ≤ w) (h : a - b = 4 * p) :
    slope w a n ((p + n) ^ 2) + slope w b n ((p - n) ^ 2) ≤ (p + n) * φ w a - (p - n) * φ w b := by
  have h1 : p * (max a (16 * w) - max b (16 * w)) ≤ 4 * p ^ 2 := by
    rcases le_total 0 p with c | c
    --> c : 0 ≤ p
    · nlinarith [show max a (16 * w) - max b (16 * w) ≤ 4 * p by grind]
    --> c : p ≤ 0
    · nlinarith [show 4 * p ≤ max a (16 * w) - max b (16 * w) by grind]
  have h2 : f w b - f w a = f w a * f w b * (max a (16 * w) - max b (16 * w)) := by unfold f; /-> ⊢ (max b (16 * w))⁻¹ - (max a (16 * w))⁻¹ = (max a (16 * w))⁻¹ * (max b (16 * w))⁻¹ * (max a (16 * w) - max b (16 * w)) -/ field
  have h3 : g w b - g w a = g w a * g w b * (4 * p) := by rw [← h]; unfold g; /-> ⊢ (b + 16 * w)⁻¹ - (a + 16 * w)⁻¹ = (a + 16 * w)⁻¹ * (b + 16 * w)⁻¹ * (a - b) -/ field
  obtain ⟨_, _, _, _⟩ : 0 < f w a ∧ 0 < f w b ∧ 0 < g w a ∧ 0 < g w b := by unfold f g; /-> ⊢ 0 < (max a (16 * w))⁻¹ ∧ 0 < (max b (16 * w))⁻¹ ∧ 0 < (a + 16 * w)⁻¹ ∧ 0 < (b + 16 * w)⁻¹ -/ and_intros <;> positivity
  have := sub_nonneg.2 n1
  --> this : 0 ≤ w - n
  unfold slope φ
  --> ⊢ n * (f w a + 32 * w * g w a ^ 2 - 2 * w * f w a ^ 2 - 384 * w ^ 2 * g w a ^ 3) - (p + n) ^ 2 * (2 * f w a ^ 2 + 192 * w * g w a ^ 3) + (n * (f w b + 32 * w * g w b ^ 2 - 2 * w * f w b ^ 2 - 384 * w ^ 2 * g w b ^ 3) - (p - n) ^ 2 * (2 * f w b ^ 2 + 192 * w * g w b ^ 3)) ≤ (p + n) * (f w a + 32 * w * g w a ^ 2) - (p - n) * (f w b + 32 * w * g w b ^ 2)
  generalize f w a = x, f w b = y, g w a = s, g w b = t at *
  --> x y s t : ℝ;  h2 : y - x = x * y * (max a (16 * w) - max b (16 * w));  h3 : t - s = s * t * (4 * p)
  --> left✝² : 0 < x;  left✝¹ : 0 < y;  left✝ : 0 < s;  right✝ : 0 < t
  --> ⊢ n * (x + 32 * w * s ^ 2 - 2 * w * x ^ 2 - 384 * w ^ 2 * s ^ 3) - (p + n) ^ 2 * (2 * x ^ 2 + 192 * w * s ^ 3) + (n * (y + 32 * w * t ^ 2 - 2 * w * y ^ 2 - 384 * w ^ 2 * t ^ 3) - (p - n) ^ 2 * (2 * y ^ 2 + 192 * w * t ^ 3)) ≤ (p + n) * (x + 32 * w * s ^ 2) - (p - n) * (y + 32 * w * t ^ 2)
  have h4 : 0 ≤ 2 * ((p + n) * x - (p - n) * y) ^ 2 + 2 * n ^ 2 * (x - y) ^ 2 + 2 * n * (w - n) * (x ^ 2 + y ^ 2) +
      32 * w * (4 * p ^ 2 * (s + t) * (s - t) ^ 2 + s ^ 3 * (2 * (p + 3 * n) ^ 2 + 12 * n * (w - n)) +
        t ^ 3 * (2 * (p - 3 * n) ^ 2 + 12 * n * (w - n))) := by positivity
  linear_combination h4 + x * y * h1 + p * h2 + 32 * w * p * (s + t) * h3

lemma le_slope {S : ℝ} (S0 : 0 ≤ S) : 6 * S * f w a ≤ slope w a (8 * S) (S * a) ∧ a * φ w a ≤ 1 + 32 * w * f w a := by
  obtain ⟨_, _⟩ : 0 < f w a ∧ 0 < g w a := by unfold f g; /-> ⊢ 0 < (max a (16 * w))⁻¹ ∧ 0 < (a + 16 * w)⁻¹ -/ and_intros <;> positivity
  have h1 : a * f w a ≤ 1 := div_le_one_of_le₀ (le_max_left ..) (by positivity)
  have h2 : g w a * (a + 16 * w) = 1 := by unfold g; /-> ⊢ (a + 16 * w)⁻¹ * (a + 16 * w) = 1 -/ field
  have h3 : f w a ≤ 2 * g w a := by unfold f g; field_simp; /-> ⊢ a + 16 * w ≤ max a (16 * w) * 2 -/ grind
  have h4 : g w a ≤ f w a := by unfold f g; gcongr; /-> ⊢ max a (16 * w) ≤ a + 16 * w -/ grind
  have h5 : 0 ≤ w ^ 2 * g w a ^ 2 := by positivity
  unfold slope φ; constructor
  --> ⊢ 6 * S * f w a ≤ 8 * S * (f w a + 32 * w * g w a ^ 2 - 2 * w * f w a ^ 2 - 384 * w ^ 2 * g w a ^ 3) - S * a * (2 * f w a ^ 2 + 192 * w * g w a ^ 3)
  · linear_combination S * (2 * f w a * h1 + 192 * w * g w a ^ 2 * h2 + 16 * w * (f w a + 2 * g w a) * h3)
  --> ⊢ a * (f w a + 32 * w * g w a ^ 2) ≤ 1 + 32 * w * f w a
  · linear_combination h1 + 32 * w * (h4 + g w a * h2) + 512 * h5

omit a0

theorem bound {ι Ω : Type} [Fintype ι] [Fintype Ω] [Nonempty Ω] (s : ι → Ω → ℝ) (hs : ∀ j ω, s j ω = 1 ∨ s j ω = -1)
    (flip : ∀ j, ∃ e : Ω ≃ Ω, ∀ ω, s j (e ω) = -s j ω ∧ ∀ i ≠ j, s i (e ω) = s i ω) (u : ι → Oct) {S : ℝ} (S0 : 0 ≤ S)
    (iso : ∀ y, ∑ j, (u j ⬝ᵥ y) ^ 2 = S * (y ⬝ᵥ y)) (small : ∀ j, u j ⬝ᵥ u j ≤ w)
    (Y : Ω → Oct) (hY : ∀ ω, Y ω = ∑ j, s j ω • u j) : (6 * S - 32 * w) * 𝔼 ω, f w (Y ω ⬝ᵥ Y ω) ≤ 1 := by
  have trace : ∑ j, u j ⬝ᵥ u j = 8 * S := by
    have (l : Fin 8) : ∑ j, u j l * u j l = S := by simpa [sq] using iso (Pi.single l 1)
    exact sum_comm.trans (by simp [this])
  let F (j ω) := slope w (Y ω ⬝ᵥ Y ω) (u j ⬝ᵥ u j) ((u j ⬝ᵥ Y ω) ^ 2) - s j ω • u j ⬝ᵥ Y ω * φ w (Y ω ⬝ᵥ Y ω)
  have key (j) : 𝔼 ω, F j ω ≤ 0 := by
    obtain ⟨e, he⟩ := flip j
    --> e : Ω ≃ Ω;  he : ∀ (ω : Ω), s j (e ω) = -s j ω ∧ ∀ (i : ι), i ≠ j → s i (e ω) = s i ω
    suffices 𝔼 ω, (F j ω + F j (e ω)) ≤ 0 by
      --> this : 𝔼 ω, (F j ω + F j (e ω)) ≤ 0
      rw [expect_add_distrib, Fintype.expect_equiv e (fun ω => F j (e ω)) (F j) fun _ => rfl] at this; /-> this : 𝔼 i, F j i + 𝔼 i, F j i ≤ 0 -/ linarith
    refine expect_le univ_nonempty fun ω _ => ?_
    --> ω : Ω;  x✝ : ω ∈ univ  ⊢ F j ω + F j (e ω) ≤ 0
    have y : Y (e ω) = Y ω + (-2 * s j ω) • u j := by
      rw [← sub_eq_iff_eq_add', hY, hY, ← sum_sub_distrib, Fintype.sum_eq_single j fun i h => by simp [(he ω).2 i h], (he ω).1]
      --> ⊢ -s j ω • u j - s j ω • u j = (-2 * s j ω) • u j
      module
    have := slope_le (p := s j ω * (u j ⬝ᵥ Y ω) - u j ⬝ᵥ u j) w0 (self_nonneg (Y ω)) (self_nonneg (Y (e ω)))
      (self_nonneg _) (small j) (by rcases hs j ω with c | c <;> simp [y, c, dotProduct_comm (Y ω)] <;> ring)
    --> this : slope w (Y ω ⬝ᵥ Y ω) (u j ⬝ᵥ u j) ((s j ω * u j ⬝ᵥ Y ω - u j ⬝ᵥ u j + u j ⬝ᵥ u j) ^ 2) + slope w (Y (e ω) ⬝ᵥ Y (e ω)) (u j ⬝ᵥ u j) ((s j ω * u j ⬝ᵥ Y ω - u j ⬝ᵥ u j - u j ⬝ᵥ u j) ^ 2) ≤ (s j ω * u j ⬝ᵥ Y ω - u j ⬝ᵥ u j + u j ⬝ᵥ u j) * φ w (Y ω ⬝ᵥ Y ω) - (s j ω * u j ⬝ᵥ Y ω - u j ⬝ᵥ u j - u j ⬝ᵥ u j) * φ w (Y (e ω) ⬝ᵥ Y (e ω))
    have z : u j ⬝ᵥ Y (e ω) = u j ⬝ᵥ Y ω - 2 * s j ω * (u j ⬝ᵥ u j) := by simp [y]; /-> ⊢ u j ⬝ᵥ Y ω + -(2 * s j ω * u j ⬝ᵥ u j) = u j ⬝ᵥ Y ω - 2 * s j ω * u j ⬝ᵥ u j -/ ring
    rcases hs j ω with c | c <;> simp only [F, smul_dotProduct, smul_eq_mul, (he ω).1, z, c, slope] at this ⊢ <;>
      linear_combination this
  have := sum_nonpos (s := univ) fun j _ => key j
  --> this : ∑ i, 𝔼 ω, F i ω ≤ 0
  rw [← expect_sum_comm] at this
  --> this : 𝔼 i, ∑ j, F j i ≤ 0
  rw [mul_expect, ← sub_nonpos, ← Fintype.expect_const (ι := Ω) (1 : ℝ), ← expect_sub_distrib]
  --> ⊢ 𝔼 i, ((6 * S - 32 * w) * f w (Y i ⬝ᵥ Y i) - 1) ≤ 0
  refine (expect_le_expect fun ω _ => ?_).trans this
  --> ω : Ω;  x✝ : ω ∈ univ  ⊢ (6 * S - 32 * w) * f w (Y ω ⬝ᵥ Y ω) - 1 ≤ ∑ j, F j ω
  have := le_slope w0 (self_nonneg (Y ω)) S0
  --> this : 6 * S * f w (Y ω ⬝ᵥ Y ω) ≤ slope w (Y ω ⬝ᵥ Y ω) (8 * S) (S * Y ω ⬝ᵥ Y ω) ∧ Y ω ⬝ᵥ Y ω * φ w (Y ω ⬝ᵥ Y ω) ≤ 1 + 32 * w * f w (Y ω ⬝ᵥ Y ω)
  simp only [F, slope, sum_sub_distrib, ← sum_mul, ← sum_dotProduct, ← hY, iso, trace] at this ⊢
  --> this : 6 * S * f w (Y ω ⬝ᵥ Y ω) ≤ 8 * S * (φ w (Y ω ⬝ᵥ Y ω) - 2 * w * f w (Y ω ⬝ᵥ Y ω) ^ 2 - 384 * w ^ 2 * g w (Y ω ⬝ᵥ Y ω) ^ 3) - S * Y ω ⬝ᵥ Y ω * (2 * f w (Y ω ⬝ᵥ Y ω) ^ 2 + 192 * w * g w (Y ω ⬝ᵥ Y ω) ^ 3) ∧ …
  --> ⊢ … ≤ 8 * S * (φ w (Y ω ⬝ᵥ Y ω) - 2 * w * f w (Y ω ⬝ᵥ Y ω) ^ 2 - 384 * w ^ 2 * g w (Y ω ⬝ᵥ Y ω) ^ 3) - S * Y ω ⬝ᵥ Y ω * (2 * f w (Y ω ⬝ᵥ Y ω) ^ 2 + 192 * w * g w (Y ω ⬝ᵥ Y ω) ^ 3) - Y ω ⬝ᵥ Y ω * φ w (Y ω ⬝ᵥ Y ω)
  linarith

end Stein
end Copolymer
end
end

section -- C.Sketch



/-! The octonion sketch of a polynomial kernel is unlikely to be small. -/

noncomputable section
namespace Copolymer
open Finset Real
open scoped BigOperators

def octProduct (g z : Oct) : Oct :=
  ![g 0 * z 0 - g 1 * z 1 - g 2 * z 2 - g 3 * z 3 - g 4 * z 4 - g 5 * z 5 - g 6 * z 6 - g 7 * z 7,
    g 0 * z 1 + g 1 * z 0 + g 2 * z 3 - g 3 * z 2 + g 4 * z 5 - g 5 * z 4 - g 6 * z 7 + g 7 * z 6,
    g 0 * z 2 - g 1 * z 3 + g 2 * z 0 + g 3 * z 1 + g 4 * z 6 + g 5 * z 7 - g 6 * z 4 - g 7 * z 5,
    g 0 * z 3 + g 1 * z 2 - g 2 * z 1 + g 3 * z 0 + g 4 * z 7 - g 5 * z 6 + g 6 * z 5 - g 7 * z 4,
    g 0 * z 4 - g 1 * z 5 - g 2 * z 6 - g 3 * z 7 + g 4 * z 0 + g 5 * z 1 + g 6 * z 2 + g 7 * z 3,
    g 0 * z 5 + g 1 * z 4 - g 2 * z 7 + g 3 * z 6 - g 4 * z 1 + g 5 * z 0 - g 6 * z 3 + g 7 * z 2,
    g 0 * z 6 + g 1 * z 7 + g 2 * z 4 - g 3 * z 5 - g 4 * z 2 + g 5 * z 3 + g 6 * z 0 - g 7 * z 1,
    g 0 * z 7 - g 1 * z 6 + g 2 * z 5 + g 3 * z 4 - g 4 * z 3 - g 5 * z 2 + g 6 * z 1 + g 7 * z 0]

def omul : Oct →ₗ[ℝ] Oct →ₗ[ℝ] Oct := by
  apply LinearMap.mk₂ ℝ octProduct <;> intros <;> simp [octProduct] <;> and_intros <;> ring

lemma omul_apply (g z) : omul g z = octProduct g z := rfl

lemma omul_dot (g h z) : omul g z ⬝ᵥ omul h z = (g ⬝ᵥ h) * (z ⬝ᵥ z) := by
  simp [omul_apply, octProduct, dotProduct, Fin.sum_univ_eight]; ring

lemma omul_frame (z y) : ∑ l, (omul (Pi.single l 1) z ⬝ᵥ y) ^ 2 = (z ⬝ᵥ z) * (y ⬝ᵥ y) := by
  simp [omul_apply, octProduct, dotProduct, Fin.sum_univ_eight]; ring

lemma omul_one (g) : omul g (Pi.single 0 1) = g := by ext l; /-> l : Fin 8  ⊢ (omul g) (Pi.single 0 1) l = g l -/ fin_cases l <;> simp [omul_apply, octProduct]

attribute [local irreducible] Pi.instFintype Finset.expect

abbrev Coins := Fin 16 → Fin 43 → Fin 2
abbrev Level := Fin 113 → Fin 8 → Coins

@[irreducible] def count (c : Coins) : ℕ := ∑ j : Fin 16 × Fin 43, c j.1 j.2
lemma count_eq (c) : count c = ∑ j : Fin 16 × Fin 43, (c j.1 j.2).1 := by delta count; /-> ⊢ ∑ j, ↑(c j.1 j.2) = ∑ j, ↑(c j.1 j.2) -/ with_reducible rfl
def probe (ω : Level) (a : Fin 113) : Oct := fun l => (count (ω a l) - 344) / 32

lemma card_count {α β : Type} [Fintype α] [Fintype β] (s : Finset (α → β → Fin 2)) (k)
    (h : ∀ c ∈ s, ∑ j : α × β, (c j.1 j.2).1 = k) : #s ≤ #(powersetCard k (univ : Finset (α × β))) := by
  refine card_le_card_of_injOn (fun c => univ.filter fun j => c j.1 j.2 = 1) (fun c hc => ?_) fun c _ d _ h => funext₂ fun i j => ?_
  --> c : α → β → Fin 2;  hc : c ∈ ↑s  ⊢ (fun c => {j | c j.1 j.2 = 1}) c ∈ ↑(powersetCard k univ)
  · simp only [mem_coe, mem_powersetCard_univ, ← h c hc, card_filter, show ∀ b : Fin 2, (if b = 1 then 1 else 0) = b.1 by decide]
  --> c : α → β → Fin 2;  x✝¹ : c ∈ ↑s;  d : α → β → Fin 2;  x✝ : d ∈ ↑s
  --> h : (fun c => {j | c j.1 j.2 = 1}) c = (fun c => {j | c j.1 j.2 = 1}) d;  i : α;  j : β
  --> ⊢ c i j = d i j
  · have := Finset.ext_iff.1 h (i, j); simp at this; /-> this : c i j = 1 ↔ d i j = 1 -/ omega

lemma expect_count (f : ℕ → ℝ) (f0 : ∀ k, 0 ≤ f k) : 𝔼 c, f (count c) ≤ 0.03041 * ∑ k ∈ univ.image count, f k := by
  rw [Fintype.expect_eq_sum_div_card, sum_comp, sum_div, mul_sum]
  --> ⊢ ∑ i ∈ image count univ, #{a | count a = i} • f i / ↑(Fintype.card Coins) ≤ ∑ i ∈ image count univ, 3041e-5 * f i
  refine sum_le_sum fun k _ => ?_
  --> k : ℕ;  x✝ : k ∈ image count univ  ⊢ #{a | count a = k} • f k / ↑(Fintype.card Coins) ≤ 3041e-5 * f k
  have h := card_count {c | count c = k} k fun c h => (count_eq c).symm.trans (mem_filter.1 h).2
  --> h : #{c | count c = k} ≤ #(powersetCard k univ)
  rw [card_powersetCard] at h
  --> h : #{c | count c = k} ≤ (#univ).choose k
  replace h := h.trans (Nat.choose_le_middle ..)
  --> h : #{c | count c = k} ≤ (#univ).choose (#univ / 2)
  rw [nsmul_eq_mul, mul_div_right_comm]
  --> ⊢ ↑(#{a | count a = k}) / ↑(Fintype.card Coins) * f k ≤ 3041e-5 * f k
  refine mul_le_mul_of_nonneg_right ?_ (f0 k)
  --> ⊢ ↑(#{a | count a = k}) / ↑(Fintype.card Coins) ≤ 3041e-5
  grw [h]
  --> ⊢ ↑((#univ).choose (#univ / 2)) / ↑(Fintype.card Coins) ≤ 3041e-5
  simp only [card_univ, Fintype.card_prod, Fintype.card_fin, Fintype.card_fun]
  --> ⊢ ↑((16 * 43).choose (16 * 43 / 2)) / ↑((2 ^ 43) ^ 16) ≤ 3041e-5
  have : (16 * 43).choose (16 * 43 / 2) * 100000 ≤ 3041 * (2 ^ 43) ^ 16 := by
    rw [Nat.choose_eq_descFactorial_div_factorial]; /-> ⊢ (16 * 43).descFactorial (16 * 43 / 2) / (16 * 43 / 2).factorial * 100000 ≤ 3041 * (2 ^ 43) ^ 16 -/ decide +kernel
  generalize Nat.choose _ _ = n at this
  --> n : ℕ;  this : n * 100000 ≤ 3041 * (2 ^ 43) ^ 16  ⊢ ↑n / ↑((2 ^ 43) ^ 16) ≤ 3041e-5
  rify at this; rw [div_le_iff₀ (by positivity)]; norm_num at this ⊢; linarith

def bump (y : ℝ) : ℝ := if |y| < 2 then ((1 + y ^ 2 / 32) ^ 32)⁻¹ else 0

lemma bump_nonneg (y) : 0 ≤ bump y := by unfold bump; /-> ⊢ 0 ≤ if |y| < 2 then ((1 + y ^ 2 / 32) ^ 32)⁻¹ else 0 -/ positivity

lemma expect_bump (x : ℝ) : 𝔼 c, bump (count c + x) ≤ 0.03041 * 1.85 := by
  refine (expect_count (fun k => bump (k + x)) fun _ => bump_nonneg _).trans (mul_le_mul_of_nonneg_left ?_ (by norm_num))
  --> ⊢ ∑ k ∈ image count univ, bump (↑k + x) ≤ 1.85
  generalize univ.image count = s
  --> s : Finset ℕ  ⊢ ∑ k ∈ s, bump (↑k + x) ≤ 1.85
  have b {y} (a : ℝ) (a0 : 0 ≤ a) (h : a ≤ y ∨ a ≤ -y) : bump y ≤ ((1 + a ^ 2 / 32) ^ 32)⁻¹ := by
    rw [bump, ← sq_abs y]; split_ifs
    --> h✝ : |y| < 2  ⊢ ((1 + |y| ^ 2 / 32) ^ 32)⁻¹ ≤ ((1 + a ^ 2 / 32) ^ 32)⁻¹
    · gcongr; /-> ⊢ a ≤ |y| -/ exact le_abs.2 h
    --> h✝ : ¬|y| < 2  ⊢ 0 ≤ ((1 + a ^ 2 / 32) ^ 32)⁻¹
    · positivity
  have x0 := Int.fract_nonneg x; have x1 := Int.fract_lt_one x
  --> x0 : 0 ≤ Int.fract x;  x1 : Int.fract x < 1
  rw [← Int.floor_add_fract x]
  --> ⊢ ∑ k ∈ s, bump (↑k + (↑⌊x⌋ + Int.fract x)) ≤ 1.85
  generalize Int.fract x = y, ⌊x⌋ = n at *
  --> y : ℝ;  n : ℤ;  x0 : 0 ≤ y;  x1 : y < 1  ⊢ ∑ k ∈ s, bump (↑k + (↑n + y)) ≤ 1.85
  trans ∑ k ∈ ({-2, -1, 0, 1} : Finset ℤ), bump (k + y)
  --> ⊢ ∑ k ∈ s, bump (↑k + (↑n + y)) ≤ ∑ k ∈ {-2, -1, 0, 1}, bump (↑k + y)
  · trans ∑ k ∈ s.image fun k : ℕ => k + n, bump (k + y)
    --> ⊢ ∑ k ∈ s, bump (↑k + (↑n + y)) ≤ ∑ k ∈ image (fun k => ↑k + n) s, bump (↑k + y)
    · rw [sum_image fun _ _ _ _ => by simp]; /-> ⊢ ∑ k ∈ s, bump (↑k + (↑n + y)) ≤ ∑ x ∈ s, bump (↑(↑x + n) + y) -/ simp [add_assoc]
    --> ⊢ ∑ k ∈ image (fun k => ↑k + n) s, bump (↑k + y) ≤ ∑ k ∈ {-2, -1, 0, 1}, bump (↑k + y)
    rw [← sum_filter_ne_zero]
    --> ⊢ ∑ x ∈ image (fun k => ↑k + n) s with bump (↑x + y) ≠ 0, bump (↑x + y) ≤ ∑ k ∈ {-2, -1, 0, 1}, bump (↑k + y)
    refine sum_le_sum_of_subset_of_nonneg (fun k h => ?_) fun _ _ _ => bump_nonneg _
    --> k : ℤ;  h : k ∈ {x ∈ image (fun k => ↑k + n) s | bump (↑x + y) ≠ 0}  ⊢ k ∈ {-2, -1, 0, 1}
    have := abs_lt.1 (ite_ne_right_iff.1 (mem_filter.1 h).2).1
    --> this : -2 < ↑k + y ∧ ↑k + y < 2
    have : -3 < k ∧ k < 2 := by rify; /-> ⊢ -3 < ↑k ∧ ↑k < 2 -/ constructor <;> linarith
    simp; /-> ⊢ k = -2 ∨ k = -1 ∨ k = 0 ∨ k = 1 -/ omega
  --> ⊢ ∑ k ∈ {-2, -1, 0, 1}, bump (↑k + y) ≤ 1.85
  have i0 := Nat.floor_le (by positivity : 0 ≤ 20 * y); have i1 := Nat.lt_floor_add_one (20 * y)
  --> i0 : ↑⌊20 * y⌋₊ ≤ 20 * y;  i1 : 20 * y < ↑⌊20 * y⌋₊ + 1
  generalize ⌊20 * y⌋₊ = i at *
  --> i : ℕ;  i0 : ↑i ≤ 20 * y;  i1 : 20 * y < ↑i + 1
  have i2 : i ≤ 19 := Nat.le_of_lt_succ (by rify; /-> ⊢ ↑i < 19 + 1 -/ linarith)
  have i3 : (i : ℝ) ≤ 19 := mod_cast i2
  refine le_trans (by simp) ((add_le_add (b (y := -2 + y) ((39 - i) / 20) (by linarith) (.inr (by linarith)))
    (add_le_add (b (y := -1 + y) ((19 - i) / 20) (by linarith) (.inr (by linarith)))
    (add_le_add (b (y := y) (i / 20) (by positivity) (.inl (by linarith)))
    (b (y := 1 + y) ((20 + i) / 20) (by positivity) (.inl (by linarith)))))).trans ?_)
  --> ⊢ ((1 + ((39 - ↑i) / 20) ^ 2 / 32) ^ 32)⁻¹ + (((1 + ((19 - ↑i) / 20) ^ 2 / 32) ^ 32)⁻¹ + (((1 + (↑i / 20) ^ 2 / 32) ^ 32)⁻¹ + ((1 + ((20 + ↑i) / 20) ^ 2 / 32) ^ 32)⁻¹)) ≤ 1.85
  interval_cases i <;> norm_num

@[irreducible] def combine (z : Fin 113 → Oct) (ω : Level) : Oct := ∑ a, omul (probe ω a) (z a)

lemma expect_prod {ι α : Type} [Fintype ι] [DecidableEq ι] [Fintype α] (f : ι → α → ℝ) :
    𝔼 x : ι → α, ∏ i, f i (x i) = ∏ i, 𝔼 a, f i a := by
  simp [Fintype.expect_eq_sum_div_card, Fintype.prod_sum]

lemma expect_update {ι α : Type} [Fintype ι] [DecidableEq ι] [Fintype α] [Nonempty α] (f : (ι → α) → ℝ) (i) :
    𝔼 x, f x = 𝔼 x, 𝔼 a, f (Function.update x i a) := by
  refine .trans (b := 𝔼 x, 𝔼 _ : α, f x) (by simp) ?_
  --> ⊢ 𝔼 x, 𝔼 x_1, f x = 𝔼 x, 𝔼 a, f (Function.update x i a)
  simp only [← expect_product', univ_product_univ]
  --> ⊢ 𝔼 i, f i.1 = 𝔼 i_1, f (Function.update i_1.1 i i_1.2)
  exact Fintype.expect_bijective (fun p => (Function.update p.1 i p.2, p.1 i))
    (Function.Involutive.bijective fun _ => by simp) _ _ (by simp)

lemma small_ball (z : Fin 113 → Oct) (a) (z0 : 0 < z a ⬝ᵥ z a) :
    𝔼 ω, (if combine z ω ⬝ᵥ combine z ω < z a ⬝ᵥ z a / 256 then 1 else 0 : ℝ) ≤ 0.0000000065 := by
  rw [expect_update _ a]
  --> ⊢ (𝔼 x, 𝔼 a_1, if combine z (Function.update x a a_1) ⬝ᵥ combine z (Function.update x a a_1) < z a ⬝ᵥ z a / 256 then 1 else 0) ≤ 65e-10
  refine expect_le univ_nonempty fun ω _ => ?_
  --> ω : Fin 113 → Fin 8 → Coins;  x✝ : ω ∈ univ
  --> ⊢ (𝔼 a_1, if combine z (Function.update ω a a_1) ⬝ᵥ combine z (Function.update ω a a_1) < z a ⬝ᵥ z a / 256 then 1 else 0) ≤ 65e-10
  obtain ⟨x, hx⟩ : ∃ x : Oct, ∀ c l, omul (Pi.single l 1) (z a) ⬝ᵥ combine z (Function.update ω a c) =
      (count (c l) + x l) * (z a ⬝ᵥ z a / 32) := by
    refine ⟨fun l => 32 * (omul (Pi.single l 1) (z a) ⬝ᵥ ∑ b ∈ univ.erase a, omul (probe ω b) (z b)) / (z a ⬝ᵥ z a) - 344, fun c l => ?_⟩
    --> c : Fin 8 → Coins;  l : Fin 8
    --> ⊢ … = (↑(count (c l)) + (fun l => (32 * (omul (Pi.single l 1)) (z a) ⬝ᵥ ∑ b ∈ univ.erase a, (omul (probe ω b)) (z b)) / z a ⬝ᵥ z a - 344) l) * (z a ⬝ᵥ z a / 32)
    rw [combine, ← add_sum_erase _ _ (mem_univ a), dotProduct_add, omul_dot,
      sum_congr (g := fun b => omul (probe ω b) (z b)) rfl fun b h => by unfold probe; /-> b : Fin 113;  h : b ∈ univ.erase a  ⊢ (omul fun l => (↑(count (Function.update ω a c b l)) - 344) / 32) (z b) = (omul fun l => (↑(count (ω b l)) - 344) / 32) (z b) -/ rw [Function.update_of_ne (ne_of_mem_erase h)]]
    --> ⊢ Pi.single l 1 ⬝ᵥ probe (Function.update ω a c) a * z a ⬝ᵥ z a + … = (↑(count (c l)) + (fun l => (32 * (omul (Pi.single l 1)) (z a) ⬝ᵥ ∑ b ∈ univ.erase a, (omul (probe ω b)) (z b)) / z a ⬝ᵥ z a - 344) l) * (z a ⬝ᵥ z a / 32)
    simp only [single_dotProduct, probe, Function.update_self]; /-> ⊢ 1 * ((↑(count (c l)) - 344) / 32) * z a ⬝ᵥ z a + … = (↑(count (c l)) + (… - 344)) * (z a ⬝ᵥ z a / 32) -/ field
  refine (expect_le_expect (g := fun c => 60 * ∏ l, bump (count (c l) + x l)) fun c _ => ?_).trans ?_
  --> c : Fin 8 → Coins;  x✝ : c ∈ univ
  --> ⊢ (if combine z (Function.update ω a c) ⬝ᵥ combine z (Function.update ω a c) < z a ⬝ᵥ z a / 256 then 1 else 0) ≤ 60 * ∏ l, bump (↑(count (c l)) + x l)
  · split_ifs with h
    swap; /-> h : ¬combine z (Function.update ω a c) ⬝ᵥ combine z (Function.update ω a c) < z a ⬝ᵥ z a / 256  ⊢ 0 ≤ 60 * ∏ l, bump (↑(count (c l)) + x l) -/ exact mul_nonneg (by simp) (prod_nonneg fun _ _ => bump_nonneg _)
    --> h : combine z (Function.update ω a c) ⬝ᵥ combine z (Function.update ω a c) < z a ⬝ᵥ z a / 256
    --> ⊢ 1 ≤ 60 * ∏ l, bump (↑(count (c l)) + x l)
    have k := omul_frame (z a) (combine z (Function.update ω a c))
    --> k : ∑ l, ((omul (Pi.single l 1)) (z a) ⬝ᵥ combine z (Function.update ω a c)) ^ 2 = z a ⬝ᵥ z a * combine z (Function.update ω a c) ⬝ᵥ combine z (Function.update ω a c)
    simp only [hx, mul_pow, ← sum_mul] at k
    --> k : (∑ i, (↑(count (c i)) + x i) ^ 2) * (z a ⬝ᵥ z a / 32) ^ 2 = …
    have s : ∑ l, (count (c l) + x l) ^ 2 < 4 := lt_of_mul_lt_mul_right (k.trans_lt (by nlinarith only [h, z0])) (sq_nonneg _)
    have b (l) : exp (-(count (c l) + x l) ^ 2) ≤ bump (count (c l) + x l) := by
      have := (single_le_sum (fun _ _ => sq_nonneg _) (mem_univ l)).trans_lt s
      --> this : (↑(count (c l)) + x l) ^ 2 < 4
      rw [bump, if_pos (abs_lt_of_sq_lt_sq (by linarith) two_pos.le), exp_neg]
      --> ⊢ (rexp ((↑(count (c l)) + x l) ^ 2))⁻¹ ≤ ((1 + (↑(count (c l)) + x l) ^ 2 / 32) ^ 32)⁻¹
      generalize count (c l) + x l = y; clear * -
      --> y : ℝ  ⊢ (rexp (y ^ 2))⁻¹ ≤ ((1 + y ^ 2 / 32) ^ 32)⁻¹
      refine inv_anti₀ (by positivity) ?_
      --> ⊢ (1 + y ^ 2 / 32) ^ 32 ≤ rexp (y ^ 2)
      grw [add_comm 1, add_one_le_exp, ← exp_nat_mul, exp_le_exp]; push_cast; /-> ⊢ 32 * (y ^ 2 / 32) ≤ y ^ 2 -/ linarith only
    grw [← prod_le_prod (fun _ _ => (exp_pos _).le) fun l _ => b l, ← exp_sum, sum_neg_distrib, s]
    --> ⊢ 1 ≤ 60 * rexp (-4)
    rw [show (-4 : ℝ) = (4 : ℕ) * -1 by norm_num, exp_nat_mul]; grw [← exp_neg_one_gt_d9]; /-> ⊢ 1 ≤ 60 * 0.36787944116 ^ 4 -/ norm_num
  --> ⊢ 𝔼 i, 60 * ∏ l, bump (↑(count (i l)) + x l) ≤ 65e-10
  grw [← mul_expect, expect_prod fun l c => bump (count c + x l),
    prod_le_prod (fun _ _ => expect_nonneg fun _ _ => bump_nonneg _) fun l _ => expect_bump (x l)]
  --> ⊢ 60 * ∏ i, 3041e-5 * 1.85 ≤ 65e-10
  norm_num

def coin (j : Fin 113 × Fin 8 × Fin 16 × Fin 43) (ω : Level) : ℝ := 2 * (ω j.1 j.2.1 j.2.2.1 j.2.2.2).1 - 1

lemma coin_sign (j ω) : coin j ω = 1 ∨ coin j ω = -1 := by
  unfold coin; generalize ω _ _ _ _ = b; /-> b : Fin 2  ⊢ 2 * ↑↑b - 1 = 1 ∨ 2 * ↑↑b - 1 = -1 -/ fin_cases b <;> norm_num

lemma coin_flip (j) : ∃ e : Level ≃ Level, ∀ ω, coin j (e ω) = -coin j ω ∧ ∀ i ≠ j, coin i (e ω) = coin i ω := by
  refine ⟨Function.Involutive.toPerm (fun ω a l i k => if (a, l, i, k) = j then (ω a l i k).rev else ω a l i k)
    fun ω => by funext a l i k; by_cases h : (a, l, i, k) = j <;> simp [h], fun ω => ⟨?_, fun i h => by simp [coin, h, Function.Involutive.toPerm]⟩⟩
  --> ω : Level
  --> ⊢ coin j ((Function.Involutive.toPerm (fun ω a l i k => if (a, l, i, k) = j then (ω a l i k).rev else ω a l i k) ⋯) ω) = -coin j ω
  simp [coin, Function.Involutive.toPerm]; generalize ω _ _ _ _ = b; /-> b : Fin 2  ⊢ 2 * ↑(1 - ↑b) - 1 = 1 - 2 * ↑↑b -/ fin_cases b <;> norm_num

lemma combine_eq (z ω) : combine z ω = ∑ j, coin j ω • (64⁻¹ : ℝ) • omul (Pi.single j.2.1 1) (z j.1) := by
  have (a : Fin 113) : probe ω a = ∑ l, ∑ j, coin (a, l, j) ω • (64⁻¹ : ℝ) • Pi.single l 1 := by
    have k {ι : Type} [Fintype ι] (c : Fin 8 → ι → ℕ) (l) (h : Fintype.card ι = 688) :
        ((∑ j, c l j : ℕ) - 344) / 32 = (∑ l, ∑ j, (2 * c l j - 1 : ℝ) • (64⁻¹ : ℝ) • (Pi.single l 1 : Oct)) l := by
      simp [Finset.sum_apply, Pi.single_apply, h, ← sum_mul, ← mul_sum]; /-> ⊢ (∑ x, ↑(c l x) - 344) / 32 = (2 * ∑ i, ↑(c l i) - 688) * 64⁻¹ -/ ring
    ext l; rw [probe, count_eq]; /-> l : Fin 8  ⊢ (↑(∑ j, ↑(ω a l j.1 j.2)) - 344) / 32 = (∑ l, ∑ j, coin (a, l, j) ω • 64⁻¹ • Pi.single l 1) l -/ exact k (fun l (j : _ × _) => ω a l j.1 j.2) l (by simp)
  simp only [combine, this, Fintype.sum_prod_type, LinearMap.map_sum₂, LinearMap.map_smul₂]

lemma inverse_moment (z : Fin 113 → Oct) {w} (w0 : 0 < w) (h : ∀ a, z a ⬝ᵥ z a ≤ w) (k : w ≤ ∑ a, z a ⬝ᵥ z a) :
    (∑ a, z a ⬝ᵥ z a) * 𝔼 ω, Stein.f (w / 4096) (combine z ω ⬝ᵥ combine z ω) ≤ 1 := by
  have := Stein.bound (w := w / 4096) (S := 688 / 4096 * ∑ a, z a ⬝ᵥ z a) (by positivity) coin coin_sign coin_flip
    (fun j => (64⁻¹ : ℝ) • omul (Pi.single j.2.1 1) (z j.1)) (by linarith) (fun y => ?_) (fun j => ?_) _ (combine_eq z)
  --> this : (6 * (688 / 4096 * ∑ a, z a ⬝ᵥ z a) - 32 * (w / 4096)) * 𝔼 ω, Stein.f (w / 4096) (combine z ω ⬝ᵥ combine z ω) ≤ 1
  · refine le_trans (mul_le_mul_of_nonneg_right ?_ (expect_nonneg fun _ _ => ?_)) this
    --> ⊢ ∑ a, z a ⬝ᵥ z a ≤ 6 * (688 / 4096 * ∑ a, z a ⬝ᵥ z a) - 32 * (w / 4096)
    · linarith only [k]
    --> x✝¹ : Level;  x✝ : x✝¹ ∈ univ  ⊢ 0 ≤ Stein.f (w / 4096) (combine z x✝¹ ⬝ᵥ combine z x✝¹)
    · exact inv_nonneg.2 (le_max_of_le_right (by positivity))
  --> y : Fin 8 → ℝ
  --> ⊢ ∑ j, (64⁻¹ • (omul (Pi.single j.2.1 1)) (z j.1) ⬝ᵥ y) ^ 2 = (688 / 4096 * ∑ a, z a ⬝ᵥ z a) * y ⬝ᵥ y
  · simp only [Fintype.sum_prod_type, smul_dotProduct, smul_eq_mul, mul_pow, sum_const, nsmul_eq_mul, ← mul_sum, omul_frame, ← sum_mul]
    --> ⊢ 64⁻¹ ^ 2 * (↑(#univ) * ((∑ i, z i ⬝ᵥ z i) * y ⬝ᵥ y)) = (688 / 4096 * ∑ i, z i ⬝ᵥ z i) * y ⬝ᵥ y
    simp; /-> ⊢ (64 ^ 2)⁻¹ * (688 * ((∑ i, z i ⬝ᵥ z i) * y ⬝ᵥ y)) = (688 / 4096 * ∑ i, z i ⬝ᵥ z i) * y ⬝ᵥ y -/ ring
  --> j : Fin 113 × Fin 8 × Fin 16 × Fin 43
  --> ⊢ 64⁻¹ • (omul (Pi.single j.2.1 1)) (z j.1) ⬝ᵥ 64⁻¹ • (omul (Pi.single j.2.1 1)) (z j.1) ≤ w / 4096
  · simp [omul_dot]; /-> ⊢ 64⁻¹ * (64⁻¹ * z j.1 ⬝ᵥ z j.1) ≤ w / 4096 -/ linarith [h j.1]

lemma one_sum (z : Fin 113 → Oct) {τ N : ℝ} (τ0 : 0 < τ) (N0 : 0 ≤ N) (x : Level → ℝ) :
    𝔼 ω, ((∑ a, z a ⬝ᵥ z a) * (2 * x ω - x ω ^ 2 * τ) - x ω ^ 2 * N * (combine z ω ⬝ᵥ combine z ω)) ≤
      (∑ a, z a ⬝ᵥ z a) * ((τ + N)⁻¹ + 0.0000000065 / τ) := by
  obtain ⟨a, ha⟩ := Finite.exists_max fun a => z a ⬝ᵥ z a
  --> a : Fin 113;  ha : ∀ (x : Fin 113), z x ⬝ᵥ z x ≤ z a ⬝ᵥ z a
  rcases (self_nonneg (z a)).eq_or_lt with z0 | z0
  --> z0 : 0 = z a ⬝ᵥ z a
  · simp only [fun b => le_antisymm (z0 ▸ ha b) (self_nonneg (z b)), sum_const_zero, zero_mul]
    --> ⊢ 𝔼 i, (0 - x i ^ 2 * N * combine z i ⬝ᵥ combine z i) ≤ 0
    exact expect_le univ_nonempty fun ω _ => sub_nonpos.2 (mul_nonneg (by positivity) (self_nonneg _))
  --> z0 : 0 < z a ⬝ᵥ z a
  have k := single_le_sum (fun a _ => self_nonneg (z a)) (mem_univ a)
  --> k : z a ⬝ᵥ z a ≤ ∑ x, z x ⬝ᵥ z x
  have h1 := inverse_moment z z0 ha k; have h2 := small_ball z a z0; have n0 := z0.trans_le k
  --> h1 : (∑ a, z a ⬝ᵥ z a) * 𝔼 ω, Stein.f (z a ⬝ᵥ z a / 4096) (combine z ω ⬝ᵥ combine z ω) ≤ 1
  --> h2 : (𝔼 ω, if combine z ω ⬝ᵥ combine z ω < z a ⬝ᵥ z a / 256 then 1 else 0) ≤ 65e-10
  --> n0 : 0 < ∑ x, z x ⬝ᵥ z x
  generalize ∑ a, z a ⬝ᵥ z a = n, z a ⬝ᵥ z a = w at *
  --> n w : ℝ;  ha : ∀ (x : Fin 113), z x ⬝ᵥ z x ≤ w;  z0 : 0 < w;  k : w ≤ n
  --> h1 : n * 𝔼 ω, Stein.f (w / 4096) (combine z ω ⬝ᵥ combine z ω) ≤ 1
  --> h2 : (𝔼 ω, if combine z ω ⬝ᵥ combine z ω < w / 256 then 1 else 0) ≤ 65e-10;  n0 : 0 < n
  --> ⊢ 𝔼 ω, (n * (2 * x ω - x ω ^ 2 * τ) - x ω ^ 2 * N * combine z ω ⬝ᵥ combine z ω) ≤ n * ((τ + N)⁻¹ + 65e-10 / τ)
  refine (expect_le_expect (g := fun ω => n * ((τ + N * (n * Stein.f (w / 4096) (combine z ω ⬝ᵥ combine z ω))) / (τ + N) ^ 2 +
    (if combine z ω ⬝ᵥ combine z ω < w / 256 then 1 else 0) / τ)) fun ω _ => ?_).trans ?_
  --> ω : Level;  x✝ : ω ∈ univ
  --> ⊢ n * (2 * x ω - x ω ^ 2 * τ) - … ≤ n * ((τ + N * (n * Stein.f (w / 4096) (combine z ω ⬝ᵥ combine z ω))) / (τ + N) ^ 2 + (if combine z ω ⬝ᵥ combine z ω < w / 256 then 1 else 0) / τ)
  · have := self_nonneg (combine z ω)
    --> this : 0 ≤ combine z ω ⬝ᵥ combine z ω
    generalize combine z ω ⬝ᵥ combine z ω = y, x ω = x at *
    --> y x : ℝ;  this : 0 ≤ y
    --> ⊢ n * (2 * x - x ^ 2 * τ) - x ^ 2 * N * y ≤ n * ((τ + N * (n * Stein.f (w / 4096) y)) / (τ + N) ^ 2 + (if y < w / 256 then 1 else 0) / τ)
    unfold Stein.f; split_ifs with c
    --> c : y < w / 256  ⊢ … ≤ n * ((τ + N * (n * (max y (16 * (w / 4096)))⁻¹)) / (τ + N) ^ 2 + 1 / τ)
    · linear_combination (norm := (apply le_of_eq; field)) (by positivity :
        0 ≤ n * (x * τ - 1) ^ 2 / τ + x ^ 2 * N * y + n * (τ + N * n / max y (16 * (w / 4096))) / (τ + N) ^ 2)
    --> c : ¬y < w / 256  ⊢ … ≤ n * ((τ + N * (n * (max y (16 * (w / 4096)))⁻¹)) / (τ + N) ^ 2 + 0 / τ)
    have : 0 < y := by linarith
    rw [max_eq_left (by linarith)]
    --> ⊢ n * (2 * x - x ^ 2 * τ) - x ^ 2 * N * y ≤ n * ((τ + N * (n * y⁻¹)) / (τ + N) ^ 2 + 0 / τ)
    linear_combination (norm := (apply le_of_eq; field)) (by positivity :
      0 ≤ n * τ * (x - 1 / (τ + N)) ^ 2 + N * (x * y - n / (τ + N)) ^ 2 / y)
  --> ⊢ 𝔼 i, n * ((τ + N * (n * Stein.f (w / 4096) (combine z i ⬝ᵥ combine z i))) / (τ + N) ^ 2 + (if combine z i ⬝ᵥ combine z i < w / 256 then 1 else 0) / τ) ≤ n * ((τ + N)⁻¹ + 65e-10 / τ)
  simp only [← mul_expect, expect_add_distrib, ← expect_div, Fintype.expect_const]
  --> ⊢ n * ((τ + N * (n * 𝔼 i, …)) / (τ + N) ^ 2 + (𝔼 i, if … then 1 else 0) / τ) ≤ n * ((τ + N)⁻¹ + 65e-10 / τ)
  grw [h1, h2]; apply le_of_eq; /-> ⊢ n * ((τ + N * 1) / (τ + N) ^ 2 + 65e-10 / τ) = n * ((τ + N)⁻¹ + 65e-10 / τ) -/ field

lemma one_level {μ : Type} [Fintype μ] (z : μ → Fin 113 → Oct) {τ : ℝ} (τ0 : 0 < τ) :
    𝔼 ω, (τ + ∑ m, combine (z m) ω ⬝ᵥ combine (z m) ω)⁻¹ ≤ (τ + ∑ m, ∑ a, z m a ⬝ᵥ z m a)⁻¹ + 0.0000000065 / τ := by
  have q0 (ω) : 0 ≤ ∑ m, combine (z m) ω ⬝ᵥ combine (z m) ω := sum_nonneg fun _ _ => self_nonneg _
  rcases (sum_nonneg (s := univ) fun m _ => sum_nonneg (s := univ) fun a _ => self_nonneg (z m a)).eq_or_lt with N0 | N0
  --> N0 : 0 = ∑ i, ∑ i_1, z i i_1 ⬝ᵥ z i i_1
  · exact expect_le univ_nonempty fun ω _ => le_add_of_le_of_nonneg (by rw [← N0]; exact inv_anti₀ (by positivity) (add_le_add_right (q0 ω) _)) (by positivity)
  --> N0 : 0 < ∑ i, ∑ i_1, z i i_1 ⬝ᵥ z i i_1
  have := sum_le_sum (s := univ) fun m _ => one_sum (z m) τ0 N0.le fun ω => (τ + ∑ m, combine (z m) ω ⬝ᵥ combine (z m) ω)⁻¹
  --> this : ∑ i, 𝔼 ω, ((∑ a, z i a ⬝ᵥ z i a) * (2 * (τ + ∑ m, combine (z m) ω ⬝ᵥ combine (z m) ω)⁻¹ - (τ + ∑ m, combine (z m) ω ⬝ᵥ combine (z m) ω)⁻¹ ^ 2 * τ) - ((τ + ∑ m, combine (z m) ω ⬝ᵥ combine (z m) ω)⁻¹ ^ 2 * ∑ i, ∑ i_1, z i i_1 ⬝ᵥ z i i_1) * combine (z i) ω ⬝ᵥ combine (z i) ω) ≤ ∑ i, (∑ a, z i a ⬝ᵥ z i a) * ((τ + ∑ i, ∑ i_1, z i i_1 ⬝ᵥ z i i_1)⁻¹ + 65e-10 / τ)
  simp only [← expect_sum_comm, sum_sub_distrib, ← sum_mul, ← mul_sum] at this
  --> this : 𝔼 i, ((∑ i, ∑ i_1, z i i_1 ⬝ᵥ z i i_1) * (2 * (τ + ∑ m, combine (z m) i ⬝ᵥ combine (z m) i)⁻¹ - (τ + ∑ m, combine (z m) i ⬝ᵥ combine (z m) i)⁻¹ ^ 2 * τ) - ((τ + ∑ m, combine (z m) i ⬝ᵥ combine (z m) i)⁻¹ ^ 2 * ∑ i, ∑ i_1, z i i_1 ⬝ᵥ z i i_1) * ∑ m, combine (z m) i ⬝ᵥ combine (z m) i) ≤ (∑ i, ∑ i_1, z i i_1 ⬝ᵥ z i i_1) * …
  refine le_of_mul_le_mul_left (le_of_eq_of_le ?_ this) N0
  --> ⊢ (∑ i, ∑ i_1, z i i_1 ⬝ᵥ z i i_1) * … = 𝔼 i, ((∑ i, ∑ i_1, z i i_1 ⬝ᵥ z i i_1) * (2 * (τ + ∑ m, combine (z m) i ⬝ᵥ combine (z m) i)⁻¹ - (τ + ∑ m, combine (z m) i ⬝ᵥ combine (z m) i)⁻¹ ^ 2 * τ) - ((τ + ∑ m, combine (z m) i ⬝ᵥ combine (z m) i)⁻¹ ^ 2 * ∑ i, ∑ i_1, z i i_1 ⬝ᵥ z i i_1) * ∑ m, combine (z m) i ⬝ᵥ combine (z m) i)
  rw [mul_expect]; /-> ⊢ 𝔼 i, (∑ i, ∑ i_1, z i i_1 ⬝ᵥ z i i_1) * … = 𝔼 i, ((∑ i, ∑ i_1, z i i_1 ⬝ᵥ z i i_1) * (2 * … - … * τ) - ((τ + …)⁻¹ ^ 2 * ∑ i, ∑ i_1, z i i_1 ⬝ᵥ z i i_1) * ∑ m, combine (z m) i ⬝ᵥ combine (z m) i) -/ exact expect_congr rfl fun ω _ => by have := q0 ω; field

def horner (c : ℕ → ℝ) (x : ℕ → Ball) : ∀ K, ℕ → (Fin K → Level) → Oct
  | 0, _, _ => 0
  | K + 1, k, ω => c k • probe (ω 0) (Fin.last _) +
    omul (∑ a, x k a • probe (ω 0) a.castSucc) (horner c x K (k + 1) (Fin.tail ω))

theorem sketch_bound {ι : Type} [Fintype ι] (c : ℕ → ℝ) (x : ι → ℕ → Ball) (K k : ℕ) (hc : ∀ j < K + k, (j : ℝ)⁻¹ ≤ c j ^ 2)
    {μ : Type} [Fintype μ] (u : μ → ι → ℝ) {τ : ℝ} (τ0 : 0 < τ) :
    𝔼 ω, (τ + ∑ m, (∑ i, u m i • horner c (x i) K k ω) ⬝ᵥ ∑ i, u m i • horner c (x i) K k ω)⁻¹ ≤
      (τ + ∑ m, en (u m) (u m) fun i j => poly (x i) (x j) K k)⁻¹ + K * 0.0000000065 / τ := by
  induction K generalizing k μ τ with
  --> hc : ∀ j < 0 + k, (↑j)⁻¹ ≤ c j ^ 2
  --> ⊢ 𝔼 ω, (τ + ∑ m, (∑ i, u m i • horner c (x i) 0 k ω) ⬝ᵥ ∑ i, u m i • horner c (x i) 0 k ω)⁻¹ ≤ (τ + ∑ m, en (u m) (u m) fun i j => poly (x i) (x j) 0 k)⁻¹ + ↑0 * 65e-10 / τ
  | zero => simp [horner, poly, en]
  | succ K ih =>
    --> ih : ∀ (k : ℕ), (∀ j < K + k, (↑j)⁻¹ ≤ c j ^ 2) → ∀ {μ : Type} [inst : Fintype μ] (u : μ → ι → ℝ) {τ : ℝ}, 0 < τ → 𝔼 ω, (τ + ∑ m, (∑ i, u m i • horner c (x i) K k ω) ⬝ᵥ ∑ i, u m i • horner c (x i) K k ω)⁻¹ ≤ (τ + ∑ m, en (u m) (u m) fun i j => poly (x i) (x j) K k)⁻¹ + ↑K * 65e-10 / τ
    --> hc : ∀ j < K + 1 + k, (↑j)⁻¹ ≤ c j ^ 2
    --> ⊢ 𝔼 ω, (τ + ∑ m, (∑ i, u m i • horner c (x i) (K + 1) k ω) ⬝ᵥ ∑ i, u m i • horner c (x i) (K + 1) k ω)⁻¹ ≤ (τ + ∑ m, en (u m) (u m) fun i j => poly (x i) (x j) (K + 1) k)⁻¹ + ↑(K + 1) * 65e-10 / τ
    have := ih (k + 1) (fun j h => hc j (by omega)) (fun (m : μ × Fin 112) i => u m.1 i * x i k m.2)
      (τ := τ + ∑ m, (k : ℝ)⁻¹ * (∑ i, u m i) ^ 2) (by positivity)
    --> this : 𝔼 ω, (τ + ∑ m, (↑k)⁻¹ * (∑ i, u m i) ^ 2 + ∑ m, (∑ i, (u m.1 i * (x i k).ofLp m.2) • horner c (x i) K (k + 1) ω) ⬝ᵥ ∑ i, (u m.1 i * (x i k).ofLp m.2) • horner c (x i) K (k + 1) ω)⁻¹ ≤ (τ + ∑ m, (↑k)⁻¹ * (∑ i, u m i) ^ 2 + ∑ m, en (fun i => u m.1 i * (x i k).ofLp m.2) (fun i => u m.1 i * (x i k).ofLp m.2) fun i j => poly (x i) (x j) K (k + 1))⁻¹ + ↑K * 65e-10 / (τ + ∑ m, (↑k)⁻¹ * (∑ i, u m i) ^ 2)
    refine le_trans ?_ ((add_le_add_left this (0.0000000065 / τ)).trans ?_)
    --> ⊢ … ≤ 𝔼 ω, (τ + ∑ m, (↑k)⁻¹ * (∑ i, u m i) ^ 2 + ∑ m, (∑ i, (u m.1 i * (x i k).ofLp m.2) • horner c (x i) K (k + 1) ω) ⬝ᵥ ∑ i, (u m.1 i * (x i k).ofLp m.2) • horner c (x i) K (k + 1) ω)⁻¹ + 65e-10 / τ
    · rw [← Fintype.expect_equiv (Fin.consEquiv fun _ => Level) _ _ fun _ => rfl, ← univ_product_univ, expect_product, expect_comm,
        ← Fintype.expect_const (ι := Fin K → Level) (_ / τ), ← expect_add_distrib]
      --> ⊢ 𝔼 j, 𝔼 i, (τ + ∑ m, (∑ i_1, u m i_1 • horner c (x i_1) (K + 1) k ((Fin.consEquiv fun x => Level) (i, j))) ⬝ᵥ ∑ i_1, u m i_1 • horner c (x i_1) (K + 1) k ((Fin.consEquiv fun x => Level) (i, j)))⁻¹ ≤ 𝔼 i, ((τ + ∑ m, (↑k)⁻¹ * (∑ i, u m i) ^ 2 + ∑ m, (∑ i_1, (u m.1 i_1 * (x i_1 k).ofLp m.2) • horner c (x i_1) K (k + 1) i) ⬝ᵥ ∑ i_1, (u m.1 i_1 * (x i_1 k).ofLp m.2) • horner c (x i_1) K (k + 1) i)⁻¹ + 65e-10 / τ)
      refine expect_le_expect fun ω _ => le_trans (expect_congr rfl fun g _ => ?_).le ((one_level (fun m =>
        Fin.snoc (fun a => ∑ i, (u m i * x i k a) • horner c (x i) K (k + 1) ω) (((∑ i, u m i) * c k) • Pi.single 0 1)) τ0).trans ?_)
      --> ω : Fin K → Level;  x✝¹ : ω ∈ univ;  g : Level;  x✝ : g ∈ univ  ⊢ (long)
      · refine congrArg (fun s => (τ + s)⁻¹) (sum_congr rfl fun m _ => congrArg (fun y : Oct => y ⬝ᵥ y) ?_)
        --> m : μ;  x✝ : m ∈ univ
        --> ⊢ ∑ i, u m i • horner c (x i) (K + 1) k ((Fin.consEquiv fun x => Level) (g, ω)) = combine (Fin.snoc (fun a => ∑ i, (u m i * (x i k).ofLp a) • horner c (x i) K (k + 1) ω) (((∑ i, u m i) * c k) • Pi.single 0 1)) g
        rw [combine, Fin.sum_univ_castSucc, add_comm (G := Oct), Fin.snoc_last]
        --> ⊢ … = (omul (probe g (Fin.last 112))) … + ∑ i, (omul (probe g i.castSucc)) (Fin.snoc (fun a => ∑ i, (u m i * (x i k).ofLp a) • horner c (x i) K (k + 1) ω) (((∑ i, u m i) * c k) • Pi.single 0 1) i.castSucc)
        simp [horner, Fin.consEquiv, omul_one, sum_add_distrib, mul_smul, sum_smul, smul_sum]; /-> ⊢ ∑ x_1, ∑ x_2, u m x_1 • (x x_1 k).ofLp x_2 • (omul (probe g x_2.castSucc)) (horner c (x x_1) K (k + 1) ω) = ∑ x_1, ∑ x_2, u m x_2 • (x x_2 k).ofLp x_1 • (omul (probe g x_1.castSucc)) (horner c (x x_2) K (k + 1) ω) -/ exact sum_comm
      --> ω : Fin K → Level;  x✝ : ω ∈ univ  ⊢ (long)
      have : (0 : ℝ) ≤ ∑ m : μ × Fin 112, _ := sum_nonneg fun m _ => self_nonneg (∑ i, (u m.1 i * x i k m.2) • horner c (x i) K (k + 1) ω)
      --> this : 0 ≤ ∑ m, (∑ i, (u m.1 i * (x i k).ofLp m.2) • horner c (x i) K (k + 1) ω) ⬝ᵥ ∑ i, (u m.1 i * (x i k).ofLp m.2) • horner c (x i) K (k + 1) ω
      --> ⊢ (long)
      refine add_le_add_left (inv_anti₀ (by positivity) ?_) _
      rw [add_assoc, Fintype.sum_prod_type, ← sum_add_distrib]
      gcongr with m
      --> m : μ;  a✝ : m ∈ univ  ⊢ (long)
      grw [Fin.sum_univ_castSucc (n := 112), Fin.snoc_last, hc k (by omega)]
      simp; /-> ⊢ c k ^ 2 * (∑ i, u m i) ^ 2 + ∑ x_1, (∑ x_2, (u m x_2 * (x x_2 k).ofLp x_1) • horner c (x x_2) K (k + 1) ω) ⬝ᵥ ∑ x_2, (u m x_2 * (x x_2 k).ofLp x_1) • horner c (x x_2) K (k + 1) ω ≤ ∑ x_1, (∑ x_2, (u m x_2 * (x x_2 k).ofLp x_1) • horner c (x x_2) K (k + 1) ω) ⬝ᵥ ∑ x_2, (u m x_2 * (x x_2 k).ofLp x_1) • horner c (x x_2) K (k + 1) ω + (∑ i, u m i) * c k * ((∑ i, u m i) * c k) -/ linarith
    --> ⊢ (τ + ∑ m, (↑k)⁻¹ * (∑ i, u m i) ^ 2 + ∑ m, en (fun i => u m.1 i * (x i k).ofLp m.2) (fun i => u m.1 i * (x i k).ofLp m.2) fun i j => poly (x i) (x j) K (k + 1))⁻¹ + ↑K * 65e-10 / (τ + ∑ m, (↑k)⁻¹ * (∑ i, u m i) ^ 2) + 65e-10 / τ ≤ …
    grw [div_le_div_of_nonneg_left (a := K * (0.0000000065 : ℝ)) (by positivity) τ0
      (le_add_of_nonneg_right (by positivity : 0 ≤ ∑ m, (k : ℝ)⁻¹ * (∑ i, u m i) ^ 2))]
    --> ⊢ … + ↑K * 65e-10 / τ + 65e-10 / τ ≤ …
    apply le_of_eq
    --> ⊢ (τ + ∑ m, (↑k)⁻¹ * (∑ i, u m i) ^ 2 + ∑ m, en (fun i => u m.1 i * (x i k).ofLp m.2) (fun i => u m.1 i * (x i k).ofLp m.2) fun i j => poly (x i) (x j) K (k + 1))⁻¹ + ↑K * 65e-10 / τ + 65e-10 / τ = (τ + ∑ m, en (u m) (u m) fun i j => poly (x i) (x j) (K + 1) k)⁻¹ + ↑(K + 1) * 65e-10 / τ
    rw [add_assoc, add_assoc, Fintype.sum_prod_type, ← sum_add_distrib]
    --> ⊢ (τ + ∑ x_1, ((↑k)⁻¹ * (∑ i, u x_1 i) ^ 2 + ∑ y, en (fun i => u (x_1, y).1 i * (x i k).ofLp (x_1, y).2) (fun i => u (x_1, y).1 i * (x i k).ofLp (x_1, y).2) …))⁻¹ + (↑K * 65e-10 / τ + 65e-10 / τ) = …
    refine congrArg₂ (fun s t => (τ + s)⁻¹ + t) (sum_congr rfl fun m _ => ?_) (by push_cast; /-> ⊢ ↑K * 65e-10 / τ + 65e-10 / τ = (↑K + 1) * 65e-10 / τ -/ ring)
    --> m : μ;  x✝ : m ∈ univ
    --> ⊢ ((↑k)⁻¹ * (∑ i, u m i) ^ 2 + ∑ y, en (fun i => u (m, y).1 i * (x i k).ofLp (m, y).2) (fun i => u (m, y).1 i * (x i k).ofLp (m, y).2) …) = …
    simp only [poly, en_add]; congr 1
    --> ⊢ (↑k)⁻¹ * (∑ i, u m i) ^ 2 = en (u m) (u m) fun i j => (↑k)⁻¹
    · simp [en, ← sum_mul, ← mul_sum]; /-> ⊢ (↑k)⁻¹ * (∑ i, u m i) ^ 2 = ((∑ i, u m i) * ∑ i, u m i) * (↑k)⁻¹ -/ ring
    --> ⊢ (∑ x_1, en (fun i => u m i * (x i k).ofLp x_1) (fun i => u m i * (x i k).ofLp x_1) …) = en (u m) (u m) fun i j => inner ℝ (x i k) (x j k) * poly (x i) (x j) K (k + 1)
    unfold en; rw [sum_comm]; refine sum_congr rfl fun i _ => ?_
    --> i : ι;  x✝ : i ∈ univ
    --> ⊢ ∑ x_1, ∑ j, (fun i => u m i * (x i k).ofLp x_1) i * (fun i => u m i * (x i k).ofLp x_1) j * (fun i j => poly (x i) (x j) K (k + 1)) i j = ∑ j, u m i * u m j * (fun i j => …) i j
    rw [sum_comm]; refine sum_congr rfl fun j _ => ?_
    --> j : ι;  x✝ : j ∈ univ  ⊢ ∑ x_1, … = …
    simp only [PiLp.inner_apply, mul_sum, sum_mul]; /-> ⊢ ∑ x_1, u m i * (x i k).ofLp x_1 * (u m j * (x j k).ofLp x_1) * poly (x i) (x j) K (k + 1) = ∑ i_1, u m i * u m j * (inner ℝ ((x i k).ofLp i_1) ((x j k).ofLp i_1) * poly (x i) (x j) K (k + 1)) -/ exact sum_congr rfl fun a _ => by simp; /-> a : Fin 112;  x✝ : a ∈ univ  ⊢ u m i * (x i k).ofLp a * (u m j * (x j k).ofLp a) * poly (x i) (x j) K (k + 1) = u m i * u m j * ((x j k).ofLp a * (x i k).ofLp a * poly (x i) (x j) K (k + 1)) -/ ring

end Copolymer
end
end

section -- C.Steps


/-! The integer arithmetic of one step `v ↦ β + G v` of Horner's rule. -/

noncomputable section
namespace Copolymer
open Finset Real

lemma cast_div (a b : ℕ) : (a / b : ℕ) ≤ (a / b : ℝ) ∧ (a / b : ℝ) ≤ (a / b : ℕ) + 1 :=
  ⟨Nat.cast_div_le, Nat.floor_div_eq_div (K := ℝ) a b ▸ (Nat.lt_floor_add_one _).le⟩

def euclid : Oct ≃ₗ[ℝ] EuclideanSpace ℝ (Fin 8) := (WithLp.linearEquiv 2 ℝ _).symm

lemma norm_euclid (y) : ‖euclid y‖ = √(y ⬝ᵥ y) := by simp [EuclideanSpace.norm_eq, euclid, dotProduct, sq]

namespace Cell

def tally {M} [AddMonoid M] (A : List ℕ) (f : ℕ → M) : M := (A.map f).sum

lemma tally_nil {M} [AddMonoid M] (f : ℕ → M) : tally [] f = 0 := rfl
lemma tally_cons {M} [AddMonoid M] (f : ℕ → M) (a A) : tally (a :: A) f = f a + tally A f := List.sum_cons
lemma tally_one (f : ℕ → ℕ) (a) : tally [a] f = f a := add_zero _

def plus (l : ℕ) : List ℕ :=
  [[0], [0, 1, 2, 4, 7], [0, 2, 3, 4, 5], [0, 1, 3, 4, 6], [0, 4, 5, 6, 7], [0, 1, 3, 5, 7], [0, 1, 2, 5, 6], [0, 2, 3, 6, 7]].getD l []
def minus (l : ℕ) : List ℕ := [[1, 2, 3, 4, 5, 6, 7], [3, 5, 6], [1, 6, 7], [2, 5, 7], [1, 2, 3], [2, 4, 6], [3, 4, 7], [1, 4, 5]].getD l []

lemma omul_sum (g v : ℕ → ℝ) (l : Fin 8) :
    omul (g ·) (v ·) l = tally (plus l) (fun a => g a * v (l ^^^ a)) - tally (minus l) fun a => g a * v (l ^^^ a) := by
  fin_cases l <;> simp [omul_apply, octProduct, tally, plus, minus] <;> ring

def roughPart (A B : List ℕ) (g v : ℕ → ℕ) : ℕ :=
  tally A (fun a => g a * v a) + 3 * 2 ^ 26 * tally B v + 14 * 2 ^ 27 * tally B g + 42 * 2 ^ 53 * tally A fun _ => 1

def roughStep (g v : ℕ → ℕ) (b l : ℕ) : ℕ :=
  (roughPart (plus l) (minus l) g (fun a => v (l ^^^ a)) + b * 2 ^ 26 + 2 ^ 25 - roughPart (minus l) (plus l) g fun a => v (l ^^^ a)) / 2 ^ 26

lemma roughStep_spec {g v b} {l : Fin 8} (h : 0 < roughStep g v b l) :
    |(roughStep g v b l - b) * 2 ^ 28 - omul (g · / 2 ^ 26 - 3) (v · * 2 ^ 28 - 14 * 2 ^ 55) l| ≤ 2 ^ 27 := by
  have e (A) (v : ℕ → ℕ) : tally A (fun a => (g a / 2 ^ 26 - 3 : ℝ) * (v a * 2 ^ 28 - 14 * 2 ^ 55)) =
      4 * (roughPart A [] g v - roughPart [] A g v : ℝ) := by
    unfold roughPart; push_cast; /-> ⊢ … = 4 * (↑(tally A fun a => g a * v a) + 201326592 * ↑(tally [] v) + 1879048192 * ↑(tally [] g) + 378302368699121664 * ↑(tally A fun x => 1) - (↑(tally [] fun a => g a * v a) + 201326592 * ↑(tally A v) + 1879048192 * ↑(tally A g) + 378302368699121664 * ↑(tally [] fun x => 1))) -/ induction A <;> simp only [tally_nil, tally_cons] at * <;> push_cast at * <;> linarith
  have s (A B v) : roughPart A B g v = roughPart A [] g v + roughPart [] B g v := by simp only [roughPart, tally_nil]; /-> ⊢ ((tally A fun a => g a * v a) + 3 * 2 ^ 26 * tally B v + 14 * 2 ^ 27 * tally B g + 42 * 2 ^ 53 * tally A fun x => 1) = ((tally A fun a => g a * v a) + 3 * 2 ^ 26 * 0 + 14 * 2 ^ 27 * 0 + 42 * 2 ^ 53 * tally A fun x => 1) + (0 + 3 * 2 ^ 26 * tally B v + 14 * 2 ^ 27 * tally B g + 42 * 2 ^ 53 * 0) -/ ring
  erw [omul_sum (g · / 2 ^ 26 - 3) (v · * 2 ^ 28 - 14 * 2 ^ 55), e, e]
  --> ⊢ |… - (4 * (↑(roughPart (plus ↑l) [] g fun a => v (↑l ^^^ a)) - ↑(roughPart [] (plus ↑l) g fun a => v (↑l ^^^ a))) - 4 * (↑(roughPart (minus ↑l) [] g fun a => v (↑l ^^^ a)) - ↑(roughPart [] (minus ↑l) g fun a => v (↑l ^^^ a))))| ≤ 2 ^ 27
  have k {r x y : ℕ} (h : 0 < r) (e : r = (x - y) / 2 ^ 26) : r * 2 ^ 26 + y ≤ x ∧ x ≤ (r + 1) * 2 ^ 26 + y := by omega
  specialize k h (roughStep.eq_1 ..)
  --> k : (roughStep g v b ↑l * 2 ^ 26 + roughPart (minus ↑l) (plus ↑l) g fun a => v (↑l ^^^ a)) ≤ (roughPart (plus ↑l) (minus ↑l) g fun a => v (↑l ^^^ a)) + b * 2 ^ 26 + 2 ^ 25 ∧ (roughPart (plus ↑l) (minus ↑l) g fun a => v (↑l ^^^ a)) + b * 2 ^ 26 + 2 ^ 25 ≤ (roughStep g v b ↑l + 1) * 2 ^ 26 + roughPart (minus ↑l) (plus ↑l) g fun a => v (↑l ^^^ a)
  rw [s (plus _), s (minus _)] at k; rify at k
  rw [abs_le]; /-> ⊢ -2 ^ 27 ≤ … ∧ (↑(roughStep g v b ↑l) - ↑b) * 2 ^ 28 - (4 * (↑(roughPart (plus ↑l) [] g fun a => v (↑l ^^^ a)) - ↑(roughPart [] (plus ↑l) g fun a => v (↑l ^^^ a))) - 4 * (↑(roughPart (minus ↑l) [] g fun a => v (↑l ^^^ a)) - ↑(roughPart [] (minus ↑l) g fun a => v (↑l ^^^ a)))) ≤ 2 ^ 27 -/ constructor <;> linarith only [k]

def raiseBy (x y : ℕ) : ℕ := if x = 0 then 0 else x + y

def sharpPart (A : List ℕ) (g v : ℕ → ℕ) : ℕ :=
  raiseBy (tally A (fun a => g a / 2 ^ 30 * (v a / 2 ^ 30)) + tally A (fun a => g a / 2 ^ 30 * (v a % 2 ^ 30)) / 2 ^ 30 +
      tally A (fun a => g a % 2 ^ 30 * (v a / 2 ^ 30)) / 2 ^ 30 + 110 * 2 ^ 55 -
      (3 * 2 ^ 28 * tally A (v · / 2 ^ 30) + (3 * tally A (v · % 2 ^ 30) + 7 * tally A (g · % 2 ^ 30)) / 4))
    ((84 * 2 ^ 55 + 1) * tally A (fun _ => 1) / 2) - 14 * 2 ^ 27 * tally A (g · / 2 ^ 30)

lemma sharpPart_spec {A g v} (h : sharpPart A g v ≠ 0) :
    |(sharpPart A g v : ℝ) - 110 * 2 ^ 55 + 0.75 - tally (M := ℝ) A fun a => (g a / 2 ^ 58 - 3 : ℝ) * (v a / 4 - 14 * 2 ^ 55)| ≤ (tally A fun _ => 1 : ℕ) / 2 + (1.75 : ℝ) := by
  obtain ⟨x, hx, e⟩ : ∃ x : ℕ, x ≤ 2 ^ 60 * tally A (fun _ => 1) ∧ tally (M := ℝ) A (fun a => (g a / 2 ^ 58 - 3 : ℝ) * (v a / 4 - 14 * 2 ^ 55)) =
      (2 ^ 60 * tally (M := ℕ) A (fun a => g a / 2 ^ 30 * (v a / 2 ^ 30)) + 2 ^ 30 * tally (M := ℕ) A (fun a => g a / 2 ^ 30 * (v a % 2 ^ 30)) +
      2 ^ 30 * tally (M := ℕ) A (fun a => g a % 2 ^ 30 * (v a / 2 ^ 30)) + x + 42 * 2 ^ 115 * (tally (M := ℕ) A fun _ => 1 : ℕ) -
      3 * 2 ^ 58 * (2 ^ 30 * tally (M := ℕ) A (v · / 2 ^ 30) + tally (M := ℕ) A (v · % 2 ^ 30)) - 14 * 2 ^ 57 * (2 ^ 30 * tally (M := ℕ) A (g · / 2 ^ 30) + tally (M := ℕ) A (g · % 2 ^ 30)) : ℤ) / 2 ^ 60 := by
    clear h
    induction A with
    --> ⊢ ∃ x ≤ 2 ^ 60 * tally [] fun x => 1, (tally [] …) = ↑(2 ^ 60 * ↑(tally [] …) + 2 ^ 30 * ↑(tally [] …) + 2 ^ 30 * ↑(tally [] …) + ↑x + 42 * 2 ^ 115 * ↑(tally [] fun x => 1) - 3 * 2 ^ 58 * (2 ^ 30 * ↑(tally [] fun x => v x / 2 ^ 30) + ↑(tally [] fun x => v x % 2 ^ 30)) - 14 * 2 ^ 57 * (2 ^ 30 * ↑(tally [] fun x => g x / 2 ^ 30) + ↑(tally [] fun x => g x % 2 ^ 30))) / 2 ^ 60
    | nil => simp [tally]
    | cons a A ih => ?_
    --> a : ℕ  ⊢ (long)
    obtain ⟨x, hx, e⟩ := ih
    --> x : ℕ;  hx : x ≤ 2 ^ 60 * tally A fun x => 1  ⊢ (long)
    have : g a % 2 ^ 30 * (v a % 2 ^ 30) ≤ 2 ^ 30 * 2 ^ 30 := Nat.mul_le_mul (by omega) (by omega)
    have d (x : ℕ) : (x : ℝ) = 2 ^ 30 * (x / 2 ^ 30 : ℕ) + (x % 2 ^ 30 : ℕ) := mod_cast (x.div_add_mod _).symm
    simp only [tally_cons]
    refine ⟨x + g a % 2 ^ 30 * (v a % 2 ^ 30), by omega, ?_⟩
    rw [e, d (g a), d (v a)]; simp only [Int.cast_add, Int.cast_sub, Int.cast_mul, Int.cast_natCast]; push_cast; ring
  --> x : ℕ;  hx : x ≤ 2 ^ 60 * tally A fun x => 1
  rw [e]; generalize hz : (_ - _ : ℤ) = z
  --> z : ℤ
  --> hz : 2 ^ 60 * ↑(tally A fun a => g a / 2 ^ 30 * (v a / 2 ^ 30)) + 2 ^ 30 * ↑(tally A fun a => g a / 2 ^ 30 * (v a % 2 ^ 30)) + 2 ^ 30 * ↑(tally A fun a => g a % 2 ^ 30 * (v a / 2 ^ 30)) + ↑x + 42 * 2 ^ 115 * ↑(tally A fun x => 1) - 3 * 2 ^ 58 * (2 ^ 30 * ↑(tally A fun x => v x / 2 ^ 30) + ↑(tally A fun x => v x % 2 ^ 30)) - 14 * 2 ^ 57 * (2 ^ 30 * ↑(tally A fun x => g x / 2 ^ 30) + ↑(tally A fun x => g x % 2 ^ 30)) = z
  --> ⊢ |↑(sharpPart A g v) - 110 * 2 ^ 55 + 0.75 - ↑z / 2 ^ 60| ≤ ↑(tally A fun x => 1) / 2 + 1.75
  have k : |2 ^ 60 * (sharpPart A g v : ℤ) - 110 * 2 ^ 115 + 3 * 2 ^ 58 - z| ≤ 2 ^ 59 * (tally A fun _ => 1 : ℕ) + (7 : ℤ) * 2 ^ 58 := by
    have e := sharpPart.eq_1 A g v
    rw [raiseBy] at e; rw [abs_le]; /-> ⊢ -(2 ^ 59 * ↑(tally A fun x => 1) + 7 * 2 ^ 58) ≤ … ∧ 2 ^ 60 * ↑(sharpPart A g v) - 110 * 2 ^ 115 + 3 * 2 ^ 58 - z ≤ … -/ split_ifs at e <;> omega
  --> k : |2 ^ 60 * ↑(sharpPart A g v) - 110 * 2 ^ 115 + 3 * 2 ^ 58 - z| ≤ 2 ^ 59 * ↑(tally A fun x => 1) + 7 * 2 ^ 58
  rw [abs_le] at k ⊢; rify at k; /-> k : -(2 ^ 59 * ↑(tally A fun x => 1) + 7 * 2 ^ 58) ≤ … - ↑z ∧ 2 ^ 60 * ↑(sharpPart A g v) - 110 * 2 ^ 115 + 3 * 2 ^ 58 - ↑z ≤ …  ⊢ -(↑(tally A fun x => 1) / 2 + 1.75) ≤ … ∧ ↑(sharpPart A g v) - 110 * 2 ^ 55 + 0.75 - ↑z / 2 ^ 60 ≤ ↑(tally A fun x => 1) / 2 + 1.75 -/ constructor <;> linarith only [k]

def sharpStep (g v : ℕ → ℕ) (b l : ℕ) : ℕ :=
  let y := sharpPart (minus l) g fun a => v (l ^^^ a)
  if y = 0 then 0 else raiseBy (sharpPart (plus l) g fun a => v (l ^^^ a)) (b * 2 ^ 28) - y

lemma sharpStep_spec {g v b} {l : Fin 8} (h : 0 < sharpStep g v b l) :
    |sharpStep g v b l - b * 2 ^ 28 - omul (g · / 2 ^ 58 - 3) (v · / 4 - 14 * 2 ^ 55) l| ≤ 7.5 := by
  have k {r x y b : ℕ} (h : 0 < r) (e : r = if y = 0 then 0 else raiseBy x b - y) : x ≠ 0 ∧ y ≠ 0 ∧ r + y = x + b := by grind [raiseBy]
  obtain ⟨x, y, e⟩ := k h (sharpStep.eq_1 ..)
  --> x : (sharpPart (plus ↑l) g fun a => v (↑l ^^^ a)) ≠ 0
  --> y : (sharpPart (minus ↑l) g fun a => v (↑l ^^^ a)) ≠ 0
  --> e : (sharpStep g v b ↑l + sharpPart (minus ↑l) g fun a => v (↑l ^^^ a)) = (sharpPart (plus ↑l) g fun a => v (↑l ^^^ a)) + b * 2 ^ 28
  have n := (by decide : ∀ l : Fin 8, tally (plus l) (fun _ => 1) + tally (minus l) (fun _ => 1) = 8) l
  --> n : ((tally (plus ↑l) fun x => 1) + tally (minus ↑l) fun x => 1) = 8
  erw [omul_sum (g · / 2 ^ 58 - 3) (v · / 4 - 14 * 2 ^ 55), abs_le]
  rify at e n; /-> e : ↑(sharpStep g v b ↑l) + ↑(sharpPart (minus ↑l) g fun a => v (↑l ^^^ a)) = ↑… + ↑b * 2 ^ 28;  n : ↑(tally (plus ↑l) fun x => 1) + ↑(tally (minus ↑l) fun x => 1) = 8  ⊢ (long) -/ constructor <;> linarith only [abs_le.1 (sharpPart_spec x), abs_le.1 (sharpPart_spec y), e, n]

def errorStep (M : ℕ → ℕ) (δ : ℕ) (g v : ℕ → ℕ) (e : ℕ) : ℕ :=
  let n := (tally [7, 6, 5, 4, 3, 2, 1, 0] (fun a => g a * g a) + 75497472 - 6144 * tally [7, 6, 5, 4, 3, 2, 1, 0] g) / 1024
  if n < 8192 ∧ 0 < e ∧ ∀ l : ℕ, l < 8 → 0 < v l then δ + e * M n / 1024 else 0

def centred (r : ℕ → ℕ) : Oct := (r · - 14 * 2 ^ 55)

/-- Unless something underflowed, `r` holds `y` and a bound on the error. -/
def Tracks (r : ℕ → ℕ) (y : Oct) : Prop := (∀ l < 9, 0 < r l) → ‖euclid (centred r - y)‖ ≤ r 8

lemma Tracks.step {r r' g v δ ε} {G β y : Oct} {M : ℕ → ℕ} (t : Tracks r y) (hM : ∀ x < 8192, √(1024 * (x + 1) : ℕ) + 3 ≤ M x)
    (he : r' 8 = errorStep M δ g v (r 8)) (hv : ∀ k < 8, 0 < v k → 0 < r k) (hδ : 0 ≤ ε ∧ 2.9 * ε + 1 ≤ (δ : ℝ))
    (h : (∀ l < 8, 0 < g l ∧ g l < 6144) → ∀ l : Fin 8, |1024 * G l + 3072 - g l| ≤ (1 : ℝ) ∧
      (0 < r' l → |centred r' l - β l - omul G (centred r) l| ≤ ε)) : Tracks r' (β + omul G y) := by
  intro pos
  --> pos : ∀ l < 9, 0 < r' l  ⊢ ‖euclid (centred r' - (β + (omul G) y))‖ ≤ ↑(r' 8)
  have root {x : Oct} {ε} (ε0 : 0 ≤ ε) (h : ∀ l, |x l| ≤ ε) : ‖euclid x‖ ≤ 2.9 * ε := norm_euclid x ▸ sqrt_le_iff.2 ⟨by positivity,
    (sum_le_card_nsmul _ _ (ε ^ 2) fun l _ => by nlinarith only [abs_le.1 (h l)]).trans (by simp; /-> hδ : 0 ≤ ε✝ ∧ 2.9 * ε✝ + 1 ≤ ↑δ;  h✝ : (∀ l < 8, 0 < g l ∧ g l < 6144) → ∀ (l : Fin 8), |1024 * G l + 3072 - ↑(g ↑l)| ≤ 1 ∧ (0 < r' ↑l → |centred r' l - β l - (omul G) (centred r) l| ≤ ε✝);  x : Oct;  ε0 : 0 ≤ ε;  h : ∀ (l : Fin 8), |x l| ≤ ε  ⊢ 8 * ε ^ 2 ≤ (2.9 * ε) ^ 2 -/ linarith only [sq_nonneg ε])⟩
  obtain ⟨n, hn, e⟩ : ∃ n : ℕ, n = ∑ l : Fin 8, (g l - 3072 : ℤ) ^ 2 ∧
      tally [7, 6, 5, 4, 3, 2, 1, 0] (fun a => g a * g a) + 75497472 - 6144 * tally [7, 6, 5, 4, 3, 2, 1, 0] g = n := by
    obtain ⟨n, hn⟩ := Int.eq_ofNat_of_zero_le (a := ∑ l : Fin 8, (g l - 3072) ^ 2) (by positivity)
    --> n : ℕ;  hn : ∑ l, (↑(g ↑l) - 3072) ^ 2 = ↑n
    exact ⟨n, hn.symm, Nat.sub_eq_of_eq_add (by zify [← hn]; simp [tally, Fin.sum_univ_eight]; ring)⟩
  simp only [errorStep, e] at he
  --> he : r' 8 = if n / 1024 < 8192 ∧ 0 < r 8 ∧ ∀ l < 8, 0 < v l then δ + r 8 * M (n / 1024) / 1024 else 0
  obtain ⟨c, -⟩ := ite_ne_right_iff.1 (he ▸ (pos 8 (by simp)).ne')
  --> c : n / 1024 < 8192 ∧ 0 < r 8 ∧ ∀ l < 8, 0 < v l
  specialize h fun l hl => by
    --> l : ℕ;  hl : l < 8  ⊢ 0 < g l ∧ g l < 6144
    have := abs_lt_of_sq_lt_sq' (b := 3072) ((single_le_sum (f := fun l : Fin 8 => (g l - 3072 : ℤ) ^ 2) (fun _ _ => sq_nonneg _)
      (mem_univ ⟨l, hl⟩)).trans_lt (by clear e he; omega)) (by simp)
    --> this : -3072 < ↑(g ↑⟨l, hl⟩) - 3072 ∧ ↑(g ↑⟨l, hl⟩) - 3072 < 3072
    dsimp only at this; clear * - this; /-> this : -3072 < ↑(g l) - 3072 ∧ ↑(g l) - 3072 < 3072 -/ omega
  --> h : ∀ (l : Fin 8), |1024 * G l + 3072 - ↑(g ↑l)| ≤ 1 ∧ (0 < r' ↑l → |centred r' l - β l - (omul G) (centred r) l| ≤ ε)
  have a : ‖euclid G‖ ≤ M (n / 1024) / 1024 := by
    grw [le_div_iff₀' (by simp), ← norm_smul_of_nonneg (by simp), norm_le_insert' _ (euclid (g · - 3072)), ← map_smul, ← map_sub, ← hM _ c.1]
    --> ⊢ ‖euclid fun x => ↑(g ↑x) - 3072‖ + ‖euclid (1024 • G - fun x => ↑(g ↑x) - 3072)‖ ≤ √↑(1024 * (n / 1024 + 1)) + 3
    refine add_le_add ?_ ((root zero_le_one fun l => le_of_eq_of_le (by simp [sub_sub_eq_add_sub]) (h l).1).trans (by norm_num))
    --> ⊢ ‖euclid fun x => ↑(g ↑x) - 3072‖ ≤ √↑(1024 * (n / 1024 + 1))
    rify at hn; grw [norm_euclid, ← Nat.lt_mul_div_succ n (by simp), hn]; /-> hn : ↑n = ∑ x, (↑(g ↑x) - 3072) ^ 2  ⊢ √((fun x => ↑(g ↑x) - 3072) ⬝ᵥ fun x => ↑(g ↑x) - 3072) ≤ √(∑ x, (↑(g ↑x) - 3072) ^ 2) -/ simp [dotProduct, sq]
  specialize t fun l hl => (Nat.lt_succ_iff_lt_or_eq.1 hl).elim (fun h => hv l h (c.2.2 l h)) (· ▸ c.2.1)
  --> t : ‖euclid (centred r - y)‖ ≤ ↑(r 8)
  grw [he, if_pos c, Nat.cast_add, ← sub_le_iff_le_add.2 (cast_div ..).2, Nat.cast_mul, mul_div_assoc, Nat.cast_ofNat, ← a, ← t, ← sub_sub, map_sub,
    norm_sub_le_norm_sub_add_norm_sub _ (euclid (omul G (centred r))), ← map_sub, root (x := _ - _ - _) hδ.1 fun l => (h l).2 (pos l (by omega))]
  --> ⊢ 2.9 * ε + ‖euclid ((omul G) (centred r)) - euclid ((omul G) y)‖ ≤ ↑δ + (‖euclid (centred r - y)‖ * ‖euclid G‖ - 1)
  simp only [← map_sub, norm_euclid, omul_dot, sqrt_mul (self_nonneg _)]; /-> ⊢ 2.9 * ε + √(G ⬝ᵥ G) * √((centred r - y) ⬝ᵥ (centred r - y)) ≤ ↑δ + (√((centred r - y) ⬝ᵥ (centred r - y)) * √(G ⬝ᵥ G) - 1) -/ linarith only [hδ]

end Cell
end Copolymer
end
end

section -- C.Coordinates




/-! The fixed-point coordinates of a cell's items, and the error of cutting them short. -/

noncomputable section
namespace Copolymer
open Finset Real Matrix Numerics Frame

lemma cast_dist (a b : ℕ) : (max a b - min a b : ℕ) = |(a - b : ℝ)| := by
  rw [Nat.cast_sub min_le_max, Nat.cast_max, Nat.cast_min, max_sub_min_eq_abs']

def blockDot (x y : ℕ → ℕ) (a b n : ℕ) : ℕ := ∑ j ∈ range (n * 8), x (a + j) * y (b + j)

def chained (S : ℕ → ℕ → ℕ → ℕ) (a b n m : ℕ) : ℕ → ℕ → ℕ
  | 0, _ => 0
  | f + 1, k => if n ≤ k then 0 else S (a + k * 8) (b + k * 8) (n - k) + chained S a b n m f (k + m)

lemma chained_eq {x y a b n} (S m f k) (hS : ∀ a b n, S a b n = blockDot x y a b (min n m)) (h : n ≤ k + f * m) :
    chained S a b n m f k = blockDot x y (a + k * 8) (b + k * 8) (n - k) := by
  induction f generalizing k with
  --> h : n ≤ k + 0 * m  ⊢ chained S a b n m 0 k = blockDot x y (a + k * 8) (b + k * 8) (n - k)
  | zero => simp [chained, blockDot, show n - k = 0 by omega]
  | succ f ih => ?_
  --> ih : ∀ (k : ℕ), n ≤ k + f * m → chained S a b n m f k = blockDot x y (a + k * 8) (b + k * 8) (n - k)
  --> h : n ≤ k + (f + 1) * m  ⊢ chained S a b n m (f + 1) k = blockDot x y (a + k * 8) (b + k * 8) (n - k)
  rw [chained, ih _ (by linarith), hS]
  --> ⊢ (if n ≤ k then 0 else blockDot x y (a + k * 8) (b + k * 8) (min (n - k) m) + blockDot x y (a + (k + m) * 8) (b + (k + m) * 8) (n - (k + m))) = …
  split_ifs with c; /-> c : n ≤ k  ⊢ 0 = blockDot x y (a + k * 8) (b + k * 8) (n - k) -/ simp [blockDot, c]
  --> c : ¬n ≤ k
  --> ⊢ blockDot x y (a + k * 8) (b + k * 8) (min (n - k) m) + blockDot x y (a + (k + m) * 8) (b + (k + m) * 8) (n - (k + m)) = blockDot x y (a + k * 8) (b + k * 8) (n - k)
  rcases le_total (n - k) m with d | d; /-> d : n - k ≤ m -/ simp [blockDot, d, ← Nat.sub_sub]
  --> d : m ≤ n - k
  rw [min_eq_right d, show n - k = m + (n - (k + m)) by omega]
  --> ⊢ blockDot x y (a + k * 8) (b + k * 8) m + … = blockDot x y (a + k * 8) (b + k * 8) (m + (n - (k + m)))
  simp only [blockDot, add_mul, sum_range_add, add_assoc]

macro "unroll" S:term:max m:term:max f:term:max hS:term:max hD:term:max : tactic => `(tactic| (
  refine .trans (by simp only [$hD:term, chained, Nat.reduceAdd, Nat.reduceMul]) (chained_eq $S $m $f 0 (fun a b n => ?_) (by omega))
  simp only [$hS:term, max_eq_left (Nat.le_add_left ..), Nat.reduceSubDiff, Nat.add_sub_cancel]
  rcases n with _ | _ | _ | _ | n <;> simp [blockDot, sum_range_succ, add_assoc]))

lemma prefix_eq {T : ℕ → ℕ} {B : ℕ → ℕ → ℕ} (hT : ∀ p, T p = if p % 15 = 0 then 0 else
      (if p ≤ p - 1 ∧ p / 2 ≤ p - 1 ∧ p / 4 ≤ p - 1 then 0 else T (p - 1)) + B (p / 15) (p % 15 - 1))
    (i) (f : ℕ → ℕ) (hB : ∀ b, B i b = ∑ k ∈ range 8, f (b * 8 + k)) (n) (h : n ≤ 14) : T (i * 15 + n) = ∑ j ∈ range (n * 8), f j := by
  induction n with
  --> h : 0 ≤ 14  ⊢ T (i * 15 + 0) = ∑ j ∈ range (0 * 8), f j
  | zero => rw [hT]; /-> ⊢ (if (i * 15 + 0) % 15 = 0 then 0 else (if i * 15 + 0 ≤ i * 15 + 0 - 1 ∧ (i * 15 + 0) / 2 ≤ i * 15 + 0 - 1 ∧ (i * 15 + 0) / 4 ≤ i * 15 + 0 - 1 then 0 else T (i * 15 + 0 - 1)) + B ((i * 15 + 0) / 15) ((i * 15 + 0) % 15 - 1)) = ∑ j ∈ range (0 * 8), f j -/ simp
  --> ih : n ≤ 14 → T (i * 15 + n) = ∑ j ∈ range (n * 8), f j;  h : n + 1 ≤ 14
  --> ⊢ T (i * 15 + (n + 1)) = ∑ j ∈ range ((n + 1) * 8), f j
  | succ n ih => rw [hT, if_neg (by omega), if_neg (by omega), add_one_mul, sum_range_add, ← ih (by omega), ← hB]; /-> ⊢ T (i * 15 + (n + 1) - 1) + B ((i * 15 + (n + 1)) / 15) ((i * 15 + (n + 1)) % 15 - 1) = T (i * 15 + n) + B i n -/ congr 2 <;> omega

lemma sum_tail (f : ℕ → ℕ) {n} (h : n ≤ 14) : ∑ j ∈ range (14 * 8), f j = ∑ j ∈ range 112, (if n * 8 ≤ j then f j else 0) + ∑ j ∈ range (n * 8), f j := by
  rw [← sum_filter, ← sum_filter_add_sum_filter_not _ (n * 8 ≤ ·)]; congr 2; ext; simp; /-> ⊢ a✝ < n * 8 → a✝ < 112 -/ omega

lemma block_div {b k} (h : k < 8) : (b * 8 + k) / 8 = b := by omega

lemma sum_window (f : ℕ → ℝ) {a n N} (p : ℕ → Prop) [DecidablePred p] (h : ∀ j, j < N ∧ p j ↔ a ≤ j ∧ j < a + n) :
    ∑ j ∈ range N, (if p j then f j else 0) = ∑ j ∈ range n, f (a + j) := by
  rw [← sum_filter, show filter p (range N) = Ico a (a + n) by ext; simp [h], sum_Ico_eq_sum_range, Nat.add_sub_cancel_left]

lemma limb_dot (x y a b n f) : blockDot x y (a + min f 14 * 8) (b + min f 14 * 8) (min n 14 - min f 14) =
    ∑ j ∈ range 112, if f ≤ j / 8 ∧ j / 8 < n then (x (a + j) * y (b + j) : ℝ) else 0 := by
  rw [sum_window (a := min f 14 * 8) (n := (min n 14 - min f 14) * 8) _ _ (by omega)]; /-> ⊢ … = ∑ j ∈ range ((min n 14 - min f 14) * 8), ↑(x (a + (min f 14 * 8 + j))) * ↑(y (b + (min f 14 * 8 + j))) -/ simp [blockDot, add_assoc]

lemma cast_up (a b : ℕ) : (a / b : ℝ) ≤ (a / b + 1 : ℕ) := by simpa using (cast_div a b).2

lemma le_damped (x y : ℕ) : (x * 16384 / y : ℝ) ≤ damped x y := by
  unfold damped; split_ifs <;> grw [← cast_up] <;> push_cast; /-> h✝ : y < 4096  ⊢ ↑x * 16384 / ↑y ≤ ↑x * 16384 / ↑y -/ rfl
  --> h✝ : ¬y < 4096  ⊢ ↑x * 16384 / ↑y ≤ ↑x * 256 / ↑(y / 64)
  have : 0 < y / 64 := by omega
  grw [(cast_div y 64).1]; apply le_of_eq; push_cast; /-> ⊢ ↑x * 16384 / ↑y = ↑x * 256 / (↑y / 64) -/ ring

def chart (F : Frame V₂ 112) (s : V₂) : Ball := (F.top s)⁻¹ • F.bar s

lemma chart_near {κ t e : ℝ} {v y : Ball} (κ0 : 0 ≤ κ) (y1 : ‖y‖ < 1) (l : e ≤ 0.002) (k : ‖κ • v - y‖ + |κ * t - 1| ≤ 0.99 * e) :
    0.998 ≤ κ * t ∧ 0 < t ∧ ‖t⁻¹ • v - y‖ ≤ e := by
  have t1 : 0.998 ≤ κ * t := by linarith [neg_abs_le (κ * t - 1), norm_nonneg (κ • v - y)]
  have t0 : 0 < t := by nlinarith
  refine ⟨t1, t0, le_of_mul_le_mul_left (a := 0.99) ?_ (by norm_num)⟩
  --> ⊢ 0.99 * ‖t⁻¹ • v - y‖ ≤ 0.99 * e
  grw [← k, show 0.99 ≤ κ * t by linarith, ← norm_smul_of_nonneg (by positivity),
    show (κ * t) • (t⁻¹ • v - y) = κ • v - y - (κ * t - 1) • y by match_scalars <;> field, norm_sub_le, norm_smul, y1]
  --> ⊢ ‖κ • v - y‖ + ‖κ * t - 1‖ * 1 ≤ ‖κ • v - y‖ + |κ * t - 1|
  simp

lemma chart_move {F s z} {κ e : ℝ} (κ0 : 0 ≤ κ) (y1 : ‖chart F z‖ < 1) (t0 : 0 < F.top z) (l : e ≤ 0.001)
    (k : ‖F.bar (κ • s - z)‖ + |F.top (κ • s - z)| ≤ F.top z * (0.99 * e)) : 0 < F.top s ∧ ‖chart F s - chart F z‖ ≤ e := by
  have u0 := (inv_pos.2 t0).le
  --> u0 : 0 ≤ (F.top z)⁻¹
  refine (chart_near (mul_nonneg u0 κ0) y1 (by linarith) ?_).2
  --> ⊢ ‖((F.top z)⁻¹ * κ) • F.bar s - chart F z‖ + |(F.top z)⁻¹ * κ * F.top s - 1| ≤ 0.99 * e
  rw [← inv_mul_le_iff₀ t0, mul_add, ← norm_smul_of_nonneg u0, ← norm_eq_abs, ← norm_smul_of_nonneg u0] at k
  --> k : ‖(F.top z)⁻¹ • F.bar (κ • s - z)‖ + ‖(F.top z)⁻¹ • F.top (κ • s - z)‖ ≤ 0.99 * e
  simp only [map_sub, map_smul, smul_sub, smul_smul] at k
  --> k : ‖((F.top z)⁻¹ * κ) • F.bar s - (F.top z)⁻¹ • F.bar z‖ + ‖((F.top z)⁻¹ * κ) • F.top s - (F.top z)⁻¹ • F.top z‖ ≤ 0.99 * e
  simpa only [smul_eq_mul, inv_mul_cancel₀ t0.ne', chart, norm_eq_abs] using k

namespace Cell
variable {c i : ℕ} {out : Chance.Draw → ℝ} (E : Cell c out)

def digit (i j : ℕ) : ℕ := (if j / 8 < E.blocks (2 * i) then E.St (i * 112 + j) % 4294967296 else 0) +
  (if j / 8 < E.blocks (2 * i + 1) then E.St (i * 112 + j) / 4294967296 else 0) * 4294967296

def dropped (i j : ℕ) : ℕ := (if j / 8 < E.blocks (2 * i) then 0 else E.St (i * 112 + j) % 4294967296) +
  ((if j / 8 < E.blocks (2 * i + 1) then 0 else E.St (i * 112 + j) / 4294967296) + E.St (i * 112 + j) / 4294967296 / 4294967296 * 2 ^ 32) * 2 ^ 32

def signed (i j : ℕ) : ℝ := E.digit i j - E.sink i * 2 ^ 32

def scale (i : ℕ) : ℝ := E.coarse i / 2 ^ 92 * (1 + E.fine i / 2 ^ 64)

lemma scaled_spec {r m} (h : E.scaled i r m ≠ 0) :
    |E.scaled i r m - 2 ^ 60 - (∑ j ∈ range 112, entry c r j * E.signed i j) * m / 2 ^ 32| ≤ 1 := by
  have lo (a b n) (h : n ≤ 14) : E.lowDot a b n = blockDot (frame · % 8388608) (E.St · % 4294967296) a b n := by
    unroll E.lowSpan 3 5 E.lowSpan_eq E.lowDot_eq
  have hi (a b n) (h : n ≤ 14) : E.highDot a b n = blockDot (frame · % 8388608) (E.St · / 4294967296) a b n := by
    unroll E.highSpan 2 7 E.highSpan_eq E.highDot_eq
  have p := prefix_eq E.kept_eq i (E.digit i) fun b => by simp [E.keptBlock_eq, sum_range_succ, digit, block_div, ← add_assoc]; /-> b : ℕ  ⊢ (long) -/ split_ifs <;> ring
  --> p : ∀ n ≤ 14, E.kept (i * 15 + n) = ∑ j ∈ range (n * 8), E.digit i j
  have e := E.scaled_eq i r m
  dsimp only at e
  rw [show ∀ o x : ℕ, (if o = 0 then 0 else o * x) = o * x by simp +contextual] at e
  generalize E.scaled i r m = z, ha : E.lowDot _ _ _ = a, hb : E.highDot _ _ _ = b, ht : E.kept _ - E.kept _ = t at e h ⊢
  --> z a b t : ℕ
  --> ha : E.lowDot ((c * 113 + r) * 112 + min (firstBlock (c * 113 + r)) 14 * 8) (i * 112 + min (firstBlock (c * 113 + r)) 14 * 8) (min (E.blocks (2 * i)) 14 - min (firstBlock (c * 113 + r)) 14) = a
  --> hb : E.highDot ((c * 113 + r) * 112 + min (firstBlock (c * 113 + r)) 14 * 8) (i * 112 + min (firstBlock (c * 113 + r)) 14 * 8) (min (E.blocks (2 * i + 1)) 14 - min (firstBlock (c * 113 + r)) 14) = b
  --> ht : E.kept (i * 15 + 14) - E.kept (i * 15 + min (firstBlock (c * 113 + r)) 14) = t
  --> e : z = 1152921504606846976 + (b + (a + 4194304 * (1024 - t % 1024)) / 4294967296 + E.sink i * 469762048 - (t / 1024 + 1 + E.sink i * E.rowTotal r)) * m + (a + 4194304 * (1024 - t % 1024)) % 4294967296 * m / 4294967296 - (t / 1024 + 1 + E.sink i * E.rowTotal r - (b + (a + 4194304 * (1024 - t % 1024)) / 4294967296 + E.sink i * 469762048)) * m
  --> h : z ≠ 0  ⊢ |↑z - 2 ^ 60 - (∑ j ∈ range 112, entry c r j * E.signed i j) * ↑m / 2 ^ 32| ≤ 1
  have s : ∑ j ∈ range 112, entry c r j * E.digit i j = a + b * 2 ^ 32 - t * 2 ^ 22 := by
    rw [← ha, ← hb, ← ht]; clear e ha hb ht
    rw [lo _ _ _ (by omega), hi _ _ _ (by omega), limb_dot, limb_dot, p _ le_rfl, p _ inf_le_right, sum_tail _ inf_le_right, Nat.add_sub_cancel]
    simp only [Nat.cast_sum, sum_mul, ← sum_add_distrib, ← sum_sub_distrib]
    refine sum_congr rfl fun j hj => ?_
    --> j : ℕ;  hj : j ∈ range 112  ⊢ (long)
    simp only [entry, raised, digit, ite_and, show ∀ f, min f 14 * 8 ≤ j ↔ f ≤ j / 8 by rw [mem_range] at hj; /-> hj : j < 112 -/ omega]
    split_ifs <;> push_cast <;> ring
  have o : ∑ j ∈ range 112, entry c r j = E.rowTotal r - 112 * 2 ^ 22 := by simp only [E.rowTotal_eq, entry, sum_sub_distrib, sum_const, card_range, Nat.cast_sum]; /-> ⊢ ∑ x ∈ range 112, ↑(raised c x r) - 112 • 4194304 = ∑ x ∈ range 112, ↑(raised c x r) - 112 * 2 ^ 22 -/ ring
  simp only [signed, mul_sub, sum_sub_distrib, ← sum_mul, s, o]; clear * - e h
  --> ⊢ |↑z - 2 ^ 60 - (↑a + ↑b * 2 ^ 32 - ↑t * 2 ^ 22 - (↑(E.rowTotal r) - 112 * 2 ^ 22) * (↑(E.sink i) * 2 ^ 32)) * ↑m / 2 ^ 32| ≤ 1
  generalize hl : a + _ = lo at e; generalize hh : b + _ + _ = hi, hu : t / 1024 + 1 + _ = u at e
  --> lo : ℕ;  hl : a + 4194304 * (1024 - t % 1024) = lo;  hi u : ℕ
  --> hh : b + lo / 4294967296 + E.sink i * 469762048 = hi;  hu : t / 1024 + 1 + E.sink i * E.rowTotal r = u
  --> e : z = 1152921504606846976 + (hi - u) * m + lo % 4294967296 * m / 4294967296 - (u - hi) * m
  have k : z + u * m = 2 ^ 60 + hi * m + lo % 4294967296 * m / 4294967296 := by simp only [Nat.sub_mul] at e; /-> e : z = 1152921504606846976 + (hi * m - u * m) + lo % 4294967296 * m / 4294967296 - (u * m - hi * m) -/ omega
  have l := congrArg (· * m) (by omega : a + (b + u + E.sink i * 469762048) * 2 ^ 32 = (hi + E.sink i * E.rowTotal r) * 2 ^ 32 + lo % 4294967296 + t * 2 ^ 22)
  --> l : (a + (b + u + E.sink i * 469762048) * 2 ^ 32) * m = ((hi + E.sink i * E.rowTotal r) * 2 ^ 32 + lo % 4294967296 + t * 2 ^ 22) * m
  have := cast_div (lo % 4294967296 * m) 4294967296
  --> this : ↑(lo % 4294967296 * m / 4294967296) ≤ ↑(lo % 4294967296 * m) / ↑4294967296 ∧ ↑(lo % 4294967296 * m) / ↑4294967296 ≤ ↑(lo % 4294967296 * m / 4294967296) + 1
  rw [← Nat.cast_inj (R := ℝ)] at k l; push_cast at k l this
  --> k : ↑z + ↑u * ↑m = 1152921504606846976 + ↑hi * ↑m + ↑(lo % 4294967296 * m / 4294967296)
  --> l : (↑a + (↑b + ↑u + ↑(E.sink i) * 469762048) * 4294967296) * ↑m = ((↑hi + ↑(E.sink i) * ↑(E.rowTotal r)) * 4294967296 + ↑(lo % 4294967296) + ↑t * 4194304) * ↑m
  --> this : ↑(lo % 4294967296 * m / 4294967296) ≤ ↑(lo % 4294967296) * ↑m / 4294967296 ∧ ↑(lo % 4294967296) * ↑m / 4294967296 ≤ …
  rw [abs_le]; /-> ⊢ -1 ≤ … ∧ ↑z - 2 ^ 60 - (↑a + ↑b * 2 ^ 32 - ↑t * 2 ^ 22 - (↑(E.rowTotal r) - 112 * 2 ^ 22) * (↑(E.sink i) * 2 ^ 32)) * ↑m / 2 ^ 32 ≤ 1 -/ constructor <;> linarith only [k, l, this]

lemma normalised_spec {r} (h : E.normalised i r ≠ 0) (hf : E.fine i < 2 ^ 56) :
    |E.scale i * ∑ j ∈ range 112, entry c r j * E.signed i j - (E.normalised i r / 2 ^ 60 - 1)| ≤ 5 / 2 ^ 60 := by
  simp only [E.normalised_eq, scale] at h ⊢
  --> h : E.scaled i r (E.coarse i) + roughProduct (E.scaled i r (E.coarse i)) (E.fine i) - E.fine i / 16 ≠ 0
  --> ⊢ |↑(E.coarse i) / 2 ^ 92 * (1 + ↑(E.fine i) / 2 ^ 64) * … - (↑(E.scaled i r (E.coarse i) + roughProduct (E.scaled i r (E.coarse i)) (E.fine i) - E.fine i / 16) / 2 ^ 60 - 1)| ≤ 5 / 2 ^ 60
  have k := E.scaled_spec (i := i) (r := r) (m := E.coarse i) fun e => by simp [e, roughProduct] at h
  --> k : |↑(E.scaled i r (E.coarse i)) - 2 ^ 60 - (∑ j ∈ range 112, entry c r j * E.signed i j) * ↑(E.coarse i) / 2 ^ 32| ≤ 1
  generalize E.scaled _ _ _ = z, E.fine i = f at *
  --> z f : ℕ;  hf : f < 2 ^ 56;  h : z + roughProduct z f - f / 16 ≠ 0
  --> k : |↑z - 2 ^ 60 - (∑ j ∈ range 112, entry c r j * E.signed i j) * ↑(E.coarse i) / 2 ^ 32| ≤ 1
  --> ⊢ |↑(E.coarse i) / 2 ^ 92 * (1 + ↑f / 2 ^ 64) * … - (↑(z + roughProduct z f - f / 16) / 2 ^ 60 - 1)| ≤ 5 / 2 ^ 60
  rw [Nat.cast_sub (by omega)]
  --> ⊢ |… - ((↑(z + roughProduct z f) - ↑(f / 16)) / 2 ^ 60 - 1)| ≤ 5 / 2 ^ 60
  have e := congrArg₂ (· * ·) (z.div_add_mod 4294967296) (f.div_add_mod 4294967296)
  --> e : (4294967296 * (z / 4294967296) + z % 4294967296) * (4294967296 * (f / 4294967296) + f % 4294967296) = z * f
  simp only [add_mul, mul_add, mul_assoc, mul_left_comm (_ / _) 4294967296, mul_left_comm (_ % _) 4294967296] at e
  --> e : 4294967296 * (4294967296 * (z / 4294967296 * (f / 4294967296))) + 4294967296 * (z % 4294967296 * (f / 4294967296)) + (4294967296 * (z / 4294967296 * (f % 4294967296)) + z % 4294967296 * (f % 4294967296)) = z * f
  have l : z % 4294967296 * (f % 4294967296) ≤ 2 ^ 32 * 2 ^ 32 := Nat.mul_le_mul (by omega) (by omega)
  have a : 2 ^ 64 * roughProduct z f ≤ z * f ∧ z * f ≤ 2 ^ 64 * (roughProduct z f + 3) := by unfold roughProduct; /-> ⊢ 2 ^ 64 * (z / 4294967296 * (f / 4294967296) + z / 4294967296 * (f % 4294967296) / 4294967296 + z % 4294967296 * (f / 4294967296) / 4294967296) ≤ z * f ∧ z * f ≤ 2 ^ 64 * (z / 4294967296 * (f / 4294967296) + z / 4294967296 * (f % 4294967296) / 4294967296 + z % 4294967296 * (f / 4294967296) / 4294967296 + 3) -/ omega
  have b := cast_div f 16
  --> b : ↑(f / 16) ≤ ↑f / ↑16 ∧ ↑f / ↑16 ≤ ↑(f / 16) + 1
  rify at a hf; push_cast at b ⊢; rw [abs_le] at k ⊢
  --> k : -1 ≤ … ∧ ↑z - 2 ^ 60 - (∑ j ∈ range 112, entry c r j * E.signed i j) * ↑(E.coarse i) / 2 ^ 32 ≤ 1
  --> b : ↑(f / 16) ≤ ↑f / 16 ∧ ↑f / 16 ≤ ↑(f / 16) + 1
  --> a : 2 ^ 64 * ↑(roughProduct z f) ≤ ↑z * ↑f ∧ ↑z * ↑f ≤ 2 ^ 64 * (↑(roughProduct z f) + 3)
  --> hf : ↑f < 2 ^ 56
  --> ⊢ -(5 / 2 ^ 60) ≤ … - ((↑z + ↑(roughProduct z f) - ↑(f / 16)) / 2 ^ 60 - 1) ∧ ↑(E.coarse i) / 2 ^ 92 * (1 + ↑f / 2 ^ 64) * ∑ j ∈ range 112, entry c r j * E.signed i j - ((↑z + ↑(roughProduct z f) - ↑(f / 16)) / 2 ^ 60 - 1) ≤ 5 / 2 ^ 60
  have f0 := f.cast_nonneg (α := ℝ)
  --> f0 : 0 ≤ ↑f
  constructor <;> linarith only [a, b, k, hf, f0, mul_le_mul_of_nonneg_left k.1 f0, mul_le_mul_of_nonneg_left k.2 f0]

def coord (i r : ℕ) : ℝ := E.X (i * 112 + r) - offset (c * 112 + r)

/-- The rounded point of the ball, cut down to `n` blocks of coordinates. -/
def rounded (i n : ℕ) : Ball := .toLp 2 fun r => if r < n * 8 then E.coord i r / 2 ^ 53 else 0

lemma rounded_all (r) : E.rounded i 14 r = E.coord i r / 2 ^ 53 := if_pos r.2

def distance (i r : ℕ) : ℕ := max (E.X (i * 112 + r)) (offset (c * 112 + r)) - min (E.X (i * 112 + r)) (offset (c * 112 + r))

lemma abs_coord (r) : E.distance i r = |E.coord i r| := cast_dist ..

lemma rounded_norm (n) : ‖E.rounded i n‖ ^ 2 ≤ E.squares i / 256 ^ 2 := by
  grw [E.squares_eq, Nat.cast_succ, ← (cast_div ..).2, EuclideanSpace.real_norm_sq_eq,
    sum_le_sum (g := fun r : Fin 112 => (E.coord i r / 2 ^ 53) ^ 2) fun r _ => by dsimp [rounded]; /-> r : Fin 112;  x✝ : r ∈ univ  ⊢ (if ↑r < n * 8 then E.coord i ↑r / 2 ^ 53 else 0) ^ 2 ≤ (E.coord i ↑r / 2 ^ 53) ^ 2 -/ split_ifs <;> simp [sq_nonneg],
    ← sum_range fun r => (E.coord i r / 2 ^ 53) ^ 2, sum_blocks _ 14 8, Nat.cast_sum, sum_div, sum_div]
  --> ⊢ ∑ b ∈ range 14, ∑ k ∈ range 8, (E.coord i (b * 8 + k) / 2 ^ 53) ^ 2 ≤ ∑ i_1 ∈ range 14, ↑(E.blockSquares i i_1) / ↑1099511627776 / 256 ^ 2
  refine sum_le_sum fun b h => ?_
  --> b : ℕ;  h : b ∈ range 14
  --> ⊢ ∑ k ∈ range 8, (E.coord i (b * 8 + k) / 2 ^ 53) ^ 2 ≤ ↑(E.blockSquares i b) / ↑1099511627776 / 256 ^ 2
  rw [show E.blockSquares i b = ∑ k ∈ range 8, (E.distance i (b * 8 + k) / 33554432 + 1) ^ 2 by
    simp [E.blockSquares_eq, distance, sum_range_succ, ← add_assoc, sq], Nat.cast_sum, sum_div, sum_div]
  --> ⊢ … ≤ ∑ i_1 ∈ range 8, ↑((E.distance i (b * 8 + i_1) / 33554432 + 1) ^ 2) / ↑1099511627776 / 256 ^ 2
  refine sum_le_sum fun k _ => ?_
  --> k : ℕ;  x✝ : k ∈ range 8
  --> ⊢ … ≤ ↑((E.distance i (b * 8 + k) / 33554432 + 1) ^ 2) / ↑1099511627776 / 256 ^ 2
  grw [Nat.cast_pow, Nat.cast_add_one (E.distance _ _ / _), ← (cast_div ..).2, abs_coord, div_pow, div_pow, sq_abs]; push_cast; /-> ⊢ E.coord i (b * 8 + k) ^ 2 / (2 ^ 53) ^ 2 ≤ E.coord i (b * 8 + k) ^ 2 / 33554432 ^ 2 / 1099511627776 / 256 ^ 2 -/ linarith only

lemma tail_spec {n} (h : n ≤ 14) : ‖E.rounded i 14 - E.rounded i n‖ + E.blur i / 2 ^ 53 ≤
    (E.blur i + E.reach (i * 15 + 14) - E.reach (i * 15 + n) : ℕ) / 2 ^ 53 := by
  have p := prefix_eq E.reach_eq i (E.distance i) (by simp [E.reachBlock_eq, distance, sum_range_succ, ← add_assoc])
  --> p : ∀ n ≤ 14, E.reach (i * 15 + n) = ∑ j ∈ range (n * 8), E.distance i j
  rw [p _ le_rfl, p _ h, sum_tail _ h, add_left_comm, ← add_assoc, Nat.add_sub_cancel, Nat.cast_add, add_div, add_le_add_iff_right, EuclideanSpace.norm_eq]
  --> ⊢ √(∑ i_1, ‖(E.rounded i 14 - E.rounded i n).ofLp i_1‖ ^ 2) ≤ ↑(∑ j ∈ range 112, if n * 8 ≤ j then E.distance i j else 0) / 2 ^ 53
  refine (sqrt_le_iff.2 ⟨by positivity, sum_sq_le_sq_sum_of_nonneg fun _ _ => norm_nonneg _⟩).trans_eq ?_
  --> ⊢ ∑ i_1, … = …
  rw [sum_range, Nat.cast_sum, sum_div]
  --> ⊢ … = ∑ i_1, ↑(if n * 8 ≤ ↑i_1 then E.distance i ↑i_1 else 0) / 2 ^ 53
  exact sum_congr rfl fun r _ => by rw [PiLp.sub_apply, rounded_all]; /-> r : Fin 112;  x✝ : r ∈ univ  ⊢ ‖E.coord i ↑r / 2 ^ 53 - (E.rounded i n).ofLp r‖ = ↑(if n * 8 ≤ ↑r then E.distance i ↑r else 0) / 2 ^ 53 -/ by_cases c : r < n * 8 <;> simp [rounded, ← not_lt, c, abs_div, abs_coord]

structure Placed (i : ℕ) : Prop where
  lt : i < E.n
  unit : 2 ^ 61 ≤ E.normalised i 0 + 8 ∧ E.normalised i 0 ≤ 2 ^ 61 + 8
  fine : E.fine i < 2 ^ 56
  blur : E.blur i < 2 ^ 44
  radius : E.radius i < 256
  coarse : E.coarse i < 2 ^ 40
  word : ∀ j ∈ range 112, E.St (i * 112 + j) < 2 ^ 64
  norm : ∀ n, ‖E.rounded i n‖ ≤ (E.radius i - 1) / 256

lemma placed_spec (hi : i < E.n) (h : E.placed i = 1) : E.Placed i := by
  obtain ⟨_, _, a, b, s, r, m, w⟩ := (ite_ne_right_iff.1 (ne_zero_of_eq_one (E.placed_eq i ▸ h))).1
  --> left✝¹ : 2305843009213693944 ≤ E.normalised i 0;  left✝ : E.normalised i 0 ≤ 2305843009213693960
  --> a : E.fine i < 72057594037927936;  b : E.blur i < 17592186044416
  --> s : E.squares i ≤ (E.radius i - 1) * (E.radius i - 1);  r : E.radius i < 256
  --> m : E.coarse i < 1099511627776;  w : ∑ j ∈ range 112, E.St (i * 112 + j) / 4294967296 / 4294967296 = 0
  have : 1 ≤ E.radius i := Nat.pos_of_ne_zero fun e => by simp [e, E.squares_eq] at s
  refine ⟨hi, by omega, a, b, r, m, fun j hj => by have := sum_eq_zero_iff.1 w j hj; omega, fun n => (abs_le_of_sq_le_sq' ((E.rounded_norm n).trans ?_) ?_).2⟩
  --> n : ℕ  ⊢ ↑(E.squares i) / 256 ^ 2 ≤ ((↑(E.radius i) - 1) / 256) ^ 2
  · rify [this] at s; /-> s : ↑(E.squares i) ≤ (↑(E.radius i) - 1) * (↑(E.radius i) - 1) -/ linarith only [s]
  --> n : ℕ  ⊢ 0 ≤ (↑(E.radius i) - 1) / 256
  · rify at this; /-> this : 1 ≤ ↑(E.radius i) -/ linarith only [this]

variable {E}

lemma Placed.lt_one (h : E.Placed i) (n) : ‖E.rounded i n‖ < 1 := by
  have := h.radius; rify at this; /-> this : ↑(E.radius i) < 256 -/ linarith [h.norm n]

lemma Placed.X_lt (h : E.Placed i) (ok : Ok) (hc : c < CELLS) {r} (hr : r < 112) : E.X (i * 112 + r) < 18014398509481984 := by
  have a := (abs_lt.1 ((PiLp.norm_apply_le _ ⟨r, hr⟩).trans_lt (h.lt_one 14))).2
  --> a : (E.rounded i 14).ofLp ⟨r, hr⟩ < 1
  have b := (ok.columns c hc r hr).2.1
  --> b : offset (c * 112 + r) < 9007199254740992
  rw [rounded_all, coord] at a; rify at b ⊢; /-> a : (↑(E.X (i * 112 + ↑⟨r, hr⟩)) - ↑(offset (c * 112 + ↑⟨r, hr⟩))) / 2 ^ 53 < 1;  b : ↑(offset (c * 112 + r)) < 9007199254740992  ⊢ ↑(E.X (i * 112 + r)) < 18014398509481984 -/ linarith only [a, b]

def stored (E : Cell c out) (i : ℕ) : V₂ := vec₂ fun j => E.St (i * 112 + j) - E.sink i * 2 ^ 32

lemma Placed.near (h : E.Placed i) (ok : Ok) (hc : c < CELLS) : 0.998 ≤ E.scale i * (cf c).top (E.stored i) ∧
    0 < (cf c).top (E.stored i) ∧ ‖chart (cf c) (E.stored i) - E.rounded i 14‖ ≤ E.blur i / 2 ^ 53 := by
  obtain ⟨t, ht⟩ : ∃ t, t = vec₂ fun j => E.signed i j := ⟨_, rfl⟩
  have a : |E.scale i * (cf c).top t - 1| ≤ 13 / 2 ^ 60 := by
    have u := h.unit
    --> u : 2 ^ 61 ≤ E.normalised i 0 + 8 ∧ E.normalised i 0 ≤ 2 ^ 61 + 8
    have := E.normalised_spec (r := 0) (by omega) h.fine
    --> this : |E.scale i * ∑ j ∈ range 112, entry c 0 j * E.signed i j - (↑(E.normalised i 0) / 2 ^ 60 - 1)| ≤ 5 / 2 ^ 60
    rw [ht, cf, ofRows_top, vec₂_dot]; rify at u; rw [abs_le] at *; /-> this : -(5 / 2 ^ 60) ≤ … ∧ E.scale i * ∑ j ∈ range 112, entry c 0 j * E.signed i j - (↑(E.normalised i 0) / 2 ^ 60 - 1) ≤ 5 / 2 ^ 60;  u : 2 ^ 61 ≤ ↑(E.normalised i 0) + 8 ∧ ↑(E.normalised i 0) ≤ 2 ^ 61 + 8  ⊢ -(13 / 2 ^ 60) ≤ E.scale i * ∑ j ∈ range 112, entry c 0 j * E.signed i j - 1 ∧ E.scale i * ∑ j ∈ range 112, entry c 0 j * E.signed i j - 1 ≤ 13 / 2 ^ 60 -/ constructor <;> linarith only [u, this]
  have b : ‖E.scale i • (cf c).bar t - E.rounded i 14‖ ≤ 731 / 2 ^ 60 := by
    rw [EuclideanSpace.norm_eq]
    --> ⊢ √(∑ i_1, ‖(E.scale i • (cf c).bar t - E.rounded i 14).ofLp i_1‖ ^ 2) ≤ 731 / 2 ^ 60
    refine sqrt_le_iff.2 ⟨by positivity, (sum_le_card_nsmul _ _ ((69 / 2 ^ 60) ^ 2) fun r _ => pow_le_pow_left₀ (norm_nonneg _) ?_ _).trans (by norm_num)⟩
    --> r : Fin 112;  x✝ : r ∈ univ  ⊢ ‖(E.scale i • (cf c).bar t - E.rounded i 14).ofLp r‖ ≤ 69 / 2 ^ 60
    have e := E.X_eq (i * 112 + r); have := h.X_lt ok hc r.2; have := (ok.columns c hc r r.2).2
    --> e : E.X (i * 112 + ↑r) = let t := E.normalised (min ((i * 112 + ↑r) / 112) (E.n - 1)) ((i * 112 + ↑r) % 112 + 1) + 128 * offset (c * 112 + (i * 112 + ↑r) % 112) - 1152921504606846912; if t = 0 then 18014398509481984 else t / 128
    --> this✝ : E.X (i * 112 + ↑r) < 18014398509481984
    --> this : offset (c * 112 + ↑r) < 9007199254740992 ∧ offset (c * 112 + ↑r) % 4294967296 = 2147483648
    simp only [show min ((i * 112 + r) / 112) (E.n - 1) = i by have := h.lt; omega, show (i * 112 + r) % 112 = r by omega] at e
    --> e : E.X (i * 112 + ↑r) = if E.normalised i (↑r + 1) + 128 * offset (c * 112 + ↑r) - 1152921504606846912 = 0 then 18014398509481984 else (E.normalised i (↑r + 1) + 128 * offset (c * 112 + ↑r) - 1152921504606846912) / 128
    split_ifs at e; /-> h✝ : E.normalised i (↑r + 1) + 128 * offset (c * 112 + ↑r) - 1152921504606846912 = 0;  e : E.X (i * 112 + ↑r) = 18014398509481984 -/ omega
    --> h✝ : ¬E.normalised i (↑r + 1) + 128 * offset (c * 112 + ↑r) - 1152921504606846912 = 0
    --> e : E.X (i * 112 + ↑r) = (E.normalised i (↑r + 1) + 128 * offset (c * 112 + ↑r) - 1152921504606846912) / 128
    have k := E.normalised_spec (r := r + 1) (by omega) h.fine
    --> k : |E.scale i * ∑ j ∈ range 112, entry c (↑r + 1) j * E.signed i j - (↑(E.normalised i (↑r + 1)) / 2 ^ 60 - 1)| ≤ 5 / 2 ^ 60
    rw [PiLp.sub_apply, PiLp.smul_apply, ht, cf, ofRows_bar, vec₂_dot, rounded_all, coord, norm_eq_abs, smul_eq_mul]
    --> ⊢ |E.scale i * ∑ j ∈ range 112, entry c (↑r + 1) j * E.signed i j - (↑(E.X (i * 112 + ↑r)) - ↑(offset (c * 112 + ↑r))) / 2 ^ 53| ≤ 69 / 2 ^ 60
    generalize E.normalised _ _ = z, E.X _ = x, offset _ = o at *
    --> z x o : ℕ;  this✝ : x < 18014398509481984;  this : o < 9007199254740992 ∧ o % 4294967296 = 2147483648
    --> h✝ : ¬z + 128 * o - 1152921504606846912 = 0;  e : x = (z + 128 * o - 1152921504606846912) / 128
    --> k : |E.scale i * ∑ j ∈ range 112, entry c (↑r + 1) j * E.signed i j - (↑z / 2 ^ 60 - 1)| ≤ 5 / 2 ^ 60
    --> ⊢ |E.scale i * ∑ j ∈ range 112, entry c (↑r + 1) j * E.signed i j - (↑x - ↑o) / 2 ^ 53| ≤ 69 / 2 ^ 60
    have l : 128 * x + 2 ^ 60 ≤ z + 128 * o + 64 ∧ z + 128 * o ≤ 128 * x + 2 ^ 60 + 64 := by omega
    rify at l; rw [abs_le] at *; constructor <;> linarith only [k, l]
  have s0 : 0 ≤ E.scale i := by unfold scale; /-> ⊢ 0 ≤ ↑(E.coarse i) / 2 ^ 92 * (1 + ↑(E.fine i) / 2 ^ 64) -/ positivity
  have e : E.scale i * (‖(cf c).bar (E.stored i - t)‖ + |(cf c).top (E.stored i - t)|) ≤ 0.99 * (8 * E.blur i - 47) / 2 ^ 56 := by
    have k := (ok.column_le hc fun j => E.St (i * 112 + j) - E.sink i * 2 ^ 32 - E.signed i j).trans (sum_le_sum fun j hj =>
      mul_le_mul_of_nonneg_left (c := (E.dropped i j : ℝ)) (by
        --> j : ℕ;  hj : j ∈ range 112
        --> ⊢ |↑(E.St (i * 112 + j)) - ↑(E.sink i) * 2 ^ 32 - E.signed i j| ≤ ↑(E.dropped i j)
        have l : E.digit i j ≤ E.St (i * 112 + j) ∧ E.St (i * 112 + j) ≤ E.digit i j + E.dropped i j := by
          clear * -; unfold digit dropped; split_ifs <;> omega
        rw [signed, abs_le]; rify at l; constructor <;> linarith only [l]) (Nat.cast_nonneg _))
    --> k : ‖(cf c).bar (vec₂ fun j => ↑(E.St (i * 112 + j)) - ↑(E.sink i) * 2 ^ 32 - E.signed i j)‖ + |(cf c).top (vec₂ fun j => ↑(E.St (i * 112 + j)) - ↑(E.sink i) * 2 ^ 32 - E.signed i j)| ≤ ∑ i_1 ∈ range 112, ↑(column (c * 112 + i_1)) * ↑(E.dropped i i_1)
    have e := E.blur_eq i
    --> e : E.blur i = (((∑ b ∈ range 14, E.lost i b) / 65536 + 1) * E.coarse i / 1032192 + 55) / 8
    have l (b) : E.lost i b = ∑ k ∈ range 8, column (c * 112 + (b * 8 + k)) * E.dropped i (b * 8 + k) := by
      simp [E.lost_eq, sum_range_succ, dropped, block_div, ← add_assoc]; split_ifs <;> ring
    simp only [l, ← sum_blocks fun j => column (c * 112 + j) * E.dropped i j, Nat.reduceMul] at e
    --> e : E.blur i = (((∑ j ∈ range 112, column (c * 112 + j) * E.dropped i j) / 65536 + 1) * E.coarse i / 1032192 + 55) / 8
    simp only [← Nat.cast_mul, ← Nat.cast_sum] at k
    --> k : … ≤ ↑(∑ x ∈ range 112, column (c * 112 + x) * E.dropped i x)
    generalize ∑ j ∈ range 112, column (c * 112 + j) * E.dropped i j = L at e k
    --> L : ℕ;  e : E.blur i = ((L / 65536 + 1) * E.coarse i / 1032192 + 55) / 8
    --> k : ‖(cf c).bar (vec₂ fun j => ↑(E.St (i * 112 + j)) - ↑(E.sink i) * 2 ^ 32 - E.signed i j)‖ + |(cf c).top (vec₂ fun j => ↑(E.St (i * 112 + j)) - ↑(E.sink i) * 2 ^ 32 - E.signed i j)| ≤ ↑L
    refine ht ▸ (mul_le_mul_of_nonneg_left k s0).trans ?_
    --> ⊢ E.scale i * ↑L ≤ 0.99 * (8 * ↑(E.blur i) - 47) / 2 ^ 56
    have up (x : ℕ) : (x + 1 : ℕ) ≤ 8 * ((x + 55) / 8 : ℕ) - (47 : ℝ) := by rw [le_sub_iff_add_le]; norm_cast; clear * -; /-> ⊢ x + 1 + 47 ≤ 8 * ((x + 55) / 8) -/ omega
    grw [e, ← up, ← cast_up, Nat.cast_mul, ← cast_up, scale, h.fine]
    --> ⊢ ↑(E.coarse i) / 2 ^ 92 * (1 + ↑(2 ^ 56) / 2 ^ 64) * ↑L ≤ 0.99 * (↑L / ↑65536 * ↑(E.coarse i) / ↑1032192) / 2 ^ 56
    push_cast; /-> ⊢ ↑(E.coarse i) / 2 ^ 92 * (1 + 72057594037927936 / 2 ^ 64) * ↑L ≤ 0.99 * (↑L / 65536 * ↑(E.coarse i) / 1032192) / 2 ^ 56 -/ linarith only [(by positivity : (0 : ℝ) ≤ E.coarse i * L)]
  rw [mul_add, ← norm_smul_of_nonneg s0, ← norm_eq_abs, ← norm_smul_of_nonneg s0] at e
  --> e : ‖E.scale i • (cf c).bar (E.stored i - t)‖ + ‖E.scale i • (cf c).top (E.stored i - t)‖ ≤ …
  simp only [map_sub, smul_sub] at e
  --> e : ‖E.scale i • (cf c).bar (E.stored i) - E.scale i • (cf c).bar t‖ + ‖E.scale i • (cf c).top (E.stored i) - E.scale i • (cf c).top t‖ ≤ …
  refine chart_near s0 (h.lt_one 14) (by grw [h.blur]; norm_num) ?_
  --> ⊢ ‖E.scale i • (cf c).bar (E.stored i) - E.rounded i 14‖ + |E.scale i * (cf c).top (E.stored i) - 1| ≤ 0.99 * (↑(E.blur i) / 2 ^ 53)
  grw [norm_sub_le_norm_sub_add_norm_sub _ (E.scale i • (cf c).bar t), abs_sub_le _ (E.scale i * (cf c).top t), a, b]
  --> ⊢ ‖E.scale i • (cf c).bar (E.stored i) - E.scale i • (cf c).bar t‖ + 731 / 2 ^ 60 + (|E.scale i * (cf c).top (E.stored i) - E.scale i * (cf c).top t| + 13 / 2 ^ 60) ≤ 0.99 * (↑(E.blur i) / 2 ^ 53)
  simp only [smul_eq_mul, norm_eq_abs] at e; /-> e : … + |E.scale i * (cf c).top (E.stored i) - E.scale i * (cf c).top t| ≤ … -/ linarith only [e]

lemma Placed.inside (h : E.Placed i) (ok : Ok) (hc : c < CELLS) :
    ‖chart (cf c) (E.stored i)‖ ≤ E.radius i / 256 - 0.001 ∧ (E.radius i / 256 : ℝ) < 1 :=
  ⟨by grw [norm_le_insert' _ (E.rounded i 14), (h.near ok hc).2.2, h.norm, h.blur]; push_cast; /-> ⊢ (↑(E.radius i) - 1) / 256 + 17592186044416 / 2 ^ 53 ≤ ↑(E.radius i) / 256 - 1e-3 -/ linarith only,
    (div_lt_one (by simp)).2 (mod_cast h.radius)⟩

lemma Placed.close (h : E.Placed i) (ok : Ok) (hc : c < CELLS) {s} (hs : Close (E.sink i) s fun j => E.St (i * 112 + j)) :
    (cf c).In s ∧ ‖chart (cf c) s‖ ≤ E.radius i / 256 ∧ ‖chart (cf c) s - chart (cf c) (E.stored i)‖ ≤ E.coarse i * jitter c / 2 ^ 92 := by
  obtain ⟨κ, κ0, hs⟩ := hs
  --> κ : ℝ;  κ0 : κ ≥ 0
  --> hs : ∀ (a : Fin 2) (h : Fin 56), |κ * s (a, h) + ↑(E.sink i) * 2 ^ 32 - ↑((fun j => E.St (i * 112 + j)) (↑a + 2 * ↑h))| ≤ 0.51 + ↑((fun j => E.St (i * 112 + j)) (↑a + 2 * ↑h)) / 2 ^ 70
  obtain ⟨s, rfl⟩ := vec₂_onto s
  --> s : ℕ → ℝ;  hs : ∀ (a : Fin 2) (h : Fin 56), |κ * vec₂ s (a, h) + ↑(E.sink i) * 2 ^ 32 - …| ≤ …
  --> ⊢ (cf c).In (vec₂ s) ∧ ‖chart (cf c) (vec₂ s)‖ ≤ ↑(E.radius i) / 256 ∧ ‖chart (cf c) (vec₂ s) - chart (cf c) (E.stored i)‖ ≤ …
  obtain ⟨t1, t0, -⟩ := h.near ok hc
  --> t1 : 0.998 ≤ E.scale i * (cf c).top (E.stored i);  t0 : 0 < (cf c).top (E.stored i)
  obtain ⟨y1, r⟩ := h.inside ok hc
  --> y1 : ‖chart (cf c) (E.stored i)‖ ≤ ↑(E.radius i) / 256 - 1e-3;  r : ↑(E.radius i) / 256 < 1
  have l : (E.coarse i * jitter c / 2 ^ 92 : ℝ) ≤ 0.001 := by grw [h.coarse, (ok.jitters c hc).2]; /-> ⊢ ↑(2 ^ 40) * ↑1099511627776 / 2 ^ 92 ≤ 1e-3 -/ norm_num
  have k := ok.jitter_le hc (fun j => κ * s j - (E.St (i * 112 + j) - (E.sink i : ℝ) * (2 : ℝ) ^ (32 : ℕ))) fun j hj => by
    --> j : ℕ;  hj : j ∈ range 112  ⊢ |κ * s j - (↑(E.St (i * 112 + j)) - ↑(E.sink i) * 2 ^ 32)| ≤ 0.526
    have l := h.word j hj; rw [mem_range] at hj
    --> hj : j < 112;  l : E.St (i * 112 + j) < 2 ^ 64
    have k := hs ⟨j % 2, by omega⟩ ⟨j / 2, by omega⟩
    --> k : |κ * vec₂ s (⟨j % 2, ⋯⟩, ⟨j / 2, ⋯⟩) + ↑(E.sink i) * 2 ^ 32 - ↑((fun j => E.St (i * 112 + j)) (↑⟨j % 2, ⋯⟩ + 2 * ↑⟨j / 2, ⋯⟩))| ≤ 0.51 + ↑((fun j => E.St (i * 112 + j)) (↑⟨j % 2, ⋯⟩ + 2 * ↑⟨j / 2, ⋯⟩)) / 2 ^ 70
    simp only [vec₂, Nat.mod_add_div, abs_le] at k ⊢
    --> k : -(0.51 + ↑(E.St (i * 112 + j)) / 2 ^ 70) ≤ κ * s j + ↑(E.sink i) * 2 ^ 32 - ↑(E.St (i * 112 + j)) ∧ κ * s j + ↑(E.sink i) * 2 ^ 32 - ↑(E.St (i * 112 + j)) ≤ 0.51 + ↑(E.St (i * 112 + j)) / 2 ^ 70
    --> ⊢ -0.526 ≤ … ∧ κ * s j - (↑(E.St (i * 112 + j)) - ↑(E.sink i) * 2 ^ 32) ≤ 0.526
    generalize E.St _ = x at k l ⊢; rify at l; /-> x : ℕ;  k : -(0.51 + ↑x / 2 ^ 70) ≤ κ * s j + ↑(E.sink i) * 2 ^ 32 - ↑x ∧ κ * s j + ↑(E.sink i) * 2 ^ 32 - ↑x ≤ 0.51 + ↑x / 2 ^ 70;  l : ↑x < 2 ^ 64  ⊢ -0.526 ≤ κ * s j - (↑x - ↑(E.sink i) * 2 ^ 32) ∧ κ * s j - (↑x - ↑(E.sink i) * 2 ^ 32) ≤ 0.526 -/ constructor <;> linarith only [k, l]
  --> k : ‖(cf c).bar (vec₂ fun j => κ * s j - (↑(E.St (i * 112 + j)) - ↑(E.sink i) * 2 ^ 32))‖ + |(cf c).top (vec₂ fun j => κ * s j - (↑(E.St (i * 112 + j)) - ↑(E.sink i) * 2 ^ 32))| ≤ 0.526 / 0.54 * ↑(jitter c)
  conv_lhs at k => rw [show vec₂ _ = κ • vec₂ s - E.stored i from funext fun _ => by simp only [vec₂, stored, Pi.sub_apply, Pi.smul_apply, smul_eq_mul]]
  --> k : ‖(cf c).bar (κ • vec₂ s - E.stored i)‖ + |(cf c).top (κ • vec₂ s - E.stored i)| ≤ 0.526 / 0.54 * ↑(jitter c)
  have m : 0.526 / 0.54 * jitter c ≤ (cf c).top (E.stored i) * (0.99 * (E.coarse i * jitter c / 2 ^ 92)) := by
    grw [scale, h.fine.le] at t1; clear * - t1
    --> t1 : 0.998 ≤ ↑(E.coarse i) / 2 ^ 92 * (1 + ↑(2 ^ 56) / 2 ^ 64) * (cf c).top (E.stored i)
    generalize (cf c).top _ = t, jitter c = J at *
    --> t : ℝ;  J : ℕ;  t1 : 0.998 ≤ ↑(E.coarse i) / 2 ^ 92 * (1 + ↑(2 ^ 56) / 2 ^ 64) * t
    --> ⊢ 0.526 / 0.54 * ↑J ≤ t * (0.99 * (↑(E.coarse i) * ↑J / 2 ^ 92))
    push_cast at t1; /-> t1 : 0.998 ≤ ↑(E.coarse i) / 2 ^ 92 * (1 + 72057594037927936 / 2 ^ 64) * t -/ linarith only [mul_le_mul_of_nonneg_left t1 J.cast_nonneg, J.cast_nonneg (α := ℝ)]
  obtain ⟨p, e⟩ := chart_move κ0 (by linarith only [y1, r]) t0 l (k.trans m)
  --> p : 0 < (cf c).top (vec₂ s)
  --> e : ‖chart (cf c) (vec₂ s) - chart (cf c) (E.stored i)‖ ≤ ↑(E.coarse i) * ↑(jitter c) / 2 ^ 92
  have n : ‖chart (cf c) (vec₂ s)‖ ≤ E.radius i / 256 := by grw [norm_le_insert' _ (chart (cf c) (E.stored i)), e, y1, l, sub_add_cancel]
  exact ⟨(inv_mul_lt_one₀ p).1 (norm_smul_of_nonneg (inv_pos.2 p).le ((cf c).bar _) ▸ n.trans_lt r), n, e⟩

variable (E)

/-- The same point on a grid `q` times coarser. -/
def grid (i q n : ℕ) : Ball := .toLp 2 fun r => if r < n * 8 then ((E.X (i * 112 + r) / q : ℕ) - (offset (c * 112 + r) / q : ℕ)) * q / 2 ^ 53 else 0

lemma grid_near (ok : Ok) (hc : c < CELLS) {n} (h : n ≤ 14) (p) [Decidable p] :
    ‖E.rounded i n - E.grid i (if p then 1 else 4294967296) n‖ ≤ (if p then 0 else min (n * 3) (n + 2) * 2147483648 : ℕ) / 2 ^ 53 := by
  split_ifs; /-> h✝ : p  ⊢ ‖E.rounded i n - E.grid i 1 n‖ ≤ ↑0 / 2 ^ 53 -/ simp [grid, rounded, coord]
  --> h✝ : ¬p  ⊢ ‖E.rounded i n - E.grid i 4294967296 n‖ ≤ ↑(min (n * 3) (n + 2) * 2147483648) / 2 ^ 53
  refine (abs_le_of_sq_le_sq' ?_ (by positivity)).2
  --> ⊢ ‖E.rounded i n - E.grid i 4294967296 n‖ ^ 2 ≤ (↑(min (n * 3) (n + 2) * 2147483648) / 2 ^ 53) ^ 2
  grw [EuclideanSpace.real_norm_sq_eq, sum_le_sum (g := fun r : Fin 112 => if r < n * 8 then (1 / 2 ^ 22 : ℝ) ^ 2 else 0) fun r _ => ?_,
    ← sum_range fun r => if r < n * 8 then _ else _, sum_window (a := 0) (n := n * 8) _ _ (by omega)]
  --> ⊢ ∑ j ∈ range (n * 8), (1 / 2 ^ 22) ^ 2 ≤ (↑(min (n * 3) (n + 2) * 2147483648) / 2 ^ 53) ^ 2
  · interval_cases n <;> norm_num
  --> r : Fin 112;  x✝ : r ∈ univ
  --> ⊢ (E.rounded i n - E.grid i 4294967296 n).ofLp r ^ 2 ≤ if ↑r < n * 8 then (1 / 2 ^ 22) ^ 2 else 0
  have := (ok.columns c hc r r.2).2.2
  --> this : offset (c * 112 + ↑r) % 4294967296 = 2147483648
  simp only [PiLp.sub_apply, rounded, grid, coord]; split_ifs; swap; /-> h✝ : ¬↑r < n * 8  ⊢ (0 - 0) ^ 2 ≤ 0 -/ simp
  --> h✝ : ↑r < n * 8
  --> ⊢ ((↑(E.X (i * 112 + ↑r)) - ↑(offset (c * 112 + ↑r))) / 2 ^ 53 - (↑(E.X (i * 112 + ↑r) / 4294967296) - ↑(offset (c * 112 + ↑r) / 4294967296)) * ↑4294967296 / 2 ^ 53) ^ 2 ≤ (1 / 2 ^ 22) ^ 2
  generalize E.X _ = x, offset _ = o at *
  --> x o : ℕ;  this : o % 4294967296 = 2147483648
  --> ⊢ ((↑x - ↑o) / 2 ^ 53 - (↑(x / 4294967296) - ↑(o / 4294967296)) * ↑4294967296 / 2 ^ 53) ^ 2 ≤ (1 / 2 ^ 22) ^ 2
  have k : o = o / 4294967296 * 2 ^ 32 + 2 ^ 31 := by omega
  have l := cast_div x 4294967296
  --> l : ↑(x / 4294967296) ≤ ↑x / ↑4294967296 ∧ ↑x / ↑4294967296 ≤ ↑(x / 4294967296) + 1
  rw [← Nat.cast_inj (R := ℝ)] at k; push_cast at k l ⊢; /-> l : ↑(x / 4294967296) ≤ ↑x / 4294967296 ∧ ↑x / 4294967296 ≤ ↑(x / 4294967296) + 1;  k : ↑o = ↑(o / 4294967296) * 4294967296 + 2147483648  ⊢ ((↑x - ↑o) / 2 ^ 53 - (↑(x / 4294967296) - ↑(o / 4294967296)) * 4294967296 / 2 ^ 53) ^ 2 ≤ (1 / 2 ^ 22) ^ 2 -/ apply sq_le_sq' <;> linarith only [k, l]

def code (i k : ℕ) : ℕ := if k < E.split i then E.sharpCode (E.sharpLast i - k) else E.roughCode (E.roughLast i + E.split i - k)
def used (i k : ℕ) : Ball := E.grid i (if k < E.split i then 1 else 4294967296) (E.code i k % 16 % 15)

lemma used_norm (ok : Ok) (hc : c < CELLS) (h : E.Placed i) (k) : ‖E.used i k‖ ≤ E.radius i / 256 := by
  grw [used, norm_le_insert (E.rounded _ _), E.grid_near ok hc (by omega), h.norm]
  --> ⊢ (↑(E.radius i) - 1) / 256 + ↑(if k < E.split i then 0 else min (E.code i k % 16 % 15 * 3) (E.code i k % 16 % 15 + 2) * 2147483648) / 2 ^ 53 ≤ ↑(E.radius i) / 256
  generalize e : (ite (k < E.split i) 0 _ : ℕ) = x
  --> x : ℕ
  --> e : (if k < E.split i then 0 else min (E.code i k % 16 % 15 * 3) (E.code i k % 16 % 15 + 2) * 2147483648) = x
  --> ⊢ (↑(E.radius i) - 1) / 256 + ↑x / 2 ^ 53 ≤ ↑(E.radius i) / 256
  grw [show x ≤ 2 ^ 45 by split_ifs at e <;> omega]
  --> ⊢ (↑(E.radius i) - 1) / 256 + ↑(2 ^ 45) / 2 ^ 53 ≤ ↑(E.radius i) / 256
  push_cast; /-> ⊢ (↑(E.radius i) - 1) / 256 + 35184372088832 / 2 ^ 53 ≤ ↑(E.radius i) / 256 -/ linarith only

structure Shaped (i : ℕ) : Prop where
  error : E.error i < 2 ^ 62
  split : E.split i ≤ E.depth i
  depth : E.depth i < E.levels
  sharp : E.split i ≤ E.sharpLast i
  rough : E.depth i ≤ E.roughLast i + E.split i
  copy : E.sharpCode (E.sharpLast i - E.split i) = (i * 256 + E.split i) * 16
  stop : E.code i (E.depth i) % 16 = 0

lemma shaped_spec (h : E.shaped i = 1) : E.Shaped i := by
  obtain ⟨a, b, c, d, e, f, g⟩ := (ite_ne_right_iff.1 (ne_zero_of_eq_one (E.shaped_eq i ▸ h))).1
  --> E : Cell c✝ out;  a : E.error i < 4611686018427387904;  b : E.split i ≤ E.depth i
  --> c : E.depth i < E.levels;  d : E.split i ≤ E.sharpLast i;  e : E.depth i ≤ E.roughLast i + E.split i
  --> f : E.sharpCode (E.sharpLast i - E.split i) = (i * 256 + E.split i) * 16
  --> g : E.roughCode (E.roughLast i + E.split i - E.depth i) % 16 = 0
  exact ⟨a, b, c, d, e, f, by rwa [code, if_neg b.not_gt]⟩

lemma Shaped.code (h : E.Shaped i) (k) (hk : k ≤ E.depth i) :
    E.code i k / 16 = i * 256 + k ∧ E.code i k % 16 < 15 ∧ (E.split i ≤ k ∨ 0 < E.code i k % 16) := by
  by_contra n
  --> n : ¬(E.code i k / 16 = i * 256 + k ∧ E.code i k % 16 < 15 ∧ (E.split i ≤ k ∨ 0 < E.code i k % 16))
  --> ⊢ False
  refine h.error.not_ge ?_
  --> ⊢ 2 ^ 62 ≤ E.error i
  rw [E.error_eq]
  refine le_trans ?_ (single_le_sum (fun _ _ => Nat.zero_le _) (mem_range_succ_iff.2 hk))
  --> ⊢ 2 ^ 62 ≤ let x := if k < E.split i then E.sharpCode (E.sharpLast i - k) else E.roughCode (E.roughLast i + E.split i - k); if x / 16 = i * 256 + k ∧ x % 16 < 15 ∧ (E.split i ≤ k ∨ 0 < x % 16) then damped (E.blur i + E.reach (i * 15 + 14) - E.reach (i * 15 + x % 16) + if k < E.split i then 0 else min (x % 16 * 3) (x % 16 + 2) * 2147483648) (decay (E.radius i * 256 + k)) else 4611686018427387904
  exact (if_neg n).ge

theorem approx (ok : Ok) (hc : c < CELLS) (h : E.Placed i) (sh : E.Shaped i) :
    Approx (chart (cf c) (E.stored i)) (E.used i) E.levels (E.error i / 2 ^ 61) := by
  have e := (h.near ok hc).2.2
  --> e : ‖chart (cf c) (E.stored i) - E.rounded i 14‖ ≤ ↑(E.blur i) / 2 ^ 53
  obtain ⟨n, r⟩ := h.inside ok hc
  --> n : ‖chart (cf c) (E.stored i)‖ ≤ ↑(E.radius i) / 256 - 1e-3;  r : ↑(E.radius i) / 256 < 1
  refine ⟨_, r, _, sh.depth, by linarith only [n], E.used_norm ok hc h, by ext; simp [sh.stop, used, grid], ?_⟩
  --> ⊢ ∑ k ∈ range (E.depth i + 1), (↑(E.radius i) / 256) ^ k * (‖chart (cf c) (E.stored i) - E.used i k‖ / √((↑k + 1) * (1 - (↑(E.radius i) / 256) ^ 2))) ≤ ↑(E.error i) / 2 ^ 61
  simp only [E.error_eq, ← code.eq_1, Nat.cast_sum, sum_div]
  --> ⊢ … ≤ ∑ i_1 ∈ range (E.depth i + 1), ↑(if E.code i i_1 / 16 = i * 256 + i_1 ∧ E.code i i_1 % 16 < 15 ∧ (E.split i ≤ i_1 ∨ 0 < E.code i i_1 % 16) then damped (E.blur i + E.reach (i * 15 + 14) - E.reach (i * 15 + E.code i i_1 % 16) + if i_1 < E.split i then 0 else min (E.code i i_1 % 16 * 3) (E.code i i_1 % 16 + 2) * 2147483648) (decay (E.radius i * 256 + i_1)) else 4611686018427387904) / 2 ^ 61
  refine sum_le_sum fun k hk => ?_
  --> k : ℕ;  hk : k ∈ range (E.depth i + 1)
  --> ⊢ … ≤ ↑(if E.code i k / 16 = i * 256 + k ∧ E.code i k % 16 < 15 ∧ (E.split i ≤ k ∨ 0 < E.code i k % 16) then damped (E.blur i + E.reach (i * 15 + 14) - E.reach (i * 15 + E.code i k % 16) + if k < E.split i then 0 else min (E.code i k % 16 * 3) (E.code i k % 16 + 2) * 2147483648) (decay (E.radius i * 256 + k)) else 4611686018427387904) / 2 ^ 61
  rw [mem_range_succ_iff] at hk
  --> hk : k ≤ E.depth i
  obtain ⟨d0, d1⟩ := ok.decays _ h.radius k (by have := (ok.caps c hc).2.1; have := sh.depth; have := E.levels_eq; /-> this✝¹ : cellNat c 4 ≤ 256;  this✝ : E.depth i < E.levels;  this : E.levels = cellNat c 4  ⊢ k < 256 -/ omega)
  --> d0 : 0 < decay (E.radius i * 256 + k)
  --> d1 : ↑(decay (E.radius i * 256 + k)) * (↑(E.radius i) / 256) ^ k ≤ 64 * √(↑(k + 1) * (1 - (↑(E.radius i) / 256) ^ 2))
  have := sub_pos.2 (pow_lt_one₀ (by positivity) r two_ne_zero)
  --> this : 0 < 1 - (↑(E.radius i) / 256) ^ 2
  have s := sh.code E k hk
  --> s : E.code i k / 16 = i * 256 + k ∧ E.code i k % 16 < 15 ∧ (E.split i ≤ k ∨ 0 < E.code i k % 16)
  have w := Nat.le_of_lt_succ s.2.1
  --> w : E.code i k % 16 ≤ 14
  grw [if_pos s, used, Nat.mod_eq_of_lt s.2.1, norm_sub_le_norm_sub_add_norm_sub _ (E.rounded i _), E.grid_near ok hc w,
    norm_sub_le_norm_sub_add_norm_sub _ (E.rounded i 14), e, add_comm _ ‖_‖, E.tail_spec w, ← le_damped, mul_div_left_comm]
  push_cast at d1 ⊢
  --> d1 : … ≤ 64 * √((↑k + 1) * (1 - (↑(E.radius i) / 256) ^ 2))  ⊢ (long)
  rw [mul_comm, ← div_le_div_iff₀ (by positivity) (by positivity)] at d1
  --> d1 : (↑(E.radius i) / 256) ^ k / … ≤ 64 / ↑(decay (E.radius i * 256 + k))  ⊢ (long)
  grw [d1]; apply le_of_eq; ring

end Cell
end Copolymer
end
end

section -- C.Fair


/-! Bets on the draw: a test that passes with probability above `10⁻⁹` can't force a fair bet to pay `10⁹`. -/

noncomputable section
namespace Copolymer
open Finset Real Chance MeasureTheory ProbabilityTheory
open scoped BigOperators

variable {α β : Type} [Fintype α]

def Unif (f : Draw → α) : Prop := ∀ a, MeasurableSet {d | f d = a} ∧ law.real {d | f d = a} = 1 / Fintype.card α

lemma Unif.equiv [Fintype β] {f : Draw → α} (h : Unif f) (e : α ≃ β) : Unif fun d => e (f d) := fun b => by
  --> ⊢ MeasurableSet {d | (fun d => e (f d)) d = b} ∧ law.real {d | (fun d => e (f d)) d = b} = 1 / ↑(Fintype.card β)
  simpa only [e.eq_symm_apply, Fintype.card_congr e] using h (e.symm b)

lemma Unif.indep [MeasurableSpace β] {X : ℕ → Draw → β} (hX : iIndepFun X law) {g : β → α}
    (hg : ∀ a, MeasurableSet {x | g x = a}) (h : ∀ i, Unif fun d => g (X i d)) (n) :
    Unif fun d (i : Fin n) => g (X i d) := fun a => by
  --> ⊢ MeasurableSet {d | (fun d i => g (X (↑i) d)) d = a} ∧ law.real {d | (fun d i => g (X (↑i) d)) d = a} = 1 / ↑(Fintype.card (Fin n → α))
  simp only [funext_iff, Set.setOf_forall]
  --> ⊢ MeasurableSet (⋂ i, {x | g (X (↑i) x) = a i}) ∧ law.real (⋂ i, {x | g (X (↑i) x) = a i}) = 1 / ↑(Fintype.card (Fin n → α))
  refine ⟨.iInter fun i => (h i _).1, ?_⟩
  --> ⊢ law.real (⋂ i, {x | g (X (↑i) x) = a i}) = 1 / ↑(Fintype.card (Fin n → α))
  erw [Measure.real, (hX.precomp Fin.val_injective).meas_iInter fun i => ⟨_, hg (a i), rfl⟩, ENNReal.toReal_prod]
  --> ⊢ ∏ i, (law (X ↑i ⁻¹' {x | g x = a i})).toReal = 1 / ↑(Fintype.card (Fin n → α))
  exact (prod_congr rfl fun i _ => (h i.1 _).2).trans (by simp)

lemma Unif.parts {f : Draw → α} (h : Unif f) (n) : Unif fun d (i : Fin n) => f (part d i) :=
  .indep indep_part (fun a => (h a).1) (fun i a => ⟨measurable_part i (h a).1,
    ((law_part i).measureReal_preimage (h a).1.nullMeasurableSet).trans (h a).2⟩) n

lemma Unif.randint {m} (m0 : 0 < m) (n) : Unif fun d (i : Fin n) => Fin.mk (randint d i m) (randint_lt _ _ m0) := by
  refine .indep indep_uniform (g := fun u : ℝ => Fin.mk (⌊m * u⌋₊ % m) (Nat.mod_lt _ m0)) (fun a => ?_) (fun i a => ?_) n <;>
    simp only [Fin.ext_iff, Fintype.card_fin]
  · exact (measurable_from_nat (f := … (left out)
  --> i : ℕ;  a : Fin m
  · exact ⟨measurable_randint i m (measurableSet_singleton _), law_randint i a.2⟩

structure Fair (Z : Draw → ℝ) : Prop where
  measurable : Measurable Z
  nonneg : ∀ d, 0 ≤ Z d
  mean : ∫⁻ d, .ofReal (Z d) ∂law ≤ 1

lemma Unif.fair {f : Draw → α} (h : Unif f) (g : α → ℝ) (g0 : ∀ a, 0 ≤ g a) (g1 : 𝔼 a, g a ≤ 1) :
    Fair fun d => g (f d) := by
  let : MeasurableSpace α := ⊤
  have m : Measurable f := measurable_to_countable' fun a => (h a).1
  refine ⟨measurable_from_top.comp m, fun _ => g0 _, ?_⟩
  --> ⊢ ∫⁻ (d : Draw), ENNReal.ofReal (g (f d)) ∂law ≤ 1
  rw [← lintegral_map (f := fun a => .ofReal (g a)) measurable_from_top m,
    ← ofReal_integral_eq_lintegral_ofReal .of_finite (.of_forall g0), ENNReal.ofReal_le_one, integral_fintype .of_finite]
  --> ⊢ ∑ x, (Measure.map f law).real {x} • g x ≤ 1
  rw [Fintype.expect_eq_sum_div_card, sum_div] at g1
  --> g1 : ∑ i, g i / ↑(Fintype.card α) ≤ 1
  refine le_of_eq_of_le (sum_congr rfl fun a _ => ?_) g1
  --> a : α;  x✝ : a ∈ univ  ⊢ (Measure.map f law).real {a} • g a = g a / ↑(Fintype.card α)
  rw [map_measureReal_apply m trivial, ← one_div_mul_eq_div, ← (h a).2]; /-> ⊢ law.real (f ⁻¹' {a}) • g a = law.real {d | f d = a} * g a -/ rfl

lemma Fair.prod {Z : ℕ → Draw → ℝ} {s : Finset ℕ} (h : ∀ i ∈ s, Fair (Z i)) : Fair fun d => ∏ i ∈ s, Z i (part d i) := by
  refine ⟨s.measurable_fun_prod fun i k => (h i k).1.comp (measurable_part i), fun d => prod_nonneg fun i k => (h i k).2 _, ?_⟩
  --> ⊢ ∫⁻ (d : Draw), ENNReal.ofReal (∏ i ∈ s, Z i (part d i)) ∂law ≤ 1
  simp only [fun d => ENNReal.ofReal_prod_of_nonneg fun i k => (h i k).2 (part d i)]
  --> ⊢ ∫⁻ (d : Draw), ∏ i ∈ s, ENNReal.ofReal (Z i (part d i)) ∂law ≤ 1
  simp only [← prod_coe_sort s]
  --> ⊢ ∫⁻ (d : Draw), ∏ i, ENNReal.ofReal (Z (↑i) (part d ↑i)) ∂law ≤ 1
  have m (i : s) := (h i i.2).1.ennreal_ofReal
  --> m : ∀ (i : ↥s), Measurable fun x => ENNReal.ofReal (Z (↑i) x)
  exact (lintegral_prod_eq_prod_lintegral_of_indepFun _ _ ((indep_part.precomp Subtype.val_injective).comp _ m)
    fun i => (m i).comp (measurable_part _)).trans_le
    (prod_le_one' fun i _ => ((law_part _).lintegral_comp (m i)).trans_le (h i i.2).3)

lemma Fair.mix {Y Z} (k : Fair Y) (h : Fair Z) {θ : ℝ} (h0 : 0 ≤ θ) (h1 : θ ≤ 1) : Fair fun d => (1 - θ) * Y d + θ * Z d := by
  refine ⟨(k.1.const_mul _).add (h.1.const_mul _), fun d => by nlinarith [h.2 d, k.2 d], ?_⟩
  --> ⊢ ∫⁻ (d : Draw), ENNReal.ofReal ((1 - θ) * Y d + θ * Z d) ∂law ≤ 1
  grw [ENNReal.ofReal_add_le, lintegral_add_left (k.1.const_mul _).ennreal_ofReal]
  --> ⊢ ∫⁻ (a : Draw), ENNReal.ofReal ((1 - θ) * Y a) ∂law + ∫⁻ (a : Draw), ENNReal.ofReal (θ * Z a) ∂law ≤ 1
  simp only [ENNReal.ofReal_mul h0, ENNReal.ofReal_mul (sub_nonneg.2 h1), lintegral_const_mul _ h.1.ennreal_ofReal, lintegral_const_mul _ k.1.ennreal_ofReal]
  --> ⊢ ENNReal.ofReal (1 - θ) * ∫⁻ (a : Draw), ENNReal.ofReal (Y a) ∂law + ENNReal.ofReal θ * ∫⁻ (a : Draw), ENNReal.ofReal (Z a) ∂law ≤ 1
  grw [h.3, k.3]; /-> ⊢ ENNReal.ofReal (1 - θ) * 1 + ENNReal.ofReal θ * 1 ≤ 1 -/ simp [← ENNReal.ofReal_add, h0, h1]

variable {P : Draw → Prop}

/-- No fair bet pays `10⁹` on all of `P`. -/
def Plausible (P : Draw → Prop) : Prop := ∀ Z, Fair Z → ∃ d, P d ∧ Z d < 10 ^ 9

lemma plausible (h : (1 : ℝ) / 10 ^ 9 < law.real {d | P d}) : Plausible P := fun Z hZ => by
  --> ⊢ ∃ d, P d ∧ Z d < 10 ^ 9
  by_contra! c
  --> c : ∀ (d : Draw), P d → 10 ^ 9 ≤ Z d  ⊢ False
  have := (mul_meas_ge_le_lintegral hZ.1.ennreal_ofReal (.ofReal (10 ^ 9))).trans hZ.3
  --> this : ENNReal.ofReal (10 ^ 9) * law {x | ENNReal.ofReal (10 ^ 9) ≤ ENNReal.ofReal (Z x)} ≤ 1
  have := ENNReal.toReal_mono (by simp) ((mul_le_mul' le_rfl
    (measure_mono (s := {d | P d}) fun d h => ENNReal.ofReal_le_ofReal (c d h))).trans this)
  --> this : (ENNReal.ofReal (10 ^ 9) * law {d | P d}).toReal ≤ ENNReal.toReal 1
  norm_num [Measure.real] at this h; /-> this : 1000000000 * (law {d | P d}).toReal ≤ 1;  h : 1 / 1000000000 < (law {d | P d}).toReal -/ linarith

lemma Plausible.part (h : Plausible P) {Q : Draw → Prop} (i) (k : ∀ d, P d → Q (part d i)) : Plausible Q := fun Z hZ => by
  --> ⊢ ∃ d, Q d ∧ Z d < 10 ^ 9
  obtain ⟨d, a, b⟩ := h _ (.prod (s := {i}) fun _ _ => hZ)
  --> d : Draw;  a : P d;  b : ∏ i ∈ {i}, Z (Chance.part d i) < 10 ^ 9
  exact ⟨_, k d a, by simpa using b⟩

lemma Plausible.mean [Nonempty α] {f : Draw → α} (hf : Unif f) {g : α → ℝ} {R C n} (hg : ∀ a, g a ≤ R) (hC : C < R)
    (h : Plausible fun d => 10 ^ 9 * (R - C) ^ n ≤ ∏ i ∈ range n, (R - g (f (Chance.part d i)))) : 𝔼 a, g a ≤ C := by
  by_contra! c
  --> c : C < 𝔼 a, g a  ⊢ False
  replace hC := sub_pos.2 hC
  --> hC : 0 < R - C
  obtain ⟨d, a, b⟩ := h _ (.prod (s := range n) fun _ _ => hf.fair (fun a => (R - g a) / (R - C))
    (fun a => div_nonneg (sub_nonneg.2 (hg a)) hC.le) (by
      --> x✝ : x✝¹ ∈ range n  ⊢ 𝔼 a, (R - g a) / (R - C) ≤ 1
      rw [← expect_div, expect_sub_distrib, Fintype.expect_const, div_le_one hC]; /-> ⊢ R - 𝔼 i, g i ≤ R - C -/ linarith))
  --> d : Draw;  a : 10 ^ 9 * (R - C) ^ n ≤ ∏ i ∈ range n, (R - g (f (Chance.part d i)))
  --> b : ∏ i ∈ range n, (R - g (f (Chance.part d i))) / (R - C) < 10 ^ 9
  rw [prod_div_distrib, prod_const, card_range, div_lt_iff₀ (by positivity)] at b
  --> b : ∏ x ∈ range n, (R - g (f (Chance.part d x))) < 10 ^ 9 * (R - C) ^ n
  linarith

/-- If each `q c` is unlikely to be much below `U c`, and the `q c` are plausibly of small sum,
then the sum of the `U c` is small. -/
theorem Plausible.total (h : Plausible P) {s : Finset ℕ} {R : ℕ → ℕ} {U top : ℕ → ℝ} {q : ℕ → Draw → ℝ} {S l : ℝ}
    (l0 : 0 < l) (par : ∀ c ∈ s, 0 < R c ∧ 0 < U c ∧ U c ≤ top c)
    (bet : ∀ c ∈ s, ∃ Z, Fair Z ∧ ∀ d, P d → 0 < q c d ∧ (U c / q c d) ^ R c ≤ Z (Chance.part d c))
    (sum : ∀ d, P d → ∑ c ∈ s, max (q c d) (top c - R c * l * log (top c / q c d)) ≤ S) : ∑ c ∈ s, U c ≤ S + 20.73 * l := by
  choose! Z hZ bet using bet
  --> Z : ℕ → Draw → ℝ;  hZ : ∀ c ∈ s, Fair (Z c)
  --> bet : ∀ c ∈ s, ∀ (d : Draw), P d → 0 < q c d ∧ (U c / q c d) ^ R c ≤ Z c (Chance.part d c)
  choose R0 U0 big using par
  --> R0 : ∀ c ∈ s, 0 < R c;  U0 : ∀ c ∈ s, 0 < U c;  big : ∀ c ∈ s, U c ≤ top c
  have key (θ : ℕ → ℝ) (y : ℕ → Draw → ℝ) (hθ : ∀ c ∈ s, 0 ≤ θ c ∧ θ c ≤ 1) (y0 : ∀ c d, 0 ≤ y c d)
      (hy : ∀ c ∈ s, ∀ d, 0 < q c d → y c d ≤ 1 - θ c + θ c * (U c / q c d) ^ R c) :
      ∃ d, P d ∧ ∏ c ∈ s, y c d < 10 ^ 9 := by
    obtain ⟨d, a, b⟩ := h _ (.prod fun c k => Fair.mix (Y := fun _ => 1) ⟨measurable_const, by simp, by simp⟩ (hZ c k) (hθ c k).1 (hθ c k).2)
    --> d : Draw;  a : P d;  b : ∏ i ∈ s, ((1 - θ i) * 1 + θ i * Z i (Chance.part d i)) < 10 ^ 9
    refine ⟨d, a, (prod_le_prod (fun _ _ => y0 ..) fun c k => ?_).trans_lt b⟩
    --> c : ℕ;  k : c ∈ s  ⊢ y c d ≤ (1 - θ c) * 1 + θ c * Z c (Chance.part d c)
    obtain ⟨q0, z⟩ := bet c k d a
    --> q0 : 0 < q c d;  z : (U c / q c d) ^ R c ≤ Z c (Chance.part d c)
    have := (hθ c k).1
    --> this : 0 ≤ θ c
    grw [hy c k d q0, z, mul_one]
  have g : log (10 ^ 9) ≤ 20.73 := by
    have b : log (10 ^ 59) ≤ log (2 ^ 196) := log_le_log (by simp) (by norm_num)
    push_cast [log_pow] at b ⊢; /-> b : 59 * log 10 ≤ 196 * log 2  ⊢ 9 * log 10 ≤ 20.73 -/ linarith [log_two_lt_d9]
  obtain ⟨d, a, small⟩ := key (fun c => min (U c / (R c * l)) 1) (fun c d => exp ((U c - max (q c d) (top c - R c * l * log (top c / q c d))) / l))
    (fun c k => by have := U0 c k; /-> c : ℕ;  k : c ∈ s;  this : 0 < U c  ⊢ 0 ≤ min (U c / (↑(R c) * l)) 1 ∧ min (U c / (↑(R c) * l)) 1 ≤ 1 -/ exact ⟨by positivity, min_le_right ..⟩)
    (fun _ _ => exp_nonneg _) fun c k d q0 => by
      --> c : ℕ;  k : c ∈ s;  d : Draw;  q0 : 0 < q c d
      --> ⊢ rexp ((U c - max (q c d) (top c - ↑(R c) * l * log (top c / q c d))) / l) ≤ 1 - min (U c / (↑(R c) * l)) 1 + min (U c / (↑(R c) * l)) 1 * (U c / q c d) ^ R c
      have u0 := U0 c k; have := R0 c k; have t0 := u0.trans_le (big c k)
      --> u0 : 0 < U c;  this : 0 < R c;  t0 : 0 < top c
      have r0 : 0 < R c * l := by positivity
      rcases le_total (U c) (R c * l) with u | u
      --> u : U c ≤ ↑(R c) * l
      · rw [← div_le_one r0] at u
        --> u : U c / (↑(R c) * l) ≤ 1
        grw [← le_max_left, min_eq_left u, ← inv_div (q c d), show q c d / U c ≤ exp (q c d / U c - 1) by linarith [add_one_le_exp (q c d / U c - 1)],
          ← exp_neg, ← exp_nat_mul]
        --> ⊢ rexp ((U c - q c d) / l) ≤ 1 - U c / (↑(R c) * l) + U c / (↑(R c) * l) * rexp (↑(R c) * -(q c d / U c - 1))
        convert convexOn_exp.2 (x := 0) (y := R c * -(q c d / U c - 1)) trivial trivial (sub_nonneg.2 u) (by positivity)
          (sub_add_cancel ..) using 2 <;> simp
        --> ⊢ (U c - q c d) / l = U c / (↑(R c) * l) * (↑(R c) * (1 - q c d / U c))
        field
      --> u : ↑(R c) * l ≤ U c
      rw [min_eq_right ((one_le_div r0).2 u), sub_self, zero_add, one_mul, ← le_log_iff_exp_le (by positivity), div_le_iff₀ l0]
      --> ⊢ U c - max (q c d) (top c - ↑(R c) * l * log (top c / q c d)) ≤ log ((U c / q c d) ^ R c) * l
      grw [← le_max_right, log_pow, log_div u0.ne' q0.ne', log_div t0.ne' q0.ne']
      --> ⊢ U c - (top c - ↑(R c) * l * (log (top c) - log (q c d))) ≤ ↑(R c) * (log (U c) - log (q c d)) * l
      have m {x y} (x0 : 0 < x) (y0 : 0 < y) (h : 0 ≤ (R c * l - y) * (y - x)) : y - x ≤ R c * l * (log y - log x) := by
        grw [← log_div y0.ne' x0.ne', ← one_sub_inv_le_log_of_pos (by positivity)]; field_simp; /-> ⊢ y * (y - x) ≤ (y - x) * ↑(R c) * l -/ linarith
      linarith [m t0 u0 (by nlinarith only [u, big c k])]
  --> d : Draw;  a : P d
  --> small : ∏ c ∈ s, rexp ((U c - max (q c d) (top c - ↑(R c) * l * log (top c / q c d))) / l) < 10 ^ 9
  rw [← exp_sum, ← lt_log_iff_exp_lt (by simp), ← sum_div, sum_sub_distrib, div_lt_iff₀ l0] at small
  --> small : ∑ x ∈ s, U x - ∑ x ∈ s, max (q x d) (top x - ↑(R x) * l * log (top x / q x d)) < log (10 ^ 9) * l
  grw [← sum d a, ← g, ← small.le, add_sub_cancel]

end Copolymer
end
end

section -- C.Horner




/-! The fixed-point Horner recursion follows the exact one. -/

noncomputable section
namespace Copolymer
open Finset Real Numerics Chance

def coins (d : Draw) : Coins := fun w => (finFunctionFinEquiv (m := 2) (n := 43)).symm ⟨randint d w _, randint_lt _ _ (by simp)⟩
def level (d : Draw) : Level := fun a l => coins (part (part d a) l)

lemma unif_level : Unif level :=
  (((Unif.randint (m := 2 ^ 43) (by simp) 16).equiv (.piCongrRight fun _ => finFunctionFinEquiv.symm)).parts 8).parts 113

lemma binomial_eq (d) : binomial d = count (coins d) := by
  have b (x j n) (h : j < n) : x % 2 ^ n / 2 ^ j % 2 = x / 2 ^ j % 2 := by simp [← Nat.toNat_testBit, h]
  have (x : ℕ) (h : x < 8796093022208) : heads x = ∑ j ∈ range 43, x / 2 ^ j % 2 := by
    trans ∑ j ∈ range (15 + 15 + 15), x / 2 ^ j % 2
    --> ⊢ heads x = ∑ j ∈ range (15 + 15 + 15), x / 2 ^ j % 2
    · rw [sum_range_add, sum_range_add]
      --> ⊢ heads x = ∑ x_1 ∈ range 15, x / 2 ^ x_1 % 2 + ∑ x_1 ∈ range 15, x / 2 ^ (15 + x_1) % 2 + ∑ x_1 ∈ range 15, x / 2 ^ (15 + 15 + x_1) % 2
      simp only [heads, ones, sum_range, fun x (j : Fin 15) => show x % 32768 / _ % 2 = _ from b x j 15 j.2, pow_add 2 _ (Fin.val _),
        ← Nat.div_div_eq_div_mul, Nat.reduceAdd, Nat.reducePow]
    --> ⊢ ∑ j ∈ range (15 + 15 + 15), x / 2 ^ j % 2 = ∑ j ∈ range 43, x / 2 ^ j % 2
    rw [sum_range_succ _ 44, sum_range_succ _ 43]; /-> ⊢ ∑ x_1 ∈ range 43, x / 2 ^ x_1 % 2 + x / 2 ^ 43 % 2 + x / 2 ^ 44 % 2 = ∑ j ∈ range 43, x / 2 ^ j % 2 -/ omega
  rw [binomial, count_eq, Fintype.sum_prod_type, sum_range]
  --> ⊢ ∑ i, heads (randint d (↑i) 8796093022208) = ∑ x, ∑ y, ↑(coins d (x, y).1 (x, y).2)
  exact sum_congr rfl fun w _ => by rw [this _ (randint_lt _ _ (by simp)), sum_range]; /-> w : Fin 16;  x✝ : w ∈ univ  ⊢ ∑ i, randint d (↑w) 8796093022208 / 2 ^ ↑i % 2 = ∑ y, ↑(coins d (w, y).1 (w, y).2) -/ rfl

lemma signed_dot (x o Q : ℕ → ℕ) (n K z : ℕ) (pos : 0 < 2 ^ 62 + K + z * ∑ j ∈ range n, o j - ∑ j ∈ range n, o j * Q j) :
    2 ^ 62 + K + z * ∑ j ∈ range n, o j - ∑ j ∈ range n, o j * Q j + ∑ j ∈ range n, x j * Q j - (2 ^ 62 + z * ∑ j ∈ range n, x j) =
      Int.toNat (K + ∑ j ∈ range n, (x j - o j : ℤ) * (Q j - z)) := by
  simp only [mul_sub, sub_mul, sum_sub_distrib, mul_comm _ (z : ℤ), ← mul_sum]
  --> ⊢ … = (↑K + (∑ x_1 ∈ range n, ↑(x x_1) * ↑(Q x_1) - ∑ x ∈ range n, ↑(o x) * ↑(Q x) - (↑z * ∑ i ∈ range n, ↑(x i) - ↑z * ∑ i ∈ range n, ↑(o i)))).toNat
  simp only [← Nat.cast_mul, ← Nat.cast_sum]; /-> ⊢ … = (↑K + (↑(∑ j ∈ range n, x j * Q j) - ↑(∑ j ∈ range n, o j * Q j) - (↑(z * ∑ j ∈ range n, x j) - ↑(z * ∑ j ∈ range n, o j)))).toNat -/ omega

namespace Cell
variable {c i k : ℕ} {e : Draw} {out : Draw → ℝ} {value : ℝ} (E : Cell c out)

abbrev Run := Sketch c E.n E.levels E.X E.roughLast E.roughSteps E.roughCode E.roughHead E.roughRaise
  E.sharpLast E.sharpSteps E.sharpCode E.sharpHead E.sharpRaise E.net E.truncation E.whole E.misfits

def exact (e : Draw) (i K k : ℕ) : Oct :=
  horner (fun k => coefficient k / 2 ^ 22) (E.used i) K k fun j => level (part e (j + k))

def factor (e : Draw) (i k : ℕ) : Oct := ∑ a, E.used i k a • probe (level (part e k)) a.castSucc

lemma exact_succ (K) : E.exact e i (K + 1) k =
    (coefficient k / 2 ^ 22 : ℝ) • probe (level (part e k)) (Fin.last _) + omul (E.factor e i k) (E.exact e i K (k + 1)) := by
  simp only [exact, horner, factor, Fin.tail_def, Fin.val_zero, zero_add, Fin.val_succ, add_assoc, add_comm 1]

variable {E} (R : E.Run e value)

def lane (j x : ℕ) : ℕ := if j % 2 = 0 then x % 4294967296 else x / 4294967296
def unpacked (s j : ℕ) : ℕ := if j = 8 then R.rough (s * 5 + j / 2) else lane j (R.rough (s * 5 + j / 2)) * 268435456
def gather (j x : ℕ) : ℕ := if j = 8 then x else x / 4294967296 * 268435456 + x % 4294967296 / 4
def gathered (s j : ℕ) : ℕ := gather j (R.sharp (s * 9 + j))

lemma spaced_div (x) : R.spaced x / 4294967296 = x / 1073741824 ∧ R.spaced x % 4294967296 = x % 1073741824 := by rw [R.spaced_eq]; /-> ⊢ (x + x / 1073741824 * 3221225472) / 4294967296 = x / 1073741824 ∧ (x + x / 1073741824 * 3221225472) % 4294967296 = x % 1073741824 -/ omega

lemma gather_spaced (j x) : gather j (if j = 8 then x else R.spaced (4 * x)) = x := by
  unfold gather; split_ifs <;> simp only [spaced_div]; /-> h✝ : ¬j = 8  ⊢ 4 * x / 1073741824 * 268435456 + 4 * x % 1073741824 / 4 = x -/ omega

lemma sharp_gathered (s) {j} (h : j < 9) : R.sharp (s * 9 + j) = if j = 8 then gathered R s j else R.spaced (4 * gathered R s j) := by
  obtain ⟨x, e⟩ : ∃ x, R.sharp (s * 9 + j) = if (s * 9 + j) % 9 = 8 then x else R.spaced (4 * x) := ⟨_, R.sharp_eq _⟩
  rw [gathered, e, Nat.mul_add_mod_of_lt h, gather_spaced]

lemma unpacked_eq (s δ) (C : ℕ → ℕ) (h : ∀ p, ∀ j < 5, p / 5 = s → p % 5 = j → R.rough p = if j = 4 then δ else R.joined (C (j % 4 * 2 + 0)) (C (j % 4 * 2 + 1))) :
    unpacked R s 8 = δ ∧ ∀ l : Fin 8, 0 < unpacked R s l → unpacked R s l = C l * 2 ^ 28 := by
  refine ⟨h (s * 5 + 4) 4 (by simp) (by omega) (by omega), fun l => ?_⟩
  --> l : Fin 8
  rw [unpacked, if_neg l.2.ne, h _ (l / 2) (by omega) (by omega) (by omega), if_neg (by omega), R.joined_eq, lane]
  split <;> [rw [show l.1 / 2 % 4 * 2 + 0 = l by omega]; rw [show l.1 / 2 % 4 * 2 + 1 = l by omega]] <;> split <;> omega

lemma previous {p s k} (n m) (h : p / m = s + 1) (hm : m = n + 1) (hk : k ≤ n) : max ((s + 1) * m - 1) n - k = s * m + (n - k) ∧ ¬p ≤ s * m + k := by
  have := h ▸ p.div_mul_le_self m
  --> this : (s + 1) * m ≤ p
  rw [add_one_mul] at *; /-> this : s * m + m ≤ p  ⊢ max (s * m + m - 1) n - k = s * m + (n - k) ∧ ¬p ≤ s * m + k -/ omega

lemma max_sub {a n k : ℕ} (h : k ≤ n) : max (a + n) n - k = a + (n - k) := by omega

macro "entry" "[" hs:Lean.Parser.Tactic.simpLemma,* "]" : tactic => `(tactic|
  simp only [$hs,*, ↓reduceIte, max_sub, tally_one, fun (f : ℕ → ℕ) a b A => tally_cons f a (b :: A), errorStep, roughStep, roughPart, sharpStep, sharpPart, plus, minus, lane, false_and,
    List.getD_cons_succ, List.getD_cons_zero, Nat.forall_lt_succ_left, Nat.not_lt_zero, false_implies, implies_true, and_true, le_refl, Nat.zero_le,
    Nat.reduceAdd, Nat.reduceSub, Nat.reduceMul, Nat.reduceDiv, Nat.reduceMod, Nat.reducePow, Nat.reduceXor, Nat.reduceLT, Nat.reduceLeDiff, Nat.reduceEqDiff])

lemma rough_step {s y} {G : ℕ → ℤ} (t : Tracks (unpacked R s) y) (ok : Ok) (w : E.roughCode (s + 1) % 16 ≠ 0) (small : ∀ l < 8, |G l| ≤ 53 * 2 ^ 26)
    (hG : ∀ h < 4, R.roughFactor ((s + 1) * 4 + h) = (3 * 2 ^ 26 * (2 ^ 32 + 1) + (G (h * 2) + G (h * 2 + 1) * 2 ^ 32)).toNat) :
    Tracks (unpacked R (s + 1)) (centred (fun l => R.bias (E.roughCode (s + 1) / 16 % 256 * 9 + l) * 2 ^ 28) + omul (G · / 2 ^ 26) y) := by
  let g (l) := lane l (R.roughFactor ((s + 1) * 4 + l / 2))
  let v (l) := lane l (R.rough (s * 5 + l / 2))
  obtain ⟨a, b⟩ := unpacked_eq R (s + 1) (errorStep modulus (3 * 2 ^ 27) (g · / 65536) v (R.rough (s * 5 + 4)))
      (fun l => roughStep g v (R.bias (E.roughCode (s + 1) / 16 % 256 * 9 + l)) l) fun p j hj h1 h2 => by
    --> p j : ℕ;  hj : j < 5;  h1 : p / 5 = s + 1;  h2 : p % 5 = j
    --> ⊢ R.rough p = if j = 4 then errorStep modulus (3 * 2 ^ 27) (fun x => g x / 65536) v (R.rough (s * 5 + 4)) else R.joined (roughStep g v (R.bias (E.roughCode (s + 1) / 16 % 256 * 9 + (j % 4 * 2 + 0))) (j % 4 * 2 + 0)) (roughStep g v (R.bias (E.roughCode (s + 1) / 16 % 256 * 9 + (j % 4 * 2 + 1))) (j % 4 * 2 + 1))
    rewrite [R.rough_eq]; interval_cases j <;> entry [h1, h2, w, previous 4 5 h1 rfl, g, v]
  --> a : unpacked R (s + 1) 8 = errorStep modulus (3 * 2 ^ 27) (fun x => g x / 65536) v (R.rough (s * 5 + 4))
  --> b : ∀ (l : Fin 8), 0 < unpacked R (s + 1) ↑l → unpacked R (s + 1) ↑l = roughStep g v (R.bias (E.roughCode (s + 1) / 16 % 256 * 9 + ↑l)) ↑l * 2 ^ 28
  have u (l) (h : l < 8) : unpacked R s l = v l * 268435456 := if_neg h.ne
  refine t.step (ε := 2 ^ 27) ok.moduli a (fun k hk => by simp [u k hk]) (by norm_num) fun h l => ?_
  --> h : ∀ l < 8, 0 < g l / 65536 ∧ g l / 65536 < 6144;  l : Fin 8
  --> ⊢ |1024 * (↑(G ↑l) / 2 ^ 26) + 3072 - ↑(g ↑l / 65536)| ≤ 1 ∧ (0 < unpacked R (s + 1) ↑l → |centred (unpacked R (s + 1)) l - centred (fun l => …) l - (omul fun x => ↑(G ↑x) / 2 ^ 26) (centred (unpacked R s)) l| ≤ 2 ^ 27)
  have e (l : Fin 8) : G l = g l - 3 * 2 ^ 26 := by
    obtain ⟨k, hk, e⟩ : ∃ k < 4, l.1 = k * 2 ∨ l.1 = k * 2 + 1 := ⟨l / 2, by omega⟩
    have a := h (k * 2) (by omega); have b := abs_le.1 (small (k * 2) (by omega)); specialize hG k hk; clear * - a b hG e
    --> hG : R.roughFactor ((s + 1) * 4 + k) = (3 * 2 ^ 26 * (2 ^ 32 + 1) + (G (k * 2) + G (k * 2 + 1) * 2 ^ 32)).toNat
    --> a : 0 < g (k * 2) / 65536 ∧ g (k * 2) / 65536 < 6144
    --> b : -(53 * 2 ^ 26) ≤ G (k * 2) ∧ G (k * 2) ≤ 53 * 2 ^ 26
    rcases e with e | e <;> simp only [e, g, lane, show k * 2 / 2 = k ∧ (k * 2 + 1) / 2 = k by omega] at a ⊢ <;> split_ifs at * <;> omega
  refine ⟨?_, fun p => le_of_eq_of_le ?_ (roughStep_spec (Nat.pos_of_mul_pos_right (b l p ▸ p)))⟩
  --> ⊢ |1024 * (↑(G ↑l) / 2 ^ 26) + 3072 - ↑(g ↑l / 65536)| ≤ 1
  · have := cast_div (g l) 65536
    --> this : ↑(g ↑l / 65536) ≤ ↑(g ↑l) / ↑65536 ∧ ↑(g ↑l) / ↑65536 ≤ ↑(g ↑l / 65536) + 1
    rw [e, abs_le]; push_cast at this ⊢; /-> this : ↑(g ↑l / 65536) ≤ ↑(g ↑l) / 65536 ∧ ↑(g ↑l) / 65536 ≤ ↑(g ↑l / 65536) + 1  ⊢ -1 ≤ 1024 * ((↑(g ↑l) - 201326592) / 2 ^ 26) + 3072 - ↑(g ↑l / 65536) ∧ 1024 * ((↑(g ↑l) - 201326592) / 2 ^ 26) + 3072 - ↑(g ↑l / 65536) ≤ 1 -/ constructor <;> linarith only [this]
  --> p : 0 < unpacked R (s + 1) ↑l
  --> ⊢ … = |(↑(roughStep g v (R.bias (E.roughCode (s + 1) / 16 % 256 * 9 + ↑l)) ↑l) - ↑(R.bias (E.roughCode (s + 1) / 16 % 256 * 9 + ↑l))) * 2 ^ 28 - (omul fun x => ↑(g ↑x) / 2 ^ 26 - 3) (fun x => ↑(v ↑x) * 2 ^ 28 - 14 * 2 ^ 55) l|
  unfold centred; simp only [b l p, e, u _ (Fin.is_lt _)]; push_cast; /-> ⊢ |… * 268435456 - 14 * 2 ^ 55 - (… * 268435456 - 14 * 2 ^ 55) - (omul fun x => (↑(g ↑x) - 201326592) / 2 ^ 26) (fun x => ↑(v ↑x) * 268435456 - 14 * 2 ^ 55) l| = |(↑(roughStep g v (R.bias (E.roughCode (s + 1) / 16 % 256 * 9 + ↑l)) ↑l) - ↑(R.bias (E.roughCode (s + 1) / 16 % 256 * 9 + ↑l))) * 2 ^ 28 - …| -/ ring_nf

lemma sharp_step {s y} {G : ℕ → ℤ} (t : Tracks (gathered R s) y) (ok : Ok) (w : E.sharpCode (s + 1) % 16 ≠ 0)
    (hG : ∀ l < 8, R.sharpFactor ((s + 1) * 8 + l) = R.spaced (3 * 2 ^ 58 + G l).toNat) :
    Tracks (gathered R (s + 1)) (centred (fun l => R.bias (E.sharpCode (s + 1) / 16 % 256 * 9 + l) * 2 ^ 28) + omul (G · / 2 ^ 58) y) := by
  obtain ⟨g, hg⟩ : ∃ g : ℕ → ℕ, ∀ l, (3 * 2 ^ 58 + G l).toNat = g l := ⟨_, fun _ => rfl⟩
  simp only [hg] at hG
  --> hG : ∀ l < 8, R.sharpFactor ((s + 1) * 8 + l) = R.spaced (g l)
  have a (j) (hj : j < 9) : gathered R (s + 1) j = if j = 8 then errorStep modulus 24 (g · / 2 ^ 30 / 2 ^ 18) (4 * gathered R s · / 2 ^ 30) (gathered R s 8)
      else sharpStep g (4 * gathered R s ·) (R.bias (E.sharpCode (s + 1) / 16 % 256 * 9 + j)) j := by
    have h : ((s + 1) * 9 + j) / 9 = s + 1 ∧ ((s + 1) * 9 + j) % 9 = j := by omega
    rewrite [gathered]; refine .trans (congrArg (gather j) ?_) (gather_spaced R j _)
    --> ⊢ R.sharp ((s + 1) * 9 + j) = if j = 8 then … else R.spaced (4 * if j = 8 then errorStep modulus 24 (fun x => g x / 2 ^ 30 / 2 ^ 18) (fun x => 4 * gathered R s x / 2 ^ 30) (gathered R s 8) else sharpStep g (fun x => 4 * gathered R s x) (R.bias (E.sharpCode (s + 1) / 16 % 256 * 9 + j)) j)
    generalize (s + 1) * 9 + j = p at h
    --> p : ℕ;  h : p / 9 = s + 1 ∧ p % 9 = j  ⊢ R.sharp p = …
    rewrite [R.sharp_eq]
    interval_cases j <;> entry [h, w, previous 8 9 h.1 rfl, hG, sharp_gathered, spaced_div, R.differ_eq, show R.guarded = raiseBy from funext₂ R.guarded_eq]
  refine t.step (ε := 7.5) ok.moduli ((a 8 (by simp)).trans (if_pos rfl)) (by omega) (by norm_num) fun h l => ?_
  --> h : ∀ l < 8, 0 < g l / 2 ^ 30 / 2 ^ 18 ∧ g l / 2 ^ 30 / 2 ^ 18 < 6144;  l : Fin 8
  --> ⊢ |1024 * (↑(G ↑l) / 2 ^ 58) + 3072 - ↑(g ↑l / 2 ^ 30 / 2 ^ 18)| ≤ 1 ∧ (0 < gathered R (s + 1) ↑l → |centred (gathered R (s + 1)) l - centred (fun l => …) l - (omul fun x => ↑(G ↑x) / 2 ^ 58) (centred (gathered R s)) l| ≤ 7.5)
  have e (l : Fin 8) : G l = g l - 3 * 2 ^ 58 := by have := h l l.2; have := hg l; /-> this✝ : 0 < g ↑l / 2 ^ 30 / 2 ^ 18 ∧ g ↑l / 2 ^ 30 / 2 ^ 18 < 6144;  this : (3 * 2 ^ 58 + G ↑l).toNat = g ↑l -/ omega
  replace a := (a l (by omega)).trans (if_neg l.2.ne)
  --> a : gathered R (s + 1) ↑l = sharpStep g (fun x => 4 * gathered R s x) (R.bias (E.sharpCode (s + 1) / 16 % 256 * 9 + ↑l)) ↑l
  refine ⟨?_, fun p => le_of_eq_of_le ?_ (sharpStep_spec (a ▸ p))⟩
  --> ⊢ |1024 * (↑(G ↑l) / 2 ^ 58) + 3072 - ↑(g ↑l / 2 ^ 30 / 2 ^ 18)| ≤ 1
  · have := cast_div (g l) (2 ^ 30 * 2 ^ 18)
    --> this : ↑(g ↑l / (2 ^ 30 * 2 ^ 18)) ≤ ↑(g ↑l) / ↑(2 ^ 30 * 2 ^ 18) ∧ ↑(g ↑l) / ↑(2 ^ 30 * 2 ^ 18) ≤ ↑(g ↑l / (2 ^ 30 * 2 ^ 18)) + 1
    rw [e, abs_le, Nat.div_div_eq_div_mul]; push_cast at this ⊢; /-> this : ↑(g ↑l / 281474976710656) ≤ ↑(g ↑l) / 281474976710656 ∧ ↑(g ↑l) / 281474976710656 ≤ ↑(g ↑l / 281474976710656) + 1  ⊢ -1 ≤ 1024 * ((↑(g ↑l) - 864691128455135232) / 2 ^ 58) + 3072 - ↑(g ↑l / 281474976710656) ∧ 1024 * ((↑(g ↑l) - 864691128455135232) / 2 ^ 58) + 3072 - ↑(g ↑l / 281474976710656) ≤ 1 -/ constructor <;> linarith only [this]
  --> p : 0 < gathered R (s + 1) ↑l
  --> ⊢ … = |↑(sharpStep g (fun x => 4 * gathered R s x) (R.bias (E.sharpCode (s + 1) / 16 % 256 * 9 + ↑l)) ↑l) - ↑(R.bias (E.sharpCode (s + 1) / 16 % 256 * 9 + ↑l)) * 2 ^ 28 - (omul fun x => ↑(g ↑x) / 2 ^ 58 - 3) (fun x => ↑(4 * gathered R s ↑x) / 4 - 14 * 2 ^ 55) l|
  unfold centred; simp only [a, e]; push_cast; /-> ⊢ |… - 14 * 2 ^ 55 - (… * 268435456 - 14 * 2 ^ 55) - (omul fun x => (↑(g ↑x) - 864691128455135232) / 2 ^ 58) (fun x => ↑(gathered R s ↑x) - 14 * 2 ^ 55) l| = |↑(sharpStep g (fun x => 4 * gathered R s x) (R.bias (E.sharpCode (s + 1) / 16 % 256 * 9 + ↑l)) ↑l) - ↑(R.bias (E.sharpCode (s + 1) / 16 % 256 * 9 + ↑l)) * 2 ^ 28 - … (fun x => 4 * ↑(gathered R s ↑x) / 4 - 14 * 2 ^ 55) l| -/ ring_nf

def linear (i q n k l : ℕ) : ℤ :=
  ∑ j ∈ range (n * 8), ((E.X (i * 112 + j) / q : ℕ) - (offset (c * 112 + j) / q : ℕ)) * (R.sharpProbe ((k * 8 + l) * 113 + j) - 100)

lemma batch_sum (l) : ∑ b ∈ range (E.n / 32 + 1), R.batches b l = SCALE * ∑ i ∈ range E.n, (if l = 8 then |E.net i| else E.net i) * R.result (i * 9 + l) := by
  have s (f : ℕ → ℝ) (n B) : ∑ i ∈ range (min (B * 32) n), f i = ∑ b ∈ range B, ∑ i ∈ range (min 32 (n - b * 32)), f (b * 32 + i) := by
    induction B with
    --> ⊢ ∑ i ∈ range (min (0 * 32) n), f i = ∑ b ∈ range 0, ∑ i ∈ range (min 32 (n - b * 32)), f (b * 32 + i)
    | zero => simp
    | succ B ih =>
      --> ih : ∑ i ∈ range (min (B * 32) n), f i = ∑ b ∈ range B, ∑ i ∈ range (min 32 (n - b * 32)), f (b * 32 + i)
      --> ⊢ ∑ i ∈ range (min ((B + 1) * 32) n), f i = ∑ b ∈ range (B + 1), …
      rw [sum_range_succ, ← ih, show min ((B + 1) * 32) n = min (B * 32) n + min 32 (n - B * 32) by omega, sum_range_add]
      --> ⊢ ∑ x ∈ range (min (B * 32) n), f x + ∑ x ∈ range (min 32 (n - B * 32)), f (min (B * 32) n + x) = ∑ i ∈ range (min (B * 32) n), f i + ∑ i ∈ range (min 32 (n - B * 32)), f (B * 32 + i)
      exact congrArg _ (sum_congr rfl fun i h => congrArg f (by grind))
  conv_rhs => rw [congrArg range (show E.n = min ((E.n / 32 + 1) * 32) E.n by omega), s, mul_sum]
  --> ⊢ … = ∑ i ∈ range (E.n / 32 + 1), SCALE * ∑ i_1 ∈ range (min 32 (E.n - i * 32)), (if l = 8 then |E.net (i * 32 + i_1)| else E.net (i * 32 + i_1)) * ↑(R.result ((i * 32 + i_1) * 9 + l))
  refine sum_congr rfl fun b _ => ?_
  --> b : ℕ;  x✝ : b ∈ range (E.n / 32 + 1)
  --> ⊢ R.batches b l = SCALE * ∑ i ∈ range (min 32 (E.n - b * 32)), (if l = 8 then |E.net (b * 32 + i)| else E.net (b * 32 + i)) * ↑(R.result ((b * 32 + i) * 9 + l))
  simp only [R.batches_eq, R.batch_eq, E.misfits_eq, sum_eq_zero_iff, ↓reduceIte, one_ne_zero]
  refine ite_eq_right_iff.2 fun h => ?_
  --> h : ∀ i ∈ range (min 32 (E.n - b * 32)), (if E.net (b * 32 + i) * SCALE + 144115188075855872 = ↑(E.whole (b * 32 + i)) then 0 else 1) = 0
  --> ⊢ (long)
  simp only [Nat.cast_sum, sum_mul, mul_sum, ← sum_add_distrib, ← sum_sub_distrib]
  refine sum_congr rfl fun i hi => ?_
  --> i : ℕ;  hi : i ∈ range (min 32 (E.n - b * 32))  ⊢ (long)
  replace h := not_not.1 (ite_eq_left_iff.1 (h i hi) · |> one_ne_zero)
  --> h : E.net (b * 32 + i) * SCALE + 144115188075855872 = ↑(E.whole (b * 32 + i))  ⊢ (long)
  generalize E.whole _ = w, R.result _ = v, E.net _ = x at h ⊢
  --> w v : ℕ;  x : ℝ;  h : x * SCALE + 144115188075855872 = ↑w  ⊢ (long)
  rw [← mul_assoc, show SCALE * (if l = 8 then |x| else x) = (if l = 8 then max w (288230376151711744 - w) else w : ℕ) - 2 ^ 57 by
    have : (max w (288230376151711744 - w) : ℕ) - 2 ^ 57 = |(w - 2 ^ 57 : ℤ)| := by rw [Int.abs_eq_natAbs]; /-> ⊢ ↑(max w (288230376151711744 - w)) - 2 ^ 57 = ↑(↑w - 2 ^ 57).natAbs -/ omega
    generalize max w _ = m at this ⊢; rify at this; norm_num at this; /-> m : ℕ;  this : ↑m - 144115188075855872 = |↑w - 144115188075855872|  ⊢ (SCALE * if l = 8 then |x| else x) = ↑(if l = 8 then m else w) - 2 ^ 57 -/ split_ifs <;> push_cast <;> norm_num [this] <;> simp [← h, abs_mul, SCALE, mul_comm]]
  generalize (if l = 8 then _ else w) = m; generalize hx : m / 536870912 * (v % 536870912) + _ = x
  --> h : x✝ * SCALE + 144115188075855872 = ↑w;  m x : ℕ
  --> hx : m / 536870912 * (v % 536870912) + m % 536870912 * (v / 536870912) = x
  --> ⊢ (↑(m / 536870912 * (v / 536870912) + x / 536870912) - ↑(v / 2)) * 288230376151711744 + ↑(x % 536870912 * 536870912 + m % 536870912 * (v % 536870912)) - ↑(v % 2 * 144115188075855872) = (↑m - 2 ^ 57) * ↑v
  have e := (⟨congrArg₂ (· * ·) (m.div_add_mod 536870912) (v.div_add_mod 536870912), x.div_add_mod 536870912, v.div_add_mod 2, hx⟩ : _ ∧ _ ∧ _ ∧ _)
  --> R : E.Run e✝ value
  --> e : (536870912 * (m / 536870912) + m % 536870912) * (536870912 * (v / 536870912) + v % 536870912) = m * v ∧ 536870912 * (x / 536870912) + x % 536870912 = x ∧ 2 * (v / 2) + v % 2 = v ∧ m / 536870912 * (v % 536870912) + m % 536870912 * (v / 536870912) = x
  simp only [← Nat.cast_inj (R := ℝ)] at e; push_cast at e ⊢; linarith only [e]

variable (ok : Ok) (hc : c < CELLS) (good : ∀ p < E.levels * 8 * 113, 0 < R.sharpProbe p ∧ R.sharpProbe p < 256)
include good

lemma probe_spec (hk : k < E.levels) (a : Fin 113) (l : Fin 8) :
    probe (level (part e k)) a l = (R.sharpProbe ((k * 8 + l) * 113 + a) - 100) / 32 ∧ R.sharpProbe ((k * 8 + l) * 113 + a) < 256 := by
  obtain ⟨h, lt⟩ := good ((k * 8 + l) * 113 + a) (by omega)
  --> h : 0 < R.sharpProbe ((k * 8 + ↑l) * 113 + ↑a);  lt : R.sharpProbe ((k * 8 + ↑l) * 113 + ↑a) < 256
  refine ⟨?_, lt⟩
  --> ⊢ probe (level (part e k)) a l = (↑(R.sharpProbe ((k * 8 + ↑l) * 113 + ↑a)) - 100) / 32
  generalize hp : (k * 8 + l) * 113 + a = p at *
  --> p : ℕ;  hp : (k * 8 + ↑l) * 113 + ↑a = p;  h : 0 < R.sharpProbe p;  lt : R.sharpProbe p < 256
  --> ⊢ probe (level (part e k)) a l = (↑(R.sharpProbe p) - 100) / 32
  rw [R.sharpProbe_eq, binomial_eq, show p / 113 / 8 = k by omega, show p % 113 = a by omega, show p / 113 % 8 = l by omega] at h ⊢
  --> h : 0 < count (coins (part (part (part e k) ↑a) ↑l)) - 244
  --> ⊢ probe (level (part e k)) a l = (↑(count (coins (part (part (part e k) ↑a) ↑l)) - 244) - 100) / 32
  rw [Nat.cast_sub (by omega), probe, level]; push_cast; /-> ⊢ (↑(count …) - 344) / 32 = (↑(count (coins (part (part (part e k) ↑a) ↑l))) - 244 - 100) / 32 -/ ring

lemma factor_eq (hk : k < E.levels) (w : E.code i k % 16 < 15) : E.factor e i k = fun l : Fin 8 =>
    (if k < E.split i then linear R i 1 (E.code i k % 16) k l / 2 ^ 58 else linear R i 4294967296 (E.code i k % 16) k l / 2 ^ 26 : ℝ) := by
  ext l
  --> l : Fin 8  ⊢ E.factor e i k l = …
  have s (f) := sum_window f (a := 0) (n := E.code i k % 16 * 8) (N := 112) (· < E.code i k % 16 * 8) (by omega)
  --> s : ∀ (f : ℕ → ℝ), (∑ j ∈ range 112, if j < E.code i k % 16 * 8 then f j else 0) = ∑ j ∈ range (E.code i k % 16 * 8), f (0 + j)
  simp only [zero_add, sum_range (n := 112)] at s
  --> s : ∀ (f : ℕ → ℝ), (∑ i_1, if ↑i_1 < E.code i k % 16 * 8 then f ↑i_1 else 0) = ∑ x ∈ range (E.code i k % 16 * 8), f x
  simp only [factor, Finset.sum_apply, Pi.smul_apply, (probe_spec R good hk _ l).1, used, grid, Nat.mod_eq_of_lt w, linear,
    Int.cast_sum, Int.cast_mul, Int.cast_sub, Int.cast_natCast, ← s, sum_div]
  split_ifs <;> refine sum_congr rfl fun j _ => ?_ <;> split_ifs <;> simp <;> ring

include ok hc

lemma factor_le (h : E.Placed i) (hk : k < E.levels) (l) : |E.factor e i k l| ≤ 53 := by
  grw [factor, Finset.sum_apply, abs_sum_le_sum_abs, sum_le_sum (g := fun a => 25 * E.used i k a ^ 2 + 1 / 4) fun a _ => ?_,
    sum_add_distrib, ← mul_sum, ← EuclideanSpace.real_norm_sq_eq, E.used_norm ok hc h, h.radius]; /-> ⊢ 25 * (↑256 / 256) ^ 2 + ∑ x, 1 / 4 ≤ 53 -/ norm_num
  --> a : Fin 112;  x✝ : a ∈ univ
  --> ⊢ |((E.used i k).ofLp a • probe (level (part e k)) a.castSucc) l| ≤ 25 * (E.used i k).ofLp a ^ 2 + 1 / 4
  obtain ⟨p, q⟩ := probe_spec R good hk a.castSucc l
  --> p : probe (level (part e k)) a.castSucc l = (↑(R.sharpProbe ((k * 8 + ↑l) * 113 + ↑a.castSucc)) - 100) / 32
  --> q : R.sharpProbe ((k * 8 + ↑l) * 113 + ↑a.castSucc) < 256
  rw [Pi.smul_apply, p, smul_eq_mul, abs_mul, ← sq_abs]; generalize R.sharpProbe _ = z at q; rify at q
  --> z : ℕ;  q : ↑z < 256
  --> ⊢ |(E.used i k).ofLp a| * |(↑z - 100) / 32| ≤ 25 * |(E.used i k).ofLp a| ^ 2 + 1 / 4
  grw [show |(z - 100 : ℝ) / 32| ≤ 5 by rw [abs_le]; /-> ⊢ -5 ≤ (↑z - 100) / 32 ∧ (↑z - 100) / 32 ≤ 5 -/ constructor <;> linarith only [q, z.cast_nonneg (α := ℝ)]]
  --> ⊢ |(E.used i k).ofLp a| * 5 ≤ 25 * |(E.used i k).ofLp a| ^ 2 + 1 / 4
  linarith only [sq_nonneg (|E.used i k a| - 0.1)]

variable (base : ∀ p < E.levels * 128, 0 < R.sharpBase p ∧ 0 < R.roughBase (p / 2)) (h : E.Placed i)
include base h

lemma sharpFactor_spec {s} (hk : k < E.levels) (w : E.sharpCode s / 16 % 256 = k ∧ E.sharpCode s / 4096 = i ∧ E.sharpCode s % 16 ≠ 0 ∧ E.sharpCode s % 16 < 15)
    (l) (hl : l < 8) : R.sharpFactor (s * 8 + l) = R.spaced (3 * 2 ^ 58 + linear R i 1 (E.sharpCode s % 16) k l).toNat := by
  simp only [R.sharpFactor_eq, block_div hl, Nat.mul_add_mod_of_lt hl, w, ↓reduceIte]
  --> ⊢ R.spaced (R.sharpBase ((k * 8 + l) * 16 + E.sharpCode s % 16) + R.sharpDot (i * 112) ((k * 8 + l) * 113) (E.sharpCode s % 16) - (4611686018427387904 + 100 * E.sharpHead (i * 15 + E.sharpCode s % 16))) = …
  generalize E.sharpCode s % 16 = n at w
  --> n : ℕ;  w : E.sharpCode s / 16 % 256 = k ∧ E.sharpCode s / 4096 = i ∧ n ≠ 0 ∧ n < 15
  --> ⊢ R.spaced (R.sharpBase ((k * 8 + l) * 16 + n) + R.sharpDot (i * 112) ((k * 8 + l) * 113) n - (4611686018427387904 + 100 * E.sharpHead (i * 15 + n))) = R.spaced (3 * 2 ^ 58 + linear R i 1 n k l).toNat
  have d (a b) : R.sharpDot a b n = blockDot (E.X · / 1 % 18014398509481984) (R.sharpProbe · % 256) a b n := by
    unroll R.sharpSpan 4 4 R.sharpSpan_eq R.sharpDot_eq
  have p := (base ((k * 8 + l) * 16 + n) (by omega)).1
  --> p : 0 < R.sharpBase ((k * 8 + l) * 16 + n)
  rw [d, blockDot, prefix_eq E.sharpHead_eq i (fun j => E.X (i * 112 + j) / 1) (by simp [E.sharpHeadBlock_eq, sum_range_succ, ← add_assoc]) n (by omega),
    sum_congr rfl fun j hj => congrArg₂ (· * ·) (Nat.mod_eq_of_lt ?_) (Nat.mod_eq_of_lt (probe_spec R good hk ⟨j, (mem_range.1 hj).trans (by omega)⟩ ⟨l, hl⟩).2)]
  --> ⊢ R.spaced (R.sharpBase ((k * 8 + l) * 16 + n) + ∑ j ∈ range (n * 8), E.X (i * 112 + j) / 1 * R.sharpProbe ((k * 8 + l) * 113 + j) - (4611686018427387904 + 100 * ∑ j ∈ range (n * 8), E.X (i * 112 + j) / 1)) = …
  · simp only [R.sharpBase_eq, E.sharpRaise_eq, show ∀ a, (a * 16 + n) / 16 = a ∧ (a * 16 + n) % 16 % 15 = n by omega] at p ⊢
    --> p : 0 < 5476377146882523136 + 100 * ∑ r ∈ range (n * 8), offset (c * 112 + r) / 1 - ∑ x ∈ range (n * 8), offset (c * 112 + x) / 1 * R.sharpProbe ((k * 8 + l) * 113 + x)
    --> ⊢ R.spaced (5476377146882523136 + 100 * ∑ r ∈ range (n * 8), offset (c * 112 + r) / 1 - ∑ x ∈ range (n * 8), offset (c * 112 + x) / 1 * R.sharpProbe ((k * 8 + l) * 113 + x) + … - …) = …
    exact congrArg _ (signed_dot _ _ _ _ (3 * 2 ^ 58) _ p)
  --> j : ℕ;  hj : j ∈ range (n * 8)  ⊢ E.X (i * 112 + j) / 1 < 18014398509481984
  all_goals rw [mem_range] at hj; have := h.X_lt ok hc (r := j); omega

lemma roughFactor_spec {s} (hk : k < E.levels) (w : E.roughCode s / 16 % 256 = k ∧ E.roughCode s / 4096 = i ∧ E.roughCode s % 16 ≠ 0 ∧ E.roughCode s % 16 < 15)
    (l) (hl : l < 4) : R.roughFactor (s * 4 + l) = (3 * 2 ^ 26 * (2 ^ 32 + 1) +
      (linear R i 4294967296 (E.roughCode s % 16) k (l * 2) + linear R i 4294967296 (E.roughCode s % 16) k (l * 2 + 1) * 2 ^ 32)).toNat := by
  simp only [R.roughFactor_eq, show (s * 4 + l) / 4 = s by omega, Nat.mul_add_mod_of_lt hl, w, ↓reduceIte]
  --> ⊢ R.roughBase ((k * 4 + l) * 16 + E.roughCode s % 16) + R.roughDot (i * 112) ((k * 4 + l) * 113) (E.roughCode s % 16) - (4611686018427387904 + 429496729700 * E.roughHead (i * 15 + E.roughCode s % 16)) = …
  generalize E.roughCode s % 16 = n at w
  --> n : ℕ;  w : E.roughCode s / 16 % 256 = k ∧ E.roughCode s / 4096 = i ∧ n ≠ 0 ∧ n < 15
  --> ⊢ R.roughBase ((k * 4 + l) * 16 + n) + R.roughDot (i * 112) ((k * 4 + l) * 113) n - (4611686018427387904 + 429496729700 * E.roughHead (i * 15 + n)) = (3 * 2 ^ 26 * (2 ^ 32 + 1) + (linear R i 4294967296 n k (l * 2) + linear R i 4294967296 n k (l * 2 + 1) * 2 ^ 32)).toNat
  have d (a b) : R.roughDot a b n = blockDot (E.X · / 4294967296 % 4194304) (R.roughProbe · % 1099511627776) a b n := by
    unroll R.roughSpan 2 7 R.roughSpan_eq R.roughDot_eq
  have p := (base (((k * 4 + l) * 16 + n) * 2) (by omega)).2
  --> p : 0 < R.roughBase (((k * 4 + l) * 16 + n) * 2 / 2)
  have q (j) (hj : j < 113) : R.roughProbe ((k * 4 + l) * 113 + j) = R.sharpProbe ((k * 8 + l * 2) * 113 + j) + R.sharpProbe ((k * 8 + (l * 2 + 1)) * 113 + j) * 4294967296 := by
    rw [R.roughProbe_eq, if_pos (by omega)]; /-> ⊢ R.sharpProbe (((k * 4 + l) * 113 + j) / 113 * 226 + ((k * 4 + l) * 113 + j) % 113) + R.sharpProbe (((k * 4 + l) * 113 + j) / 113 * 226 + 113 + ((k * 4 + l) * 113 + j) % 113) * 4294967296 = … -/ exact congrArg₂ (R.sharpProbe · + R.sharpProbe · * 4294967296) (by omega) (by omega)
  rw [d, blockDot, prefix_eq E.roughHead_eq i (fun j => E.X (i * 112 + j) / 4294967296) (by simp [E.roughHeadBlock_eq, sum_range_succ, ← add_assoc]) n (by omega),
    sum_congr rfl fun j hj => congrArg₂ (· * ·) (Nat.mod_eq_of_lt ?_) (Nat.mod_eq_of_lt ?_)]
  --> ⊢ R.roughBase ((k * 4 + l) * 16 + n) + ∑ j ∈ range (n * 8), E.X (i * 112 + j) / 4294967296 * R.roughProbe ((k * 4 + l) * 113 + j) - (4611686018427387904 + 429496729700 * ∑ j ∈ range (n * 8), E.X (i * 112 + j) / 4294967296) = …
  · simp only [Nat.mul_div_cancel _ two_pos, R.roughBase_eq, E.roughRaise_eq, show ∀ a, (a * 16 + n) / 16 = a ∧ (a * 16 + n) % 16 % 15 = n by omega] at p ⊢
    --> p : 0 < 5476377147083849728 + 429496729700 * ∑ r ∈ range (n * 8), offset (c * 112 + r) / 4294967296 - ∑ x ∈ range (n * 8), offset (c * 112 + x) / 4294967296 * R.roughProbe ((k * 4 + l) * 113 + x)
    --> ⊢ 5476377147083849728 + 429496729700 * ∑ r ∈ range (n * 8), offset (c * 112 + r) / 4294967296 - ∑ x ∈ range (n * 8), offset (c * 112 + x) / 4294967296 * R.roughProbe ((k * 4 + l) * 113 + x) + … - … = …
    refine (signed_dot _ _ _ _ (3 * 2 ^ 26 * (2 ^ 32 + 1)) _ p).trans (congrArg _ (congrArg₂ (· + ·) rfl ?_))
    --> ⊢ ∑ j ∈ range (n * 8), (↑(E.X (i * 112 + j) / 4294967296) - ↑(offset (c * 112 + j) / 4294967296)) * (↑(R.roughProbe ((k * 4 + l) * 113 + j)) - ↑429496729700) = linear R i 4294967296 n k (l * 2) + …
    simp only [linear, sum_mul, ← sum_add_distrib]
    --> ⊢ … = ∑ x ∈ range (n * 8), ((↑(E.X (i * 112 + x) / 4294967296) - ↑(offset (c * 112 + x) / 4294967296)) * (↑(R.sharpProbe ((k * 8 + l * 2) * 113 + x)) - 100) + (↑(E.X (i * 112 + x) / 4294967296) - ↑(offset (c * 112 + x) / 4294967296)) * (↑(R.sharpProbe ((k * 8 + (l * 2 + 1)) * 113 + x)) - 100) * 2 ^ 32)
    exact sum_congr rfl fun j hj => by rw [q j (by grind)]; push_cast; /-> j : ℕ;  hj : j ∈ range (n * 8)  ⊢ (long) -/ ring
  --> j : ℕ;  hj : j ∈ range (n * 8)  ⊢ E.X (i * 112 + j) / 4294967296 < 4194304
  all_goals replace hj : j < 112 := by rw [mem_range] at hj; omega
  --> hj : j < 112
  · have := h.X_lt ok hc hj; /-> this : E.X (i * 112 + j) < 18014398509481984 -/ omega
  --> hj : j < 112  ⊢ R.roughProbe ((k * 4 + l) * 113 + j) < 1099511627776
  have b (l) (hl : l < 8) : R.sharpProbe ((k * 8 + l) * 113 + j) < 256 := (probe_spec R good hk ⟨j, by omega⟩ ⟨l, hl⟩).2
  have := b (l * 2); have := b (l * 2 + 1); have := q j; /-> this✝¹ : l * 2 < 8 → R.sharpProbe ((k * 8 + l * 2) * 113 + j) < 256;  this✝ : l * 2 + 1 < 8 → R.sharpProbe ((k * 8 + (l * 2 + 1)) * 113 + j) < 256;  this : j < 113 → R.roughProbe ((k * 4 + l) * 113 + j) = R.sharpProbe ((k * 8 + l * 2) * 113 + j) + R.sharpProbe ((k * 8 + (l * 2 + 1)) * 113 + j) * 4294967296 -/ omega

variable (sh : E.Shaped i)
include sh

omit base h in
lemma exact_step (hk : k ≤ E.depth i) : (2 ^ 55 : ℝ) • E.exact e i (E.levels - k) k =
    centred (fun l => R.bias (E.code i k / 16 % 256 * 9 + l) * 2 ^ 28) + omul (E.factor e i k) ((2 ^ 55 : ℝ) • E.exact e i (E.levels - (k + 1)) (k + 1)) := by
  have lt := hk.trans_lt sh.depth
  --> lt : k < E.levels
  have k1 := lt.trans_le (E.levels_eq ▸ (ok.caps c hc).2.1)
  --> k1 : k < 256
  rw [show E.levels - k = E.levels - (k + 1) + 1 by omega, exact_succ, smul_add, map_smul, (sh.code E k hk).1, Nat.mul_add_mod_of_lt k1, add_left_inj]
  --> ⊢ 2 ^ 55 • (↑(coefficient k) / 2 ^ 22) • probe (level (part e k)) (Fin.last 112) = centred fun l => R.bias (k * 9 + l) * 2 ^ 28
  ext l
  --> l : Fin 8  ⊢ (2 ^ 55 • …) l = centred (fun l => R.bias (k * 9 + l) * 2 ^ 28) l
  have := (ok.coefficients k k1).1
  --> this : coefficient k ≤ 8388608
  simp only [centred, R.bias_eq, show (k * 9 + l) / 9 = k ∧ k * 9 + l - k = k * 8 + l by omega, Pi.smul_apply, (probe_spec R good lt _ l).1]
  --> ⊢ 2 ^ 55 • (↑(coefficient k) / 2 ^ 22) • ((↑(R.sharpProbe ((k * 8 + ↑l) * 113 + ↑(Fin.last 112))) - 100) / 32) = ↑((1879048192 + coefficient k * R.sharpProbe ((k * 8 + ↑l) * 113 + 112) - coefficient k * 100) * 2 ^ 28) - 14 * 2 ^ 55
  rw [Nat.cast_mul, Nat.cast_sub (by omega)]; simp; /-> ⊢ 2 ^ 55 * (↑(coefficient k) / 2 ^ 22 * ((↑(R.sharpProbe ((k * 8 + ↑l) * 113 + 112)) - 100) / 32)) = (1879048192 + ↑(coefficient k) * ↑(R.sharpProbe ((k * 8 + ↑l) * 113 + 112)) - ↑(coefficient k) * 100) * 268435456 - 14 * 2 ^ 55 -/ ring

lemma rough_spec (k) (h1 : E.split i ≤ k) (h2 : k ≤ E.depth i) :
    Tracks (unpacked R (E.roughLast i + E.split i - k)) ((2 ^ 55 : ℝ) • E.exact e i (E.levels - k) k) := by
  have lt := h2.trans_lt sh.depth
  --> lt : k < E.levels
  have k1 := lt.trans_le (E.levels_eq ▸ (ok.caps c hc).2.1)
  --> k1 : k < 256
  have x := sh.code E k h2
  --> x : E.code i k / 16 = i * 256 + k ∧ E.code i k % 16 < 15 ∧ (E.split i ≤ k ∨ 0 < E.code i k % 16)
  have b := factor_le R ok hc good h lt
  --> b : ∀ (l : Fin 8), |E.factor e i k l| ≤ 53
  rw [exact_step R ok hc good sh h2]
  --> ⊢ Tracks … ((centred fun l => R.bias (E.code i k / 16 % 256 * 9 + l) * 2 ^ 28) + (omul (E.factor e i k)) (2 ^ 55 • E.exact e i (E.levels - (k + 1)) (k + 1)))
  simp only [factor_eq R good lt x.2.1] at b ⊢
  --> b : ∀ (l : Fin 8), |if k < E.split i then ↑(linear R i 1 (E.code i k % 16) k ↑l) / 2 ^ 58 else ↑(linear R i 4294967296 (E.code i k % 16) k ↑l) / 2 ^ 26| ≤ 53
  --> ⊢ Tracks … (… + (omul fun l => if k < E.split i then ↑(linear R i 1 (E.code i k % 16) k ↑l) / 2 ^ 58 else ↑(linear R i 4294967296 (E.code i k % 16) k ↑l) / 2 ^ 26) …)
  by_cases w : E.code i k % 16 = 0 <;> [skip; have h3 := h2.lt_of_ne fun e => w (e ▸ sh.stop)] <;> simp only [code, if_neg h1.not_gt] at w x b ⊢
  --> w : E.roughCode (E.roughLast i + E.split i - k) % 16 = 0
  --> x : E.roughCode (E.roughLast i + E.split i - k) / 16 = i * 256 + k ∧ E.roughCode (E.roughLast i + E.split i - k) % 16 < 15 ∧ (E.split i ≤ k ∨ 0 < E.roughCode (E.roughLast i + E.split i - k) % 16)
  --> b : ∀ (l : Fin 8), |↑(linear R i 4294967296 (E.roughCode (E.roughLast i + E.split i - k) % 16) k ↑l) / 2 ^ 26| ≤ 53
  --> ⊢ Tracks … ((centred fun l => R.bias (E.roughCode (E.roughLast i + E.split i - k) / 16 % 256 * 9 + l) * 2 ^ 28) + (omul fun l => ↑(linear R i 4294967296 (E.roughCode (E.roughLast i + E.split i - k) % 16) k ↑l) / 2 ^ 26) …)
  · obtain ⟨-, a⟩ := unpacked_eq R (E.roughLast i + E.split i - k) 1 (fun l => R.bias (k * 9 + l)) fun p j hj h1 h2 => by
      --> p j : ℕ;  hj : j < 5;  h1 : p / 5 = E.roughLast i + E.split i - k;  h2 : p % 5 = j
      --> ⊢ R.rough p = if j = 4 then 1 else R.joined (R.bias (k * 9 + (j % 4 * 2 + 0))) (R.bias (k * 9 + (j % 4 * 2 + 1)))
      rewrite [R.rough_eq]; simp only [h1, h2, w, x.1, Nat.mul_add_mod_of_lt k1, ↓reduceIte]
    --> a : ∀ (l : Fin 8), 0 < unpacked R (E.roughLast i + E.split i - k) ↑l → unpacked R (E.roughLast i + E.split i - k) ↑l = R.bias (k * 9 + ↑l) * 2 ^ 28
    refine fun p => le_of_eq_of_le (b := 0) ?_ (Nat.cast_nonneg _)
    --> p : ∀ l < 9, 0 < unpacked R (E.roughLast i + E.split i - k) l  ⊢ ‖euclid (centred … - …)‖ = 0
    simp [w, linear, ← Pi.zero_def, sub_eq_zero, funext_iff, centred, fun l => a l (p l (by omega)), x.1, Nat.mul_add_mod_of_lt k1]
  --> h3 : k < E.depth i;  w : ¬E.roughCode (E.roughLast i + E.split i - k) % 16 = 0
  --> x : E.roughCode (E.roughLast i + E.split i - k) / 16 = i * 256 + k ∧ E.roughCode (E.roughLast i + E.split i - k) % 16 < 15 ∧ (E.split i ≤ k ∨ 0 < E.roughCode (E.roughLast i + E.split i - k) % 16)
  --> b : ∀ (l : Fin 8), |↑(linear R i 4294967296 (E.roughCode (E.roughLast i + E.split i - k) % 16) k ↑l) / 2 ^ 26| ≤ 53
  --> ⊢ Tracks … ((centred fun l => R.bias (E.roughCode (E.roughLast i + E.split i - k) / 16 % 256 * 9 + l) * 2 ^ 28) + (omul fun l => ↑(linear R i 4294967296 (E.roughCode (E.roughLast i + E.split i - k) % 16) k ↑l) / 2 ^ 26) …)
  have ih := rough_spec (k + 1) (by omega) h3
  --> ih : Tracks (unpacked R (E.roughLast i + E.split i - (k + 1))) (2 ^ 55 • E.exact e i (E.levels - (k + 1)) (k + 1))
  rw [show E.roughLast i + E.split i - k = E.roughLast i + E.split i - (k + 1) + 1 by have := sh.rough; omega] at w x b ⊢
  --> w : ¬E.roughCode (E.roughLast i + E.split i - (k + 1) + 1) % 16 = 0
  --> x : E.roughCode (E.roughLast i + E.split i - (k + 1) + 1) / 16 = i * 256 + k ∧ E.roughCode (E.roughLast i + E.split i - (k + 1) + 1) % 16 < 15 ∧ (E.split i ≤ k ∨ 0 < E.roughCode (E.roughLast i + E.split i - (k + 1) + 1) % 16)
  --> b : ∀ (l : Fin 8), |↑(linear R i 4294967296 (E.roughCode (E.roughLast i + E.split i - (k + 1) + 1) % 16) k ↑l) / 2 ^ 26| ≤ 53
  --> ⊢ Tracks (unpacked R (E.roughLast i + E.split i - (k + 1) + 1)) ((centred fun l => R.bias (E.roughCode (E.roughLast i + E.split i - (k + 1) + 1) / 16 % 256 * 9 + l) * 2 ^ 28) + (omul fun l => ↑(linear R i 4294967296 (E.roughCode (E.roughLast i + E.split i - (k + 1) + 1) % 16) k ↑l) / 2 ^ 26) …)
  refine rough_step R ih ok w (fun l hl => ?_) (roughFactor_spec R ok hc good base h lt (by omega))
  --> l : ℕ;  hl : l < 8
  --> ⊢ |linear R i 4294967296 (E.roughCode (E.roughLast i + E.split i - (k + 1) + 1) % 16) k l| ≤ 53 * 2 ^ 26
  specialize b ⟨l, hl⟩
  --> b : |↑(linear R i 4294967296 … k ↑⟨l, hl⟩) / 2 ^ 26| ≤ 53
  rw [abs_le] at b ⊢; rify; /-> b : -53 ≤ … ∧ ↑(linear R i 4294967296 (E.roughCode (E.roughLast i + E.split i - (k + 1) + 1) % 16) k ↑⟨l, hl⟩) / 2 ^ 26 ≤ 53  ⊢ -(53 * 2 ^ 26) ≤ ↑(linear R i 4294967296 … k l) ∧ ↑(linear R i 4294967296 (E.roughCode (E.roughLast i + E.split i - (k + 1) + 1) % 16) k l) ≤ 53 * 2 ^ 26 -/ constructor <;> linarith only [b]
termination_by E.depth i - k

theorem sharp_spec (k) (h1 : k ≤ E.split i) : Tracks (gathered R (E.sharpLast i - k)) ((2 ^ 55 : ℝ) • E.exact e i (E.levels - k) k) := by
  have h2 := h1.trans sh.split
  --> h2 : k ≤ E.depth i
  have lt := h2.trans_lt sh.depth
  --> lt : k < E.levels
  have k1 := lt.trans_le (E.levels_eq ▸ (ok.caps c hc).2.1)
  --> k1 : k < 256
  rcases h1.eq_or_lt with rfl | h1
  --> h1 : E.split i ≤ E.split i;  h2 : E.split i ≤ E.depth i;  lt : E.split i < E.levels
  --> k1 : E.split i < 256
  --> ⊢ Tracks (gathered R (E.sharpLast i - E.split i)) (2 ^ 55 • E.exact e i (E.levels - E.split i) (E.split i))
  · have a (j) (hj : j < 9) : gathered R (E.sharpLast i - E.split i) j = unpacked R (E.roughLast i + E.split i - E.split i) j := by
      rewrite [gathered, R.sharp_eq]
      simp only [↓reduceIte, show ∀ a, (a * 9 + j) / 9 = a by omega, Nat.mul_add_mod_of_lt hj, sh.copy, Nat.mul_mod_left, gather_spaced,
        show (i * 256 + E.split i) * 16 / 4096 = i by omega, R.copied_eq, unpacked, lane, Nat.add_sub_cancel]
    have t := rough_spec R ok hc good base h sh _ le_rfl sh.split
    --> t : Tracks (unpacked R (E.roughLast i + E.split i - E.split i)) (2 ^ 55 • E.exact e i (E.levels - E.split i) (E.split i))
    unfold Tracks centred at t ⊢
    --> t : (∀ l < 9, 0 < unpacked R … l) → ‖euclid ((fun x => ↑(unpacked R (E.roughLast i + E.split i - E.split i) ↑x) - 14 * 2 ^ 55) - 2 ^ 55 • …)‖ ≤ ↑(unpacked R (E.roughLast i + E.split i - E.split i) 8)
    --> ⊢ (∀ l < 9, 0 < gathered R (E.sharpLast i - E.split i) l) → ‖euclid ((fun x => ↑(gathered R (E.sharpLast i - E.split i) ↑x) - 14 * 2 ^ 55) - 2 ^ 55 • …)‖ ≤ ↑(gathered R (E.sharpLast i - E.split i) 8)
    simpa +contextual only [a, Nat.reduceLT, fun l : Fin 8 => a l (by omega)] using t
  --> h1 : k < E.split i
  have x := sh.code E k h2
  --> x : E.code i k / 16 = i * 256 + k ∧ E.code i k % 16 < 15 ∧ (E.split i ≤ k ∨ 0 < E.code i k % 16)
  have ih := sharp_spec (k + 1) h1
  --> ih : Tracks (gathered R (E.sharpLast i - (k + 1))) (2 ^ 55 • E.exact e i (E.levels - (k + 1)) (k + 1))
  rw [exact_step R ok hc good sh h2, factor_eq R good lt x.2.1]
  --> ⊢ Tracks (gathered R (E.sharpLast i - k)) ((centred fun l => R.bias (E.code i k / 16 % 256 * 9 + l) * 2 ^ 28) + (omul fun l => if k < E.split i then ↑(linear R i 1 (E.code i k % 16) k ↑l) / 2 ^ 58 else ↑(linear R i 4294967296 (E.code i k % 16) k ↑l) / 2 ^ 26) (2 ^ 55 • E.exact e i (E.levels - (k + 1)) (k + 1)))
  simp only [code, if_pos h1, show E.sharpLast i - k = E.sharpLast i - (k + 1) + 1 by have := sh.sharp; omega] at x ⊢
  --> x : E.sharpCode (E.sharpLast i - (k + 1) + 1) / 16 = i * 256 + k ∧ E.sharpCode (E.sharpLast i - (k + 1) + 1) % 16 < 15 ∧ (E.split i ≤ k ∨ 0 < E.sharpCode (E.sharpLast i - (k + 1) + 1) % 16)
  --> ⊢ Tracks (gathered R (E.sharpLast i - (k + 1) + 1)) ((centred fun l => R.bias (E.sharpCode (E.sharpLast i - (k + 1) + 1) / 16 % 256 * 9 + l) * 2 ^ 28) + (omul fun l => ↑(linear R i 1 (E.sharpCode (E.sharpLast i - (k + 1) + 1) % 16) k ↑l) / 2 ^ 58) …)
  exact sharp_step R ih ok (by omega) (sharpFactor_spec R ok hc good base h lt (by omega))
termination_by E.split i - k

end Cell
end Copolymer
end
end

section -- C.Cells


/-! The sketches bound the norms of both measures. -/

noncomputable section
namespace Copolymer
open Finset Real Numerics Chance Frame
open scoped BigOperators

/-- A bound on an inverse moment, turned into a fair bet on `√(τ + Y) + e`. -/
lemma bet_of_moment {α : Type} [Fintype α] [Nonempty α] {Y : α → ℝ} {τ N δ e : ℝ} (Y0 : ∀ a, 0 ≤ Y a) (τ0 : 0 < τ) (N0 : 0 ≤ N)
    (δ0 : 0 ≤ δ) (e0 : 0 ≤ e) (h : 𝔼 a, (τ + Y a)⁻¹ ≤ (τ + N)⁻¹ + δ / τ) :
    ∃ U > 0, 𝔼 a, (U / (√(τ + Y a) + e)) ^ 2 ≤ 1 ∧ ∀ γ T, 1 ≤ γ → δ * T ^ 2 ≤ τ * (1 - 1 / γ ^ 2) → U ≤ T → √N + e ≤ γ * U := by
  obtain ⟨u, u0, hu⟩ : ∃ u > 0, u ^ 2 * ((τ + N)⁻¹ + δ / τ) = 1 :=
    ⟨√((τ + N)⁻¹ + δ / τ)⁻¹, by positivity, by rw [sq_sqrt, inv_mul_cancel₀] <;> positivity⟩
  refine ⟨u + e, by positivity, (expect_le_expect (g := fun a => (u * (u ^ 2 * (τ + Y a)⁻¹) + e) / (u + e)) fun a _ => ?_).trans ?_,
    fun γ T γ1 h1 h2 => ?_⟩
  --> a : α;  x✝ : a ∈ univ  ⊢ ((u + e) / (√(τ + Y a) + e)) ^ 2 ≤ (u * (u ^ 2 * (τ + Y a)⁻¹) + e) / (u + e)
  · obtain ⟨q, q0, hq⟩ : ∃ q > 0, q ^ 2 = τ + Y a := by have := Y0 a; /-> this : 0 ≤ Y a -/ exact ⟨√(τ + Y a), by positivity, sq_sqrt (by positivity)⟩
    rw [← hq, sqrt_sq q0.le]
    --> ⊢ ((u + e) / (q + e)) ^ 2 ≤ (u * (u ^ 2 * (q ^ 2)⁻¹) + e) / (u + e)
    have : 0 ≤ e * (u - q) ^ 2 * (e * (u + 2 * q) + q * (2 * u + q)) := by positivity
    field_simp; /-> ⊢ (u + e) ^ 3 * q ^ 2 ≤ (q + e) ^ 2 * (u ^ 3 + e * q ^ 2) -/ linarith
  --> ⊢ 𝔼 i, (u * (u ^ 2 * (τ + Y i)⁻¹) + e) / (u + e) ≤ 1
  · simp only [← expect_div, expect_add_distrib, ← mul_expect, Fintype.expect_const]
    --> ⊢ (u * (u ^ 2 * 𝔼 i, (τ + Y i)⁻¹) + e) / (u + e) ≤ 1
    grw [h, hu, mul_one, div_self_le_one]
  --> γ T : ℝ;  γ1 : 1 ≤ γ;  h1 : δ * T ^ 2 ≤ τ * (1 - 1 / γ ^ 2);  h2 : u + e ≤ T  ⊢ √N + e ≤ γ * (u + e)
  refine mul_add γ u e ▸ add_le_add (sqrt_le_iff.2 ⟨by positivity, ?_⟩) (le_mul_of_one_le_left e0 γ1)
  --> ⊢ N ≤ (γ * u) ^ 2
  grw [← show u ≤ T by linarith, ← div_le_iff₀' τ0] at h1
  --> h1 : δ * u ^ 2 / τ ≤ 1 - 1 / γ ^ 2
  have : 1 / γ ^ 2 ≤ u ^ 2 / (τ + N) := by linear_combination h1 - hu
  field_simp at this; /-> this : τ + N ≤ γ ^ 2 * u ^ 2 -/ linarith

lemma item_lt {c} (ok : Ok) (hc : c < CELLS) {i} (hi : i < cellNat c 2) : item c i < ATOMS + NODES * 3 := by
  have := (ok.sorted c hc i hi).2.2; /-> this : if c < SHORT then item c i < ATOMS else ATOMS ≤ item c i ∧ item c i < ATOMS + NODES * 3 -/ split_ifs at this <;> omega

namespace Cell
variable {c : ℕ} {e : Draw} {out : Draw → ℝ} (E : Cell c out) (ok : Ok) (hc : c < CELLS)

abbrev Valid : Prop := ∑ i ∈ range E.n, E.net i = 0 ∧ ∀ i < E.n, E.shaped i = 1 ∧ E.placed i = 1

def weights (j : Fin E.n × Bool) : ℝ := charge (item c j.1) j.2

lemma sum_net (i) : ∑ b, E.weights (i, b) = E.net i := by simp [weights, charge, E.net_eq, sub_eq_add_neg]

include ok hc

lemma piece (v : E.Valid) : ∃ p : Piece, p.A = (ok.centre_in hc).lor ∧
    (∀ f : V₂ → ℝ, (∀ o s, f (mirror o s) = f s) → meas p.u p.s f = ∑ i ∈ range (cellNat c 2), itemSum f (item c i)) ∧
    p.norm ≤ √(en E.weights E.weights fun i j =>
      poly (E.used i.1) (E.used j.1) E.levels 0) + E.truncation := by
  let s (j : Fin E.n × Bool) := mirror (.ofNat 2 (route (item c j.1))) (spot (item c j.1) j.2)
  have a (j : Fin E.n × Bool) := ok.spot_spec (item_lt ok hc (j.1.2.trans_eq E.n_eq)) j.2
  --> a : ∀ (j : Fin E.n × Bool), Close (sunk (item c ↑j.1)) (spot (item c ↑j.1) j.2) (digits (item c ↑j.1)) ∧ (j.2 = true ∨ debit (item c ↑j.1) = 0 ∨ spot (item c ↑j.1) j.2 = vec₂ fun j_1 => ↑(digits (item c ↑j.1) j_1) - ↑(sunk (item c ↑j.1)) * 2 ^ 32)
  have st (j : Fin E.n × Bool) (a : Fin 2) (h : Fin 56) :
      E.St (j.1 * 112 + (a + 2 * h)) = digits (item c j.1) ((a + .ofNat 2 (route (item c j.1))).1 + 2 * h) := by
    simp only [E.St_eq, show (j.1.1 * 112 + (a + 2 * h)) / 112 = j.1 by omega, E.name_eq, show ∀ a b, (a * 2 + b % 2) / 2 = a by omega]
    --> ⊢ (if item c ↑j.1 < ATOMS then state (item c ↑j.1 * 115 + ((↑j.1 * 112 + (↑a + 2 * ↑h) + (item c ↑j.1 * 2 + route (item c ↑j.1) % 2)) % 2 + (↑j.1 * 112 + (↑a + 2 * ↑h)) % 112 / 2 * 2)) else successor (item c ↑j.1 - ATOMS) ((↑j.1 * 112 + (↑a + 2 * ↑h) + (item c ↑j.1 * 2 + route (item c ↑j.1) % 2)) % 2 + (↑j.1 * 112 + (↑a + 2 * ↑h)) % 112 / 2 * 2)) = …
    exact congrArg (digits _) (by rw [Fin.val_add, Fin.val_ofNat]; /-> ⊢ … + … = (↑a + route (item c ↑j.1) % 2) % 2 + 2 * ↑h -/ omega)
  have p (i : Fin E.n) := E.placed_spec i.2 (v.2 _ i.2).2
  --> p : ∀ (i : Fin E.n), E.Placed ↑i
  have b (j : Fin E.n × Bool) := (p j.1).close (s := s j) ok hc
    ((a j).1.imp fun κ k => ⟨k.1, fun a h => by simp only [st, E.sink_eq]; exact k.2 _ h⟩)
  --> b : ∀ (j : Fin E.n × Bool), (cf c).In (s j) ∧ ‖chart (cf c) (s j)‖ ≤ ↑(E.radius ↑j.1) / 256 ∧ ‖chart (cf c) (s j) - chart (cf c) (E.stored ↑j.1)‖ ≤ ↑(E.coarse ↑j.1) * ↑(jitter c) / 2 ^ 92
  have z : ∑ j, E.weights j = 0 := by simpa only [Fintype.sum_prod_type, sum_net, sum_range] using v.1
  refine ⟨⟨_, (ok.centre_in hc).lor, E.weights, s, ⟨z, fun j => (In.lor_in _).2 (b j).1⟩⟩, rfl, fun f hf => ?_,
    le_of_eq_of_le (congrArg Real.sqrt ?_) ((truncate E.weights (x := fun j => chart (cf c) (s j))
      (δ := fun i => |credit (item c i)| * (E.coarse i * steep (E.radius i) : ℕ) * jitter c / 2 ^ 100)
      (fun i => E.approx ok hc (p i) (E.shaped_spec (v.2 _ i.2).1)) fun i => ?_).trans_eq (congrArg _ ?_))⟩
  --> f : V₂ → ℝ;  hf : ∀ (o : Fin 2) (s : V₂), f ((mirror o) s) = f s
  --> ⊢ meas { ι := Fin E.n × Bool, fin := instFintypeProd (Fin E.n) Bool, A := ⋯.lor, u := E.weights, s := s, holds := ⋯ }.u { ι := Fin E.n × Bool, fin := instFintypeProd (Fin E.n) Bool, A := ⋯.lor, u := E.weights, s := s, holds := ⋯ }.s f = …
  · rw [← E.n_eq]; /-> ⊢ … = ∑ i ∈ range E.n, itemSum f (item c i) -/ simp only [meas, s, hf, Fintype.sum_prod_type, sum_range, itemSum, weights]
  · refine en_mod z z (fun j => -log ((cf c).top (s j))) (fun j => -log ((cf c).top (s j))) fun i j => ?_
    --> i j : Fin E.n × Bool  ⊢ (long)
    have h1 := (b i).1.top; have h2 := (b j).1.top; have h3 := (b i).1.pos (b j).1
    --> h1 : 0 < (cf c).top (s i);  h2 : 0 < (cf c).top (s j);  h3 : 0 < ((cf c).Q (s i)) (s j)  ⊢ (long)
    rw [show 1 - inner ℝ _ _ = (cf c).Q (s i) (s j) / ((cf c).top (s i) * (cf c).top (s j)) by
      rw [chart, chart, real_inner_smul_left, real_inner_smul_right, Q_apply]; /-> ⊢ 1 - ((cf c).top (s i))⁻¹ * (((cf c).top (s j))⁻¹ * inner ℝ ((cf c).bar (s i)) ((cf c).bar (s j))) = ((cf c).top (s i) * (cf c).top (s j) - inner ℝ ((cf c).bar (s i)) ((cf c).bar (s j))) / … -/ field]
    simp [log_div, log_mul, h1.ne', h2.ne', h3.ne', In.lor]; /-> ⊢ -log (((cf c).Q (s i)) (s j)) = log ((cf c).top (s i)) + log ((cf c).top (s j)) - log (((cf c).Q (s i)) (s j)) + -log ((cf c).top (s i)) + -log ((cf c).top (s j)) -/ ring
  --> i : Fin E.n
  --> ⊢ ∃ ρ < 1, ‖chart (cf c) (E.stored ↑i)‖ ≤ ρ ∧ (∀ (b : Bool), ‖chart (cf c) (s (i, b))‖ ≤ ρ) ∧ (∑ b, |E.weights (i, b)| * ‖chart (cf c) (s (i, b)) - chart (cf c) (E.stored ↑i)‖) / ((1 - ρ) * √(1 - ρ ^ 2)) ≤ |credit (item c ↑i)| * ↑(E.coarse ↑i * steep (E.radius ↑i)) * ↑(jitter c) / 2 ^ 100
  · obtain ⟨n, r⟩ := (p i).inside ok hc
    --> n : ‖chart (cf c) (E.stored ↑i)‖ ≤ ↑(E.radius ↑i) / 256 - 1e-3;  r : ↑(E.radius ↑i) / 256 < 1
    refine ⟨_, r, by linarith only [n], fun o => (b (i, o)).2.1, ?_⟩
    --> ⊢ … / ((1 - ↑(E.radius ↑i) / 256) * √(1 - (↑(E.radius ↑i) / 256) ^ 2)) ≤ …
    have : |E.weights (i, false)| * ‖chart (cf c) (s (i, false)) - chart (cf c) (E.stored i)‖ = 0 := by
      rcases (a (i, false)).2.resolve_left Bool.false_ne_true with h | h
      --> h : debit (item c ↑(i, false).1) = 0
      · simp [weights, charge, h]
      --> h : spot (item c ↑(i, false).1) (i, false).2 = vec₂ fun j => ↑(digits (item c ↑(i, false).1) j) - ↑(sunk (item c ↑(i, false).1)) * 2 ^ 32
      rw [show s (i, false) = E.stored i by ext; simp only [s, h, stored, vec₂, st (i, false), E.sink_eq, mirror_apply]]; /-> ⊢ |E.weights (i, false)| * ‖chart (cf c) (E.stored ↑i) - chart (cf c) (E.stored ↑i)‖ = 0 -/ simp
    grw [Fintype.sum_bool, this, add_zero, div_eq_mul_one_div, ok.slopes _ (p i).radius, (b (i, true)).2.2]
    --> ⊢ |E.weights (i, true)| * (↑(E.coarse ↑(i, true).1) * ↑(jitter c) / 2 ^ 92) * (↑(steep (E.radius ↑i)) / 256) ≤ …
    apply le_of_eq; simp only [weights, charge, if_true, Nat.cast_mul]; /-> ⊢ |credit (item c ↑i)| * (↑(E.coarse ↑i) * ↑(jitter c) / 2 ^ 92) * (↑(steep (E.radius ↑i)) / 256) = |credit (item c ↑i)| * (↑(E.coarse ↑i) * ↑(steep (E.radius ↑i))) * ↑(jitter c) / 2 ^ 100 -/ ring
  --> ⊢ ∑ i, (|∑ b, E.weights (i, b)| * (↑(E.error ↑i) / 2 ^ 61) + |credit (item c ↑i)| * ↑(E.coarse ↑i * steep (E.radius ↑i)) * ↑(jitter c) / 2 ^ 100) = E.truncation
  simp only [sum_net, E.truncation_eq, sum_range, sum_add_distrib, ← mul_div_assoc, ← sum_div, ← sum_mul]; /-> ⊢ (∑ i, |E.net ↑i| * ↑(E.error ↑i)) / 2 ^ 61 + (∑ i, …) * ↑(jitter c) / 2 ^ 100 = (∑ i, |E.net ↑i| * ↑(E.error ↑i)) / 2305843009213693952 + (∑ i, |credit (item c ↑i)| * ↑(E.coarse ↑i * steep (E.radius ↑i))) * ↑(jitter c) / 1267650600228229401496703205376 -/ norm_num

lemma sketch_ge (v : E.Valid) (h : E.sketch e ≠ 0) :
    √(cellReal c 2 + (∑ j, E.weights j • E.exact e j.1 E.levels 0) ⬝ᵥ ∑ j, E.weights j • E.exact e j.1 E.levels 0) + E.truncation ≤ E.sketch e := by
  obtain ⟨R⟩ := E.sketch_eq e
  --> R : Sketch c E.n E.levels E.X E.roughLast E.roughSteps E.roughCode E.roughHead E.roughRaise E.sharpLast E.sharpSteps E.sharpCode E.sharpHead E.sharpRaise E.net E.truncation E.whole E.misfits e (E.sketch e)
  rw [R.out_eq] at h ⊢
  --> h : (if (∀ p < E.levels * 8 * 113, 0 < R.sharpProbe p ∧ R.sharpProbe p < 256) ∧ (∀ p < E.levels * 128, 0 < R.sharpBase p ∧ 0 < R.roughBase (p / 2)) ∧ ∀ p < E.n * 9, 0 < R.result p then √(cellReal c 2 + R.size ^ 2) + E.truncation else 0) ≠ 0
  --> ⊢ … ≤ if (∀ p < E.levels * 8 * 113, 0 < R.sharpProbe p ∧ R.sharpProbe p < 256) ∧ (∀ p < E.levels * 128, 0 < R.sharpBase p ∧ 0 < R.roughBase (p / 2)) ∧ ∀ p < E.n * 9, 0 < R.result p then √(cellReal c 2 + R.size ^ 2) + E.truncation else 0
  obtain ⟨h, -⟩ := ite_ne_right_iff.1 h
  --> h : (∀ p < E.levels * 8 * 113, 0 < R.sharpProbe p ∧ R.sharpProbe p < 256) ∧ (∀ p < E.levels * 128, 0 < R.sharpBase p ∧ 0 < R.roughBase (p / 2)) ∧ ∀ p < E.n * 9, 0 < R.result p
  rw [if_pos h, add_le_add_iff_right]
  --> ⊢ … ≤ √(cellReal c 2 + R.size ^ 2)
  refine sqrt_le_sqrt (add_le_add_right (sqrt_le_iff.1 ?_).2 _)
  --> ⊢ √((∑ j, E.weights j • E.exact e (↑j.1) E.levels 0) ⬝ᵥ ∑ j, E.weights j • E.exact e (↑j.1) E.levels 0) ≤ R.size
  have r (i l) (hl : l < 9) : R.result (i * 9 + l) = gathered R (E.sharpLast i) l := by
    simp only [R.result_eq, show (i * 9 + l) / 9 = i by omega, Nat.mul_add_mod_of_lt hl, gathered, gather]
  have s : 0 < SCALE := by simp [SCALE]
  simp only [← norm_euclid, Fintype.sum_prod_type, ← sum_smul, sum_net, R.size_eq, batch_sum, mul_pow, ← mul_sum, ↓reduceIte]
  --> ⊢ ‖euclid (∑ x, E.net ↑x • E.exact e (↑x) E.levels 0)‖ ≤ (√(SCALE ^ 2 * ∑ i ∈ range 8, (∑ i_1 ∈ range E.n, (if i = 8 then |E.net i_1| else E.net i_1) * ↑(R.result (i_1 * 9 + i))) ^ 2) + SCALE * ∑ x ∈ range E.n, |E.net x| * ↑(R.result (x * 9 + 8))) / SCALE / 36028797018963968
  rw [sqrt_mul (sq_nonneg _), sqrt_sq s.le, ← mul_add, mul_div_cancel_left₀ _ s.ne', le_div_iff₀' (by simp), ← norm_smul_of_nonneg (by simp)]
  --> ⊢ ‖36028797018963968 • …‖ ≤ √(∑ i ∈ range 8, …) + …
  refine (norm_le_insert (euclid (∑ i : Fin E.n, E.net i • centred (gathered R (E.sharpLast i)))) _).trans (add_le_add (le_of_eq ?_) ?_)
  --> ⊢ ‖euclid (∑ i, E.net ↑i • centred (gathered R (E.sharpLast ↑i)))‖ = …
  · rw [norm_euclid, sum_range]
    --> ⊢ √(… ⬝ᵥ ∑ i, E.net ↑i • centred (gathered R (E.sharpLast ↑i))) = √(∑ i, (∑ i_1 ∈ range E.n, (if ↑i = 8 then |E.net i_1| else E.net i_1) * ↑(R.result (i_1 * 9 + ↑i))) ^ 2)
    refine congrArg _ (sum_congr rfl fun l _ => ?_)
    --> l : Fin 8;  x✝ : l ∈ univ
    --> ⊢ … l * (∑ i, …) l = (∑ i ∈ range E.n, (if ↑l = 8 then |E.net i| else E.net i) * ↑(R.result (i * 9 + ↑l))) ^ 2
    simp [r _ l (by omega), centred, l.2.ne, mul_sub, ← sum_mul, sum_range, sum_range E.net ▸ v.1, sq]
  --> ⊢ ‖euclid (∑ i, E.net ↑i • centred (gathered R (E.sharpLast ↑i))) - …‖ ≤ …
  rw [← map_smul, ← map_sub, smul_sum, ← sum_sub_distrib, map_sum, sum_range]
  --> ⊢ ‖∑ x, euclid (E.net ↑x • centred (gathered R (E.sharpLast ↑x)) - 36028797018963968 • …)‖ ≤ ∑ i, |E.net ↑i| * ↑(R.result (↑i * 9 + 8))
  refine norm_sum_le_of_le _ fun i _ => ?_
  --> i : Fin E.n;  x✝ : i ∈ univ
  --> ⊢ ‖euclid (E.net ↑i • centred (gathered R (E.sharpLast ↑i)) - 36028797018963968 • E.net ↑i • E.exact e (↑i) E.levels 0)‖ ≤ …
  have w := sharp_spec R ok hc h.1 h.2.1 (E.placed_spec i.2 (v.2 _ i.2).2) (E.shaped_spec (v.2 _ i.2).1) 0 (Nat.zero_le _)
    fun l hl => (h.2.2 _ (by omega)).trans_eq (r _ l hl)
  --> w : ‖euclid (centred (gathered R (E.sharpLast ↑i - 0)) - 2 ^ 55 • E.exact e (↑i) (E.levels - 0) 0)‖ ≤ ↑(gathered R (E.sharpLast ↑i - 0) 8)
  grw [smul_comm, ← smul_sub, map_smul, norm_smul, r _ _ (by simp)]
  --> ⊢ ‖E.net ↑i‖ * ‖euclid (… - 36028797018963968 • E.exact e (↑i) E.levels 0)‖ ≤ |E.net ↑i| * ↑(gathered R (E.sharpLast ↑i) 8)
  exact mul_le_mul_of_nonneg_left (by norm_num at w ⊢; exact w) (by positivity)

end Cell

def mean (c : ℕ) (d : Draw) : ℝ := exp (log (cell c (part d c)) / cellNat c 3)

lemma sketches_spec {d} (h : sketches d = 1) : (∀ c < CELLS, 0 < cell c (part d c)) ∧
    ∑ c ∈ range SHORT, toll c (mean c d) ≤ kindReal 0 0 ∧ ∑ c ∈ range LONG, toll (SHORT + c) (mean (SHORT + c) d) ≤ kindReal 1 0 :=
  (ite_ne_right_iff.1 (ne_zero_of_eq_one h)).1

/-- A test in two stages, on independent estimates `s` of `U`. -/
lemma Plausible.staged {P} (h : Plausible P) {Z s : Draw → ℝ} {U T : ℝ} {R k : ℕ} (hZ : Fair Z) (T0 : 0 < T)
    (hs : ∀ d, s d ≠ 0 → (U / s d) ^ 2 ≤ Z d)
    (test : ∀ d, P d → letI x (n) := ∏ r ∈ range n, s (Chance.part d r); 0 < x R ∧ (34000 * x R ≤ T ^ R ∨ 87000 ≤ T ^ (R + k) / x (R + k))) :
    U ≤ T ∧ ∃ Y, Fair Y ∧ ∀ d, (U ^ R / ∏ r ∈ range R, s (Chance.part d r)) ^ 2 ≤ Y d := by
  have key (n) : ∃ Y, Fair Y ∧ ∀ d, (U ^ n / ∏ r ∈ range n, s (Chance.part d r)) ^ 2 ≤ Y d := by
    refine ⟨_, .prod (s := range n) fun _ _ => hZ, fun d => ?_⟩
    --> d : Draw  ⊢ (U ^ n / ∏ r ∈ range n, s (Chance.part d r)) ^ 2 ≤ ∏ i ∈ range n, Z (Chance.part d i)
    rw [pow_eq_prod_const U, ← prod_div_distrib, ← prod_pow]
    --> ⊢ ∏ x ∈ range n, (U / s (Chance.part d x)) ^ 2 ≤ ∏ i ∈ range n, Z (Chance.part d i)
    exact prod_le_prod (fun _ _ => sq_nonneg _) fun r _ => (ne_or_eq _ 0).elim (hs _) fun e => by simp [e, hZ.2]
  refine ⟨le_of_not_gt fun lt => ?_, key R⟩
  --> lt : T < U  ⊢ False
  choose Y hY key using key
  --> Y : ℕ → Draw → ℝ;  hY : ∀ (n : ℕ), Fair (Y n)
  --> key : ∀ (n : ℕ) (d : Draw), (U ^ n / ∏ r ∈ range n, s (Chance.part d r)) ^ 2 ≤ Y n d
  obtain ⟨d, hd, small⟩ := h _ ((hY R).mix (hY (R + k)) (θ := 0.134) (by norm_num) (by norm_num))
  --> d : Draw;  hd : P d;  small : (1 - 0.134) * Y R d + 0.134 * Y (R + k) d < 10 ^ 9
  have big {n} {x : ℝ} (x0 : 0 ≤ x) (h : x ≤ T ^ n / ∏ r ∈ range n, s (Chance.part d r)) : x ^ 2 ≤ Y n d := by
    grw [← key, h, div_pow, div_pow]; /-> ⊢ (T ^ n) ^ 2 / (∏ r ∈ range n, s (Chance.part d r)) ^ 2 ≤ (U ^ n) ^ 2 / (∏ r ∈ range n, s (Chance.part d r)) ^ 2 -/ gcongr
  have := (hY R).2 d; have := (hY (R + k)).2 d
  --> this✝ : 0 ≤ Y R d;  this : 0 ≤ Y (R + k) d
  obtain ⟨p, t | t⟩ := test d hd
  --> p : 0 < (fun n => ∏ r ∈ range n, s (Chance.part d r)) R
  --> t : 34000 * (fun n => ∏ r ∈ range n, s (Chance.part d r)) R ≤ T ^ R
  · linarith [big (by simp) ((le_div_iff₀ p).2 t)]
  --> p : 0 < (fun n => ∏ r ∈ range n, s (Chance.part d r)) R
  --> t : 87000 ≤ T ^ (R + k) / (fun n => ∏ r ∈ range n, s (Chance.part d r)) (R + k)
  · linarith [big (by simp) t]

namespace Ok
variable (ok : Ok) (h : Plausible (sketches · = 1))
include ok h

lemma cell_bet (c) (hc : c < CELLS) : ∃ U > 0, U ≤ cellReal c 3 ∧ (∃ Z, Fair Z ∧ ∀ d, sketches d = 1 → (U / mean c d) ^ (2 * cellNat c 3) ≤ Z (part d c)) ∧
    ∃ p : Piece, p.A = (ok.centre_in hc).lor ∧ p.norm ≤ SLACK * U ∧
    ∀ f : V₂ → ℝ, (∀ o s, f (mirror o s) = f s) → meas p.u p.s f = ∑ i ∈ range (cellNat c 2), itemSum f (item c i) := by
  obtain ⟨d, hd, -⟩ := h (fun _ => 0) ⟨measurable_const, by simp, by simp⟩
  --> d : Draw;  hd : sketches d = 1
  obtain ⟨E⟩ := open_cell c
  --> E : Cell c (cell c)
  have v : E.Valid := (ite_ne_right_iff.1 (E.out_eq _ ▸ ((sketches_spec hd).1 c hc).ne')).1
  obtain ⟨p, p1, p2, p3⟩ := E.piece ok hc v
  --> p : Piece;  p1 : p.A = ⋯.lor
  --> p2 : ∀ (f : V₂ → ℝ), (∀ (o : Fin 2) (s : V₂), f ((mirror o) s) = f s) → meas p.u p.s f = ∑ i ∈ range (cellNat c 2), itemSum f (item c i)
  --> p3 : p.norm ≤ √(en E.weights E.weights fun i j => poly (E.used ↑i.1) (E.used ↑j.1) E.levels 0) + E.truncation
  obtain ⟨R0, K1, τ0, T0, slack⟩ := ok.caps c hc
  --> R0 : 0 < cellNat c 3;  K1 : cellNat c 4 ≤ 256;  τ0 : 0 < cellReal c 2;  T0 : 0 < cellReal c 3
  --> slack : ↑(cellNat c 4) * 65e-10 * cellReal c 3 ^ 2 ≤ cellReal c 2 * (1 - 1 / SLACK ^ 2)
  rw [← E.levels_eq] at K1 slack
  --> K1 : E.levels ≤ 256
  --> slack : ↑E.levels * 65e-10 * cellReal c 3 ^ 2 ≤ cellReal c 2 * (1 - 1 / SLACK ^ 2)
  have e0 : 0 ≤ E.truncation := by simp only [E.truncation_eq]; /-> ⊢ 0 ≤ (∑ i ∈ range E.n, |E.net i| * ↑(E.error i)) / 2305843009213693952 + (∑ i ∈ range E.n, |credit (item c i)| * ↑(E.coarse i * steep (E.radius i))) * ↑(jitter c) / 1267650600228229401496703205376 -/ positivity
  have m := sketch_bound (fun k => coefficient k / 2 ^ 22) (fun (j : Fin E.n × Bool) => E.used j.1) E.levels 0
    (fun k hk => by
      --> k : ℕ;  hk : k < E.levels + 0  ⊢ (↑k)⁻¹ ≤ (↑(coefficient k) / 2 ^ 22) ^ 2
      rcases k.eq_zero_or_pos with rfl | k0
      --> hk : 0 < E.levels + 0  ⊢ (↑0)⁻¹ ≤ (↑(coefficient 0) / 2 ^ 22) ^ 2
      · simp [sq_nonneg]
      --> k0 : k > 0
      · have := (ok.coefficients k (by omega)).2.resolve_left k0.ne'; field_simp; /-> this : 17592186044416 ≤ ↑(coefficient k) ^ 2 * ↑k  ⊢ 2 ^ 44 ≤ ↑k * ↑(coefficient k) ^ 2 -/ linarith only [this])
    (fun _ : Unit => E.weights) τ0
  --> m : 𝔼 ω, (cellReal c 2 + ∑ m, (∑ i, E.weights i • horner (fun k => ↑(coefficient k) / 2 ^ 22) (E.used ↑i.1) E.levels 0 ω) ⬝ᵥ ∑ i, E.weights i • horner (fun k => ↑(coefficient k) / 2 ^ 22) (E.used ↑i.1) E.levels 0 ω)⁻¹ ≤ (cellReal c 2 + ∑ m, en E.weights E.weights fun i j => poly (E.used ↑i.1) (E.used ↑j.1) E.levels 0)⁻¹ + ↑E.levels * 65e-10 / cellReal c 2
  simp only [Fintype.sum_unique] at m
  --> m : 𝔼 i, (cellReal c 2 + (∑ i_1, E.weights i_1 • horner … (E.used ↑i_1.1) E.levels 0 i) ⬝ᵥ ∑ i_1, E.weights i_1 • horner … (E.used ↑i_1.1) E.levels 0 i)⁻¹ ≤ (cellReal c 2 + …)⁻¹ + ↑E.levels * 65e-10 / cellReal c 2
  obtain ⟨U, U0, U1, U2⟩ := bet_of_moment (fun _ => self_nonneg _) τ0 (poly_nonneg ..) (by positivity) e0 m
  --> U : ℝ;  U0 : U > 0
  --> U1 : 𝔼 a, (U / (√(cellReal c 2 + (∑ i, E.weights i • horner (fun k => ↑(coefficient k) / 2 ^ 22) (E.used ↑i.1) E.levels 0 a) ⬝ᵥ ∑ i, E.weights i • horner (fun k => ↑(coefficient k) / 2 ^ 22) (E.used ↑i.1) E.levels 0 a) + E.truncation)) ^ 2 ≤ 1
  --> U2 : ∀ (γ T : ℝ), 1 ≤ γ → ↑E.levels * 65e-10 * T ^ 2 ≤ cellReal c 2 * (1 - 1 / γ ^ 2) → U ≤ T → √(en E.weights E.weights fun i j => poly (E.used ↑i.1) (E.used ↑j.1) E.levels 0) + E.truncation ≤ γ * U
  have out (d) (pos : 0 < cell c d) :=
    have e := ((E.out_eq d).trans (if_pos v)).trans (E.verdict_eq d)
    have h := (ite_ne_right_iff.1 (e.symm.trans_ne pos.ne')).1
    And.intro h (e.trans (if_pos h))
  --> out : ∀ (d : Draw), 0 < cell c d → (34000 * ∏ r ∈ range (cellNat c 3), E.sketch (part d r) ≤ cellReal c 3 ^ cellNat c 3 ∨ 87000 ≤ cellReal c 3 ^ (cellNat c 3 + cellNat c 9) / ((∏ r ∈ range (cellNat c 3), E.sketch (part d r)) * ∏ r ∈ range (cellNat c 9), E.sketch (part d (cellNat c 3 + r)))) ∧ cell c d = ∏ r ∈ range (cellNat c 3), E.sketch (part d r)
  have k {y z : ℝ} (y0 : 0 ≤ y) (h : √(cellReal c 2 + y) + E.truncation ≤ z) : (U / z) ^ 2 ≤ (U / (√(cellReal c 2 + y) + E.truncation)) ^ 2 := by
    rw [div_pow, div_pow]; /-> ⊢ U ^ 2 / z ^ 2 ≤ U ^ 2 / (√(cellReal c 2 + y) + E.truncation) ^ 2 -/ gcongr
  obtain ⟨le, Y, fair, hY⟩ := (h.part (Q := (0 < cell c ·)) c fun d hd => (sketches_spec hd).1 c hc).staged (R := cellNat c 3) (k := cellNat c 9)
    (s := E.sketch) (U := U) ((unif_level.parts _).fair _ (fun _ => sq_nonneg _) U1) T0 (fun d h => by exact k (self_nonneg _) (E.sketch_ge ok hc v h))
    fun d h => ⟨h.trans_eq (out d h).2, by simpa only [prod_range_add, Nat.cast_ofNat] using (out d h).1⟩
  --> le : U ≤ cellReal c 3;  Y : Draw → ℝ;  fair : Fair Y
  --> hY : ∀ (d : Draw), (U ^ cellNat c 3 / ∏ r ∈ range (cellNat c 3), E.sketch (part d r)) ^ 2 ≤ Y d
  refine ⟨U, U0, le, ⟨Y, fair, fun d hd => ?_⟩, p, p1, p3.trans (U2 _ _ ok.rates.1 slack le), p2⟩
  --> hd✝ : sketches d✝ = 1  ⊢ (U / mean c d) ^ (2 * cellNat c 3) ≤ Y (part d c)
  clear U1 U2 m p3
  have pos := (sketches_spec hd).1 c hc
  --> pos : 0 < cell c (part d c)
  rw [pow_mul', div_pow, mean, ← exp_nat_mul, mul_div_cancel₀ _ (by positivity), exp_log pos, (out _ pos).2]
  --> ⊢ (U ^ cellNat c 3 / ∏ r ∈ range (cellNat c 3), E.sketch (part (part d c) r)) ^ 2 ≤ Y (part d c)
  exact hY _

lemma small_kind {k lo q base N B} {L : (V₂ → ℝ) → ℝ} (hk : k < 2) (hL : ∀ f, L f = ∑ e ∈ range N, itemSum f (base + e))
    (cells : ∀ c ∈ Ico lo (lo + q), c < CELLS ∧ kind c = k ∧ (if c < SHORT then HALVES else UNIVERSAL) = B ∧
      ∀ i < cellNat c 2, item c i ∈ Ico base (base + N))
    (count : ∑ c ∈ range q, cellNat (lo + c) 2 = N) (sum : ∀ d, sketches d = 1 → ∑ c ∈ range q, toll (lo + c) (mean (lo + c) d) ≤ kindReal k 0) :
    Small (Base B) L (certified k) := by
  choose! U U0 top bet hp using ok.cell_bet h
  --> U : ℕ → ℝ;  U0 : ∀ c < CELLS, U c > 0;  top : ∀ c < CELLS, U c ≤ cellReal c 3
  --> bet : ∀ c < CELLS, ∃ Z, Fair Z ∧ ∀ (d : Draw), sketches d = 1 → (U c / mean c d) ^ (2 * cellNat c 3) ≤ Z (part d c)
  --> hp : ∀ (c : ℕ) (hc : c < CELLS), ∃ p, p.A = ⋯.lor ∧ p.norm ≤ SLACK * U c ∧ ∀ (f : V₂ → ℝ), (∀ (o : Fin 2) (s : V₂), f ((mirror o) s) = f s) → meas p.u p.s f = ∑ i ∈ range (cellNat c 2), itemSum f (item c i)
  have t2 := h.total (s := Ico lo (lo + q)) (R := (2 * cellNat · 3)) (U := U) (top := (cellReal · 3)) (q := mean) (S := kindReal k 0) (ok.rates.2 k hk)
    (fun c hc => have hc := (cells c hc).1; ⟨mul_pos two_pos (ok.caps c hc).1, U0 c hc, top c hc⟩)
    (fun c hc => (bet c (cells c hc).1).imp fun Z hZ => ⟨hZ.1, fun d hd => ⟨exp_pos _, hZ.2 d hd⟩⟩)
    fun d hd => (sum_congr rfl (g := fun c => toll c (mean c d)) fun c hc => by rw [toll, (cells c hc).2.1] <;> push_cast <;> rfl).trans_le
      (by simpa [sum_Ico_eq_sum_range] using sum d hd)
  --> t2 : ∑ c ∈ Ico lo (lo + q), U c ≤ kindReal k 0 + 20.73 * kindReal k 1
  have m (c : Fin q) : lo + c ∈ Ico lo (lo + q) := by simp
  choose p p1 p2 p3 using fun c => hp _ (cells _ (m c)).1
  --> p : Fin q → Piece;  p1 : ∀ (c : Fin q), (p c).A = ⋯.lor
  --> p2 : ∀ (c : Fin q), (p c).norm ≤ SLACK * U (lo + ↑c)
  --> p3 : ∀ (c : Fin q) (f : V₂ → ℝ), (∀ (o : Fin 2) (s : V₂), f ((mirror o) s) = f s) → meas (p c).u (p c).s f = ∑ i ∈ range (cellNat (lo + ↑c) 2), itemSum f (item (lo + ↑c) i)
  refine ⟨q, p, fun c => p1 c ▸ (cells _ (m c)).2.2.1 ▸ ok.within (cells _ (m c)).1, ?_, fun f hf => ?_⟩
  --> ⊢ ∑ c, (p c).norm ≤ certified k
  · have := ok.rates.1
    --> this : 1 ≤ SLACK
    grw [certified, ← t2, sum_Ico_eq_sum_range, Nat.add_sub_cancel_left, sum_range, mul_sum]
    --> ⊢ ∑ c, (p c).norm ≤ ∑ i, SLACK * U (lo + ↑i)
    exact sum_le_sum fun c _ => p2 c
  --> f : V₂ → ℝ;  hf : ∀ (o : Fin 2) (s : V₂), f ((mirror o) s) = f s  ⊢ L f = ∑ c, meas (p c).u (p c).s f
  simp only [hL, p3 _ f hf]
  --> ⊢ ∑ e ∈ range N, itemSum f (base + e) = ∑ x, ∑ i ∈ range (cellNat (lo + ↑x) 2), itemSum f (item (lo + ↑x) i)
  refine (sum_sorted (item := fun c => item (lo + c)) (route · / 2 - lo) count (fun c hc i hi => ?_) _).trans (sum_range _)
  --> c : ℕ;  hc : c < q;  i : ℕ;  hi : i < cellNat (lo + c) 2
  --> ⊢ route (item (lo + c) i) / 2 - lo = c ∧ (i = 0 ∨ item (lo + c) (i - 1) < item (lo + c) i) ∧ item (lo + c) i ∈ Ico base (base + N)
  obtain ⟨a, -, -, b⟩ := cells (lo + c) (m ⟨c, hc⟩)
  --> a : lo + c < CELLS;  b : ∀ i < cellNat (lo + c) 2, item (lo + c) i ∈ Ico base (base + N)
  have := ok.sorted _ a i hi
  --> this : route (item (lo + c) i) / 2 = lo + c ∧ (i = 0 ∨ item (lo + c) (i - 1) < item (lo + c) i) ∧ if lo + c < SHORT then item (lo + c) i < ATOMS else ATOMS ≤ item (lo + c) i ∧ item (lo + c) i < ATOMS + NODES * 3
  exact ⟨by omega, this.2.1, b i hi⟩

theorem xi : Small (Base HALVES) (fun f => μ f - σ f) (certified 0) := by
  refine ok.small_kind h (lo := 0) (q := SHORT) two_pos sum_atoms (fun c hc => ?_) (by simpa using ok.counts.1)
    fun d hd => by simpa using (sketches_spec hd).2.1
  --> c : ℕ;  hc : c ∈ Ico 0 (0 + SHORT)
  --> ⊢ c < CELLS ∧ kind c = 0 ∧ (if c < SHORT then HALVES else UNIVERSAL) = HALVES ∧ ∀ i < cellNat c 2, item c i ∈ Ico 0 (0 + ATOMS)
  simp at hc
  --> hc : c < SHORT
  have a : c < CELLS := Nat.lt_add_right _ hc
  exact ⟨a, if_pos hc, if_pos hc, fun i hi => by simpa [hc] using (ok.sorted c a i hi).2.2⟩

theorem eta : Small (Base UNIVERSAL) (fun f => σ (markov f) - σ f) (certified 1) := by
  refine ok.small_kind h one_lt_two ok.sum_entries (fun c hc => ?_) ok.counts.2 fun d hd => (sketches_spec hd).2.2
  --> c : ℕ;  hc : c ∈ Ico SHORT (SHORT + LONG)
  --> ⊢ c < CELLS ∧ kind c = 1 ∧ (if c < SHORT then HALVES else UNIVERSAL) = UNIVERSAL ∧ ∀ i < cellNat c 2, item c i ∈ Ico ATOMS (ATOMS + NODES * 3)
  obtain ⟨b, a⟩ := mem_Ico.1 hc
  --> b : SHORT ≤ c;  a : c < SHORT + LONG
  exact ⟨a, if_neg b.not_gt, if_neg b.not_gt, fun i hi => by simpa [b.not_gt] using (ok.sorted c a i hi).2.2⟩

end Ok
end Copolymer
end
end

section -- C.Trial



/-! The Monte Carlo bound on the sum of the kernels' constants. -/

noncomputable section
namespace Copolymer
open Finset Real Matrix Numerics Chance
open scoped BigOperators

def letters (n : ℕ) (d : Draw) (i : Fin n) : Fin 4 := ⟨randint (part d i) 0 4, randint_lt _ _ (by simp)⟩

def score (l : ℕ) (w : Fin (l + 3) → Fin 4) : ℝ :=
  (∑ n : Fin (l + 3), min 1 (worst (vec₁ profile) (word n (Fin.take n n.2.le w)))) / (l + 3) +
    1.25 * late (vec₁ profile) (word (l + 1) (Fin.take _ (by omega) w))

lemma expect_take {n N} (h : n ≤ N) (f : Mat → ℝ) : 𝔼 w : Fin N → Fin 4, f (word n (Fin.take n h w)) = avg n f := by
  obtain ⟨m, rfl⟩ := Nat.exists_eq_add_of_le h
  --> m : ℕ;  h : n ≤ n + m
  refine (Fintype.expect_equiv (Fin.appendEquiv n m).symm _ (fun p => f (word n p.1)) fun _ => rfl).trans ?_
  --> ⊢ 𝔼 i, f (word n i.1) = avg n f
  rw [← univ_product_univ, expect_product]; /-> ⊢ 𝔼 i, 𝔼 j, f (word n (i, j).1) = avg n f -/ simp [avg]

lemma trial_eq {l} (hl : LENGTH = l + 2) (d) : trial d = score l (letters _ d) := by
  obtain ⟨E⟩ := open_trial d
  --> E : Trial d (trial d)
  have path (n v) (b : Fin 2) : word n (letters n d) *ᵥ put b (vec₁ (begin v)) = fun i => E.path n v b i.1 i.2 := by
    induction n with
    --> ⊢ word 0 (letters 0 d) *ᵥ put b (vec₁ (begin v)) = fun i => E.path 0 v ↑b ↑i.1 ↑i.2
    | zero => ext; rw [E.path_eq]; /-> x✝ : Site  ⊢ (long) -/ simp [word, put, vec₁, Fin.val_inj]
    | succ n ih =>
      --> ih : word n (letters n d) *ᵥ put b (vec₁ (begin v)) = fun i => E.path n v ↑b ↑i.1 ↑i.2
      --> ⊢ word (n + 1) (letters (n + 1) d) *ᵥ put b (vec₁ (begin v)) = fun i => E.path (n + 1) v ↑b ↑i.1 ↑i.2
      ext ⟨a, h⟩
      --> a : Fin 2;  h : Fin 56
      --> ⊢ (word (n + 1) (letters (n + 1) d) *ᵥ put b (vec₁ (begin v))) (a, h) = E.path (n + 1) v ↑b ↑(a, h).1 ↑(a, h).2
      erw [word, ← mulVec_mulVec, ih, A_apply fun a => E.path n v b a, E.path_eq (n + 1), spread_eq (E.path _ v b a)]
      have g (x a) : gain x a = boost x a / 4 := rfl
      by_cases e : h = 0 <;> simp [E.letter_eq, letters, g, e, Fin.pos_iff_ne_zero, stencil, show (a + 1).1 = 1 - a by omega] <;> ring
  have form (n u v) (a b : Fin 2) : E.form n u a v b = put a (vec₁ (begin u)) ⬝ᵥ word n (letters n d) *ᵥ put b (vec₁ (begin v)) := by
    rw [path, put_dot, E.form_eq]; /-> ⊢ (if u = 1 then ∑ h ∈ range 56, profile h * E.path n v (↑b) (↑a) h else E.path n v (↑b) (↑a) 0) = vec₁ (begin u) ⬝ᵥ (half a) fun i => E.path n v ↑b ↑i.1 ↑i.2 -/ split_ifs with e <;> simp [dotProduct, vec₁, begin, e, sum_range]
  simp only [Fin.forall_fin_two, Fin.val_zero, Fin.val_one] at form
  --> form : ∀ (n u v : ℕ), (E.form n u 0 v 0 = put 0 (vec₁ (begin u)) ⬝ᵥ word n (letters n d) *ᵥ put 0 (vec₁ (begin v)) ∧ E.form n u 0 v 1 = put 0 (vec₁ (begin u)) ⬝ᵥ word n (letters n d) *ᵥ put 1 (vec₁ (begin v))) ∧ E.form n u 1 v 0 = put 1 (vec₁ (begin u)) ⬝ᵥ word n (letters n d) *ᵥ put 0 (vec₁ (begin v)) ∧ E.form n u 1 v 1 = put 1 (vec₁ (begin u)) ⬝ᵥ word n (letters n d) *ᵥ put 1 (vec₁ (begin v))
  have b : vec₁ (begin 0) = e₀ ∧ begin 1 = profile := by constructor <;> ext <;> simp [vec₁, begin, e₀_apply]
  simp only [E.out_eq, E.early_eq, E.ratio_eq, E.minor_eq, E.rowSum_eq, E.colSum_eq, E.least_eq, E.late_eq, hl, sum_range,
    Fin.sum_univ_two, Fin.val_zero, Fin.val_one, form, b, ← add_dotProduct, ← dotProduct_add, ← mulVec_add, ← e₂_eq,
    score, late, worst, ratio, minor, least, show (2 : ℝ) ^ 52 = 4503599627370496 by norm_num]
  exact congrArg₂ (· + ·) (congrArg₂ (· / ·) rfl (by push_cast; ring)) rfl

theorem Ok.summed (ok : Ok) (h : Plausible Pass) : Summed (Base UNIVERSAL) ((LENGTH + 1 : ℕ) * TAIL) := by
  obtain ⟨l, hl⟩ := Nat.exists_eq_add_of_le' ok.length.1
  --> l : ℕ;  hl : LENGTH = l + 2
  rw [hl, add_assoc, Nat.cast_add]
  --> ⊢ Summed (Base UNIVERSAL) ((↑l + ↑(2 + 1)) * TAIL)
  refine ok.universal.summed l ok.length.2.2 (le_of_eq_of_le ?_ (Plausible.mean (f := letters _) (g := score l) (R := 2.25) (n := TRIALS)
    (((Unif.randint four_pos 1).equiv (.funUnique ..)).parts _) (fun w => ?_) (by linarith [ok.length.2.2])
    (h.part 0 fun d h => by simpa only [trial_eq hl, Nat.cast_pow, Nat.cast_ofNat] using h.forgets)))
  --> ⊢ (∑ n ∈ range (l + 3), avg n fun W => min 1 (worst (vec₁ profile) W)) / (↑l + 3) + 1.25 * avg (l + 1) (late (vec₁ profile)) = 𝔼 a, score l a
  · simp only [score, expect_add_distrib, ← expect_div, ← mul_expect, expect_sum_comm, expect_take _ (late _),
      sum_range, expect_take (f := fun W => min 1 (worst (vec₁ profile) W))]
  --> w : Fin (l + 3) → Fin 4  ⊢ score l w ≤ 2.25
  grw [score, late, sum_le_sum fun _ _ => min_le_left .., min_le_left]
  --> ⊢ (∑ i, 1) / (↑l + 3) + 1.25 * 1 ≤ 2.25
  simp [div_self (by positivity : (l + 3 : ℝ) ≠ 0)]; /-> ⊢ 1 + 1.25 ≤ 2.25 -/ norm_num

end Copolymer
end
end

section -- C.Compare



/-! The polymer lies between the cut-off models with an absorbing and with a reflecting end. -/

noncomputable section
namespace Copolymer
open Finset Real Matrix Filter Problem
open scoped BigOperators

/-- The partition function of walks that start at height `x`. -/
def from_ {n} (ω : Fin n → Bool) (x : ℤ) : ℝ := 𝔼 s : Fin n → Bool,
  exp (∑ k, (Problem.sign (ω k) : ℝ) * if 0 < 2 * x + height s k + height s (k + 1) then 1 else -1)

lemma expect_cons {α} [Fintype α] {n} (f : (Fin (n + 1) → α) → ℝ) : 𝔼 s, f s = 𝔼 a, 𝔼 s, f (Fin.cons a s) := by
  rw [← expect_product', univ_product_univ]
  --> ⊢ 𝔼 s, f s = 𝔼 i, f (Fin.cons i.1 i.2)
  exact (Fintype.expect_equiv (Fin.consEquiv _) _ _ fun _ => rfl).symm

lemma from_cons {n} (b) (ω : Fin n → Bool) (x) : from_ (Fin.cons b ω) x =
    (exp (Problem.sign b * if 0 ≤ x then 1 else -1) * from_ ω (x + 1) +
      exp (Problem.sign b * if 0 < x then 1 else -1) * from_ ω (x - 1)) / 2 := by
  have h0 {n} (s : Fin n → Bool) : height s 0 = 0 := by simp [height]
  have h1 (a) (s : Fin n → Bool) (t) : height (Fin.cons a s) (t + 1) = Problem.sign a + height s t := by
    simp [height, sum_filter, Fin.sum_univ_succ]
  rw [from_, expect_cons, Fintype.expect_eq_sum_div_card]
  --> ⊢ (∑ i, 𝔼 s, rexp (∑ k, ↑(Problem.sign (Fin.cons b ω k)) * if 0 < 2 * x + height (Fin.cons i s) ↑k + height (Fin.cons i s) (↑k + 1) then 1 else -1)) / ↑(Fintype.card Bool) = …
  simp only [Fintype.sum_bool, Fin.sum_univ_succ, Fin.val_succ, Fin.val_zero, h0, h1, exp_add, ← mul_expect, from_,
    Fin.cons_zero, Fin.cons_succ, show Problem.sign true = 1 from rfl, show Problem.sign false = -1 from rfl]
  congr! 3
  --> ⊢ rexp (↑(Problem.sign b) * if 0 < 2 * x + 0 + (1 + 0) then 1 else -1) = …
  all_goals first
    | exact congrArg (exp <| _ * ·) (if_congr (by omega) rfl rfl)
    | exact expect_congr rfl fun s _ => congrArg exp (sum_congr rfl fun k _ => congrArg _ (if_congr (by omega) rfl rfl))

lemma from_mem {n} (ω : Fin n → Bool) (x) : exp (-n) ≤ from_ ω x ∧ from_ ω x ≤ exp n := by
  refine ⟨le_expect univ_nonempty fun s _ => exp_le_exp.2 (le_trans (by simp) (card_nsmul_le_sum _ _ (-1) ?_)),
    expect_le univ_nonempty fun s _ => exp_le_exp.2 ((sum_le_card_nsmul _ _ 1 ?_).trans (by simp))⟩ <;>
  · intro k _; unfold Problem.sign; split_ifs <;> simp

lemma from_pos {n} (ω : Fin n → Bool) (x) : 0 < from_ ω x := (exp_pos _).trans_le (from_mem ω x).1

lemma meanLog_eq (n) : meanLog n = 𝔼 ω : Fin n → Bool, log (from_ ω 0) := by
  simp [meanLog, partition, from_, side, Fintype.expect_eq_sum_div_card]

lemma meanLog_abs (n) : |meanLog n / n| ≤ 1 := by
  rw [abs_div, Nat.abs_cast, meanLog_eq]
  --> ⊢ |𝔼 ω, log (from_ ω 0)| / ↑n ≤ 1
  refine div_le_one_of_le₀ ((abs_expect_le ..).trans (expect_le univ_nonempty fun ω _ => ?_)) (by simp)
  --> ω : Fin n → Bool;  x✝ : ω ∈ univ  ⊢ |log (from_ ω 0)| ≤ ↑n
  simpa only [abs_le, le_log_iff_exp_le (from_pos ω 0), log_le_iff_le_exp (from_pos ω 0)] using from_mem ω 0

/-- The partition function of walks that are at the odd height `±(2 h + 1)` one step earlier. -/
def odd {n} (ω : Fin n → Bool) (a : Fin 2) (h : ℕ) : ℝ :=
  (from_ ω ((1 - 2 * a.1) * (2 * h)) + from_ ω ((1 - 2 * a.1) * (2 * (h + 1 : ℕ)))) / 2

def letterOf (b c : Bool) : Fin 4 := if b then if c then 3 else 2 else if c then 1 else 0

lemma expect_letter {n} (f : (Fin (n + 2) → Bool) → ℝ) (g : (Fin n → Bool) → Fin 4 → ℝ)
    (h : ∀ b c ω, f (Fin.cons b (Fin.cons c ω)) ≤ g ω (letterOf b c)) : 𝔼 ω, f ω ≤ 𝔼 ω, 𝔼 x, g ω x := by
  simp only [expect_cons]
  --> ⊢ 𝔼 i, 𝔼 a, 𝔼 s, f (Fin.cons i (Fin.cons a s)) ≤ 𝔼 ω, 𝔼 x, g ω x
  grw [h, expect_comm _ _ g]
  --> ⊢ 𝔼 i, 𝔼 a, 𝔼 s, g s (letterOf i a) ≤ 𝔼 j, 𝔼 i, g i j
  simp only [Fintype.expect_eq_sum_div_card (ι := Bool), Fintype.expect_eq_sum_div_card (ι := Fin 4), Fintype.sum_bool]
  --> ⊢ ((𝔼 s, g s (letterOf true true) + 𝔼 s, g s (letterOf true false)) / ↑(Fintype.card Bool) + (𝔼 s, g s (letterOf false true) + 𝔼 s, g s (letterOf false false)) / ↑(Fintype.card Bool)) / ↑(Fintype.card Bool) ≤ (∑ j, 𝔼 i, g i j) / ↑(Fintype.card (Fin 4))
  norm_num [letterOf, Fin.sum_univ_four]; /-> ⊢ ((𝔼 i, g i 3 + 𝔼 i, g i 2) / 2 + (𝔼 i, g i 1 + 𝔼 i, g i 0) / 2) / 2 ≤ (𝔼 i, g i 0 + 𝔼 i, g i 1 + 𝔼 i, g i 2 + 𝔼 i, g i 3) / 4 -/ linarith

lemma from_two {n} (b c) (ω : Fin n → Bool) (a : Fin 2) (h : ℕ) :
    from_ (Fin.cons b (Fin.cons c ω)) ((1 - 2 * a.1) * (2 * h)) =
      (boost ((letterOf b c + 1) / 2) a * odd ω a h + if h = 0 then
        boost ((letterOf b c + 1) / 2) (a + 1).1 * odd ω (a + 1) 0 else boost ((letterOf b c + 1) / 2) a * odd ω a (h - 1)) / 2 := by
  have k : boost ((letterOf b c + 1) / 2) 0 = exp (Problem.sign b) * exp (Problem.sign c) ∧
      boost ((letterOf b c + 1) / 2) 1 = exp (-Problem.sign b) * exp (-Problem.sign c) := by
    cases b <;> cases c <;> norm_num [boost, letterOf, Problem.sign, ← exp_add]
  simp only [from_cons, odd]
  generalize (letterOf b c).1 + 1 = x at *
  --> x : ℕ;  k : boost (x / 2) 0 = … ∧ boost (x / 2) 1 = …  ⊢ (long)
  obtain rfl | rfl : a = 0 ∨ a = 1 := by omega
  all_goals
    simp only [Fin.val_zero, Fin.val_one, Nat.cast_zero, Nat.cast_one, Int.reduceMul, Int.reduceSub]
    cases h <;> simp (disch := omega) only [if_pos, if_neg] <;> simp [k] <;> ring_nf

lemma odd_two {n} (b c) (ω : Fin n → Bool) (a : Fin 2) (h : ℕ) : odd (Fin.cons b (Fin.cons c ω)) a h =
    (boost ((letterOf b c + 1) / 2) a * (2 * odd ω a h + odd ω a (h + 1)) + if h = 0 then
      boost ((letterOf b c + 1) / 2) (a + 1).1 * odd ω (a + 1) 0 else boost ((letterOf b c + 1) / 2) a * odd ω a (h - 1)) / 4 := by
  rw [odd, from_two, from_two]; simp; /-> ⊢ ((… * odd ω a h + …) / 2 + (boost ((↑(letterOf b c) + 1) / 2) ↑a * odd ω a (h + 1) + boost ((↑(letterOf b c) + 1) / 2) ↑a * odd ω a h) / 2) / 2 = (boost ((↑(letterOf b c) + 1) / 2) ↑a * (2 * odd ω a h + odd ω a (h + 1)) + if h = 0 then boost ((↑(letterOf b c) + 1) / 2) ↑(a + 1) * odd ω (a + 1) 0 else boost ((↑(letterOf b c) + 1) / 2) ↑a * odd ω a (h - 1)) / 4 -/ ring

lemma odd_pos {n} (ω : Fin n → Bool) (a h) : 0 < odd ω a h := half_pos (add_pos (from_pos ..) (from_pos ..))

lemma harnack : ∀ {n} (ω : Fin n → Bool) (a) (h : ℕ), (h + 1) * odd ω a (h + 1) ≤ (h + 2) * odd ω a h
  | 0, ω, a, h => by simp [odd, from_]
  | 1, ω, a, h => by
    --> ⊢ (↑h + 1) * odd ω a (h + 1) ≤ (↑h + 2) * odd ω a h
    obtain ⟨b, ω, rfl⟩ := Fin.exists_cons ω
    --> b : Bool;  ω : Fin 0 → Bool
    --> ⊢ (↑h + 1) * odd (Fin.cons b ω) a (h + 1) ≤ (↑h + 2) * odd (Fin.cons b ω) a h
    have e (x) : from_ ω x = 1 := by simp [from_]
    simp only [odd, from_cons, e]
    have := exp_pos (Problem.sign b * 1); have := exp_pos (Problem.sign b * -1)
    --> this✝ : 0 < rexp (↑(Problem.sign b) * 1);  this : 0 < rexp (↑(Problem.sign b) * -1)  ⊢ (long)
    obtain rfl | rfl : a = 0 ∨ a = 1 := by omega
    all_goals
      simp only [Fin.val_zero, Fin.val_one, Nat.cast_zero, Nat.cast_one, Int.reduceMul, Int.reduceSub]
      cases h <;> simp (disch := omega) only [if_pos, if_neg] <;> push_cast <;> linarith
  | n + 2, ω, a, h => by
    --> ⊢ (↑h + 1) * odd ω a (h + 1) ≤ (↑h + 2) * odd ω a h
    obtain ⟨b, ω, rfl⟩ := Fin.exists_cons ω
    --> b : Bool;  ω : Fin (n + 1) → Bool
    --> ⊢ (↑h + 1) * odd (Fin.cons b ω) a (h + 1) ≤ (↑h + 2) * odd (Fin.cons b ω) a h
    obtain ⟨c, ω, rfl⟩ := Fin.exists_cons ω
    --> c : Bool;  ω : Fin n → Bool
    --> ⊢ (↑h + 1) * odd (Fin.cons b (Fin.cons c ω)) a (h + 1) ≤ (↑h + 2) * odd (Fin.cons b (Fin.cons c ω)) a h
    have k (h) := mul_le_mul_of_nonneg_left (harnack ω a h) (boost_pos ((letterOf b c + 1) / 2) a).le
    --> k : ∀ (h : ℕ), boost ((↑(letterOf b c) + 1) / 2) ↑a * ((↑h + 1) * odd ω a (h + 1)) ≤ boost ((↑(letterOf b c) + 1) / 2) ↑a * ((↑h + 2) * odd ω a h)
    rcases h with _ | h <;> simp [odd_two]
    --> ⊢ (boost ((↑(letterOf b c) + 1) / 2) ↑a * (2 * odd ω a 1 + odd ω a 2) + boost ((↑(letterOf b c) + 1) / 2) ↑a * odd ω a 0) / 4 ≤ 2 * ((boost ((↑(letterOf b c) + 1) / 2) ↑a * (2 * odd ω a 0 + odd ω a 1) + boost ((↑(letterOf b c) + 1) / 2) ↑(a + 1) * odd ω (a + 1) 0) / 4)
    · have := add_le_add (k 1) (add_le_add (k 0) (k 0)); simp at this
      --> this : boost ((↑(letterOf b c) + 1) / 2) ↑a * ((1 + 1) * odd ω a 2) + (boost ((↑(letterOf b c) + 1) / 2) ↑a * odd ω a 1 + boost ((↑(letterOf b c) + 1) / 2) ↑a * odd ω a 1) ≤ boost ((↑(letterOf b c) + 1) / 2) ↑a * ((1 + 2) * odd ω a 1) + (boost ((↑(letterOf b c) + 1) / 2) ↑a * (2 * odd ω a 0) + boost ((↑(letterOf b c) + 1) / 2) ↑a * (2 * odd ω a 0))
      linarith [mul_pos (boost_pos ((letterOf b c + 1) / 2) (a + 1).1) (odd_pos ω (a + 1) 0), by simpa using k 0]
    --> ⊢ (↑h + 1 + 1) * ((boost ((↑(letterOf b c) + 1) / 2) ↑a * (2 * odd ω a (h + 1 + 1) + odd ω a (h + 1 + 1 + 1)) + boost ((↑(letterOf b c) + 1) / 2) ↑a * odd ω a (h + 1)) / 4) ≤ (↑h + 1 + 2) * ((boost ((↑(letterOf b c) + 1) / 2) ↑a * (2 * odd ω a (h + 1) + odd ω a (h + 1 + 1)) + boost ((↑(letterOf b c) + 1) / 2) ↑a * odd ω a h) / 4)
    · have k0 := k h; have k1 := k (h + 1); have k2 := k (h + 1 + 1)
      --> k0 : boost ((↑(letterOf b c) + 1) / 2) ↑a * ((↑h + 1) * odd ω a (h + 1)) ≤ boost ((↑(letterOf b c) + 1) / 2) ↑a * ((↑h + 2) * odd ω a h)
      --> k1 : boost ((↑(letterOf b c) + 1) / 2) ↑a * ((↑(h + 1) + 1) * odd ω a (h + 1 + 1)) ≤ boost ((↑(letterOf b c) + 1) / 2) ↑a * ((↑(h + 1) + 2) * odd ω a (h + 1))
      --> k2 : boost ((↑(letterOf b c) + 1) / 2) ↑a * ((↑(h + 1 + 1) + 1) * odd ω a (h + 1 + 1 + 1)) ≤ boost ((↑(letterOf b c) + 1) / 2) ↑a * ((↑(h + 1 + 1) + 2) * odd ω a (h + 1 + 1))
      push_cast at k1 k2
      --> k1 : … * ((↑h + 1 + 1) * odd ω a (h + 1 + 1)) ≤ … * ((↑h + 1 + 2) * odd ω a (h + 1))
      --> k2 : … * ((↑h + 1 + 1 + 1) * odd ω a (h + 1 + 1 + 1)) ≤ … * ((↑h + 1 + 1 + 2) * odd ω a (h + 1 + 1))
      refine le_of_mul_le_mul_left ?_ (by positivity : (0 : ℝ) < (h + 2) * (h + 3))
      --> ⊢ (↑h + 2) * (↑h + 3) * ((↑h + 1 + 1) * …) ≤ (↑h + 2) * (↑h + 3) * ((↑h + 1 + 2) * …)
      linear_combination ((h + 3) ^ 2 * k0 + (h + 2) ^ 2 * k2 + (2 * h ^ 2 + 10 * h + 11) * k1) / 4

def cut {n} (ω : Fin n → Bool) : V₂ := fun i => odd ω i.1 i.2

lemma cut_pos {n} (ω : Fin n → Bool) : Pos (cut ω) := ⟨fun _ => (odd_pos ..).le, fun _ => odd_pos ..⟩

variable [Corner]

/-- The model is an upper bound if `σ = 1`, and a lower bound if `σ = -1`. -/
def Directed (σ : ℝ) : Prop := σ = 1 ∧ Corner.b = 33 / 32 ∨ σ = -1 ∧ Corner.b = 0

variable {σ : ℝ} (hσ : Directed σ)
include hσ

lemma cut_two {n} (b c) (ω : Fin n → Bool) (i) :
    0 ≤ (σ • (Am (letterOf b c) *ᵥ cut ω - cut (Fin.cons b (Fin.cons c ω)))) i := by
  obtain ⟨a, h⟩ := i
  --> a : Fin 2;  h : Fin 56
  --> ⊢ 0 ≤ (σ • (Am (letterOf b c) *ᵥ cut ω - cut (Fin.cons b (Fin.cons c ω)))) (a, h)
  unfold cut
  --> ⊢ 0 ≤ (σ • ((Am (letterOf b c) *ᵥ fun i => odd ω i.1 ↑i.2) - fun i => odd (Fin.cons b (Fin.cons c ω)) i.1 ↑i.2)) (a, h)
  simp only [Pi.smul_apply, Pi.sub_apply, A_apply, odd_two, stencil, smul_eq_mul]
  by_cases e : h.1 < 55
  --> e : ↑h < 55  ⊢ (long)
  · split_ifs <;> linarith
  --> e : ¬↑h < 55  ⊢ (long)
  rw [show h.1 = 55 by omega]
  have k := harnack ω a 55
  --> k : (↑55 + 1) * odd ω a (55 + 1) ≤ (↑55 + 2) * odd ω a 55  ⊢ (long)
  rcases hσ with ⟨rfl, e⟩ | ⟨rfl, e⟩ <;> simp [e] at k ⊢ <;>
    nlinarith [boost_pos ((letterOf b c + 1) / 2) a, odd_pos ω a 56]

lemma ker_mono {s t} (hs : Pos s) (ht : Pos t) (h : ∀ i, 0 ≤ (σ • (t - s)) i) (k) : σ * ker k e₂ s ≤ σ * ker k e₂ t := by
  simp only [ker, avg, ker₀, mul_expect, mirror_e₂]
  --> ⊢ 𝔼 i, 𝔼 i_1, 𝔼 i_2, σ * log (Dm i_2 *ᵥ e₂ ⬝ᵥ word k i *ᵥ s) ≤ 𝔼 i, 𝔼 i_1, 𝔼 i_2, σ * log (Dm i_2 *ᵥ e₂ ⬝ᵥ word k i *ᵥ t)
  refine expect_le_expect fun w _ => expect_le_expect fun _ _ => expect_le_expect fun x _ => ?_
  --> w : Fin k → Fin 4;  x✝³ : w ∈ univ;  x✝² : Fin 2;  x✝¹ : x✝² ∈ univ;  x : Fin 4;  x✝ : x ∈ univ
  --> ⊢ σ * log (Dm x *ᵥ e₂ ⬝ᵥ word k w *ᵥ s) ≤ σ * log (Dm x *ᵥ e₂ ⬝ᵥ word k w *ᵥ t)
  have := dot_nonneg (pos_e₂.D x).1 ((word_word k w).entries h).1
  --> this : 0 ≤ Dm x *ᵥ e₂ ⬝ᵥ word k w *ᵥ σ • (t - s)
  rcases hσ with ⟨rfl, -⟩ | ⟨rfl, -⟩ <;> simp [mulVec_sub] at this ⊢ <;>
    exact log_le_log ((pos_e₂.D x).dot ((word_word k w).pos ‹_›)) this

lemma meanLog_le (k n : ℕ) : σ * (meanLog (n + 2 + 2 * k) + log 2) ≤ 𝔼 ω : Fin n → Bool, σ * ker k e₂ (cut ω) := by
  induction k generalizing n with
  | zero =>
    --> ⊢ σ * (meanLog (n + 2 + 2 * 0) + log 2) ≤ 𝔼 ω, σ * ker 0 e₂ (cut ω)
    rw [meanLog_eq, ← Fintype.expect_const (ι := Fin (n + 2) → Bool) (log 2), ← expect_add_distrib]
    --> ⊢ σ * 𝔼 i, (log (from_ i 0) + log 2) ≤ 𝔼 ω, σ * ker 0 e₂ (cut ω)
    simp only [ker, avg_zero, ker₀, mirror_e₂, Fintype.expect_const, mul_expect]
    --> ⊢ 𝔼 i, σ * (log (from_ i 0) + log 2) ≤ 𝔼 i, 𝔼 i_1, σ * log (Dm i_1 *ᵥ e₂ ⬝ᵥ 1 *ᵥ cut i)
    refine expect_letter _ _ fun b c ω => le_of_eq (congrArg _ ?_)
    --> b c : Bool;  ω : Fin n → Bool
    --> ⊢ log (from_ (Fin.cons b (Fin.cons c ω)) 0) + log 2 = log (Dm (letterOf b c) *ᵥ e₂ ⬝ᵥ 1 *ᵥ cut ω)
    have := from_two b c ω 0 0
    --> this : from_ (Fin.cons b (Fin.cons c ω)) ((1 - 2 * ↑↑0) * (2 * ↑0)) = (boost ((↑(letterOf b c) + 1) / 2) ↑0 * odd ω 0 0 + if 0 = 0 then boost ((↑(letterOf b c) + 1) / 2) ↑(0 + 1) * odd ω (0 + 1) 0 else boost ((↑(letterOf b c) + 1) / 2) ↑0 * odd ω 0 (0 - 1)) / 2
    simp at this
    --> this : from_ (Fin.cons b (Fin.cons c ω)) 0 = (boost ((↑(letterOf b c) + 1) / 2) 0 * odd ω 0 0 + boost ((↑(letterOf b c) + 1) / 2) 1 * odd ω 1 0) / 2
    rw [← log_mul (from_pos ..).ne' two_ne_zero, this]; /-> ⊢ log ((boost ((↑(letterOf b c) + 1) / 2) 0 * odd ω 0 0 + boost ((↑(letterOf b c) + 1) / 2) 1 * odd ω 1 0) / 2 * 2) = … -/ simp [D_dot, e₂_dot, D_apply, cut]
  | succ k ih =>
    --> ih : ∀ (n : ℕ), σ * (meanLog (n + 2 + 2 * k) + log 2) ≤ 𝔼 ω, σ * ker k e₂ (cut ω)
    --> ⊢ σ * (meanLog (n + 2 + 2 * (k + 1)) + log 2) ≤ 𝔼 ω, σ * ker (k + 1) e₂ (cut ω)
    grw [show n + 2 + 2 * (k + 1) = n + 2 + 2 + 2 * k by ring, ih, ← markov_ker]
    --> ⊢ 𝔼 ω, σ * ker k e₂ (cut ω) ≤ 𝔼 ω, σ * markov (ker k e₂) (cut ω)
    simp only [markov, mul_expect]
    --> ⊢ 𝔼 ω, σ * ker k e₂ (cut ω) ≤ 𝔼 ω, 𝔼 i, σ * ker k e₂ (Am i *ᵥ cut ω)
    exact expect_letter _ _ fun b c ω => ker_mono hσ (cut_pos _) ((Word.letter _).pos (cut_pos _)) (cut_two hσ b c ω) k

lemma Rate.eventually {m d E b} (h : Rate m d E) (cmp : Comparable) (m0 : 0 < m) (hb : σ * d + E ≤ σ * (2 * m * b))
    {c} (hc : σ * b < c) : ∀ᶠ n in atTop, σ * (meanLog n / n) ≤ c := by
  obtain ⟨C, h⟩ := h
  --> C : ℝ;  h : ∀ (n : ℕ), |m * ker n e₂ e₂ - ↑n * d| ≤ ↑n * E + C
  choose K hK using fun n (ω : Fin n → Bool) => cmp _ _ pos_e₂ (cut_pos ω)
  --> K : (n : ℕ) → (Fin n → Bool) → ℝ
  --> hK : ∀ (n : ℕ) (ω : Fin n → Bool) (n_1 : ℕ), |ker n_1 e₂ (cut ω) - ker n_1 e₂ e₂| ≤ K n ω
  have s (x) : σ * x ≤ |x| := by rcases hσ with ⟨rfl, -⟩ | ⟨rfl, -⟩ <;> simp [le_abs_self, neg_le_abs]
  have a (r : ℕ) : ∃ C, ∀ k, σ * meanLog (r + 2 + 2 * k) ≤ σ * b * (r + 2 + 2 * k : ℕ) + C := by
    refine ⟨C / m + (𝔼 ω, K r ω) - σ * log 2 - σ * b * (r + 2), fun k => ?_⟩
    --> k : ℕ
    --> ⊢ σ * meanLog (r + 2 + 2 * k) ≤ σ * b * ↑(r + 2 + 2 * k) + (C / m + 𝔼 ω, K r ω - σ * log 2 - σ * b * (↑r + 2))
    have : σ * ker k e₂ e₂ - σ * b * (2 * k) ≤ C / m := by
      rw [le_div_iff₀ m0]; /-> ⊢ (σ * ker k e₂ e₂ - σ * b * (2 * ↑k)) * m ≤ C -/ linear_combination (s _).trans (h k) + (k : ℝ) * hb
    have := (meanLog_le hσ k r).trans (expect_le_expect (g := fun ω => σ * b * (2 * k) + C / m + K r ω)
      fun ω _ => by linarith [(s _).trans (hK r ω k)])
    --> this : σ * (meanLog (r + 2 + 2 * k) + log 2) ≤ 𝔼 i, (σ * b * (2 * ↑k) + C / m + K r i)
    simp [expect_add_distrib] at this ⊢; /-> this : σ * (meanLog (r + 2 + 2 * k) + log 2) ≤ σ * b * (2 * ↑k) + C / m + 𝔼 i, K r i  ⊢ σ * meanLog (r + 2 + 2 * k) ≤ σ * b * (↑r + 2 + 2 * ↑k) + (C / m + 𝔼 ω, K r ω - σ * log 2 - σ * b * (↑r + 2)) -/ linarith
  choose D hD using a
  --> D : ℕ → ℝ;  hD : ∀ (r k : ℕ), σ * meanLog (r + 2 + 2 * k) ≤ σ * b * ↑(r + 2 + 2 * k) + D r
  filter_upwards [(tendsto_const_div_atTop_nhds_zero_nat (max (D 0) (D 1))).eventually_le_const (sub_pos.2 hc),
    eventually_ge_atTop 2] with n h1 h2
  --> n : ℕ;  h1 : max (D 0) (D 1) / ↑n ≤ c - σ * b;  h2 : 2 ≤ n
  have h3 := hD (n % 2) (n / 2 - 1)
  --> h3 : σ * meanLog (n % 2 + 2 + 2 * (n / 2 - 1)) ≤ σ * b * ↑(n % 2 + 2 + 2 * (n / 2 - 1)) + D (n % 2)
  rw [show n % 2 + 2 + 2 * (n / 2 - 1) = n by omega] at h3
  --> h3 : σ * meanLog n ≤ σ * b * ↑n + D (n % 2)
  rw [← mul_div_assoc]; rw [div_le_iff₀ (by positivity)] at h1 ⊢
  --> h1 : max (D 0) (D 1) ≤ (c - σ * b) * ↑n  ⊢ σ * meanLog n ≤ c * ↑n
  rcases n.mod_two_eq_zero_or_one with e | e <;> rw [e] at h3 <;> linarith [max_le_iff.1 h1]

theorem Rate.value {m d E b} (h : Rate m d E) (cmp : Comparable) (m0 : 0 < m) (hb : σ * d + E ≤ σ * (2 * m * b)) :
    σ * value ≤ σ * b := by
  have k {c} := h.eventually hσ cmp m0 hb (c := c)
  --> k : ∀ {c : ℝ}, σ * b < c → ∀ᶠ (n : ℕ) in atTop, σ * (meanLog n / ↑n) ≤ c
  have a (n) := abs_le.1 (meanLog_abs n)
  --> a : ∀ (n : ℕ), -1 ≤ meanLog n / ↑n ∧ meanLog n / ↑n ≤ 1
  refine le_of_forall_gt_imp_ge_of_dense fun c hc => ?_
  --> c : ℝ;  hc : σ * b < c  ⊢ σ * _root_.value ≤ c
  replace k := k hc
  --> k : ∀ᶠ (n : ℕ) in atTop, σ * (meanLog n / ↑n) ≤ c
  rcases hσ with ⟨rfl, -⟩ | ⟨rfl, -⟩ <;> simp only [neg_mul, one_mul, neg_le (b := c)] at k ⊢
  --> hb : 1 * d + E ≤ 1 * (2 * m * b);  hc : 1 * b < c;  k : ∀ᶠ (n : ℕ) in atTop, meanLog n / ↑n ≤ c
  --> ⊢ _root_.value ≤ c
  · exact limsup_le_of_le (isCoboundedUnder_le_of_le _ fun n => (a n).1) k
  --> hb : -1 * d + E ≤ -1 * (2 * m * b);  hc : -1 * b < c;  k : ∀ᶠ (n : ℕ) in atTop, -c ≤ meanLog n / ↑n
  --> ⊢ -c ≤ _root_.value
  · exact le_limsup_of_frequently_le k.frequently (isBoundedUnder_of ⟨1, fun n => (a n).2⟩)

end Copolymer
end
end

section -- C.Main






/-! The main term, and the bound. -/

noncomputable section
namespace Copolymer
open Finset Real Matrix Numerics

def direction (k : ℕ) : ℝ := 2 * k - 1
def pairTerm (i j : ℕ) : ℝ := 32 * (ker 1 (lowered (NODES + i)) (lowered (NODES + j)) - ker 0 (lowered (NODES + i)) (lowered (NODES + j))) - BIAS

lemma ker_zero (s t) : ker 0 s t = (∑ o, logs (half o s ⬝ᵥ half 0 t) 0 0 (half (1 + o) s ⬝ᵥ half 1 t) 1) / 8 := by
  simp [ker, ker₀, logs, mixed, dot_half, half_D, Fintype.expect_eq_sum_div_card, show boost 1 = 1 from rfl]; ring

lemma ker_one (s t) : ker 1 s t = (∑ o, ∑ y : Fin 4, logs (half o s ⬝ᵥ Jm *ᵥ half 0 t) (s (o, 0) * t (1, 0) / 4)
    (s (1 + o, 0) * t (0, 0) / 4) (half (1 + o) s ⬝ᵥ Jm *ᵥ half 1 t) ((y + 1) / 2)) / 32 := by
  rw [sum_comm]
  --> ⊢ ker 1 s t = (∑ y, ∑ x, logs ((half x) s ⬝ᵥ Jm *ᵥ (half 0) t) (s (x, 0) * t (1, 0) / 4) (s (1 + x, 0) * t (0, 0) / 4) ((half (1 + x)) s ⬝ᵥ Jm *ᵥ (half 1) t) ((↑y + 1) / 2)) / 32
  simp only [ker, ker₀, avg_succ, avg_zero, logs, Fintype.expect_eq_sum_div_card, ← sum_div, div_div]
  --> ⊢ (∑ i, ∑ i_1, ∑ x, log (Dm x *ᵥ (mirror i_1) s ⬝ᵥ (Am i * 1) *ᵥ t)) / (↑(Fintype.card (Fin 4)) * ↑(Fintype.card (Fin 2)) * ↑(Fintype.card (Fin 4))) = (∑ y, ∑ x, ∑ x_1, log (mixed ((half x) s ⬝ᵥ Jm *ᵥ (half 0) t) (s (x, 0) * t (1, 0) / 4) (s (1 + x, 0) * t (0, 0) / 4) … ((↑x_1 + 1) / 2) ((↑y + 1) / 2))) / 32
  congr! 5
  --> x✝² : Fin 4;  a✝² : x✝² ∈ univ;  x✝¹ : Fin 2;  a✝¹ : x✝¹ ∈ univ;  x✝ : Fin 4;  a✝ : x✝ ∈ univ
  --> ⊢ Dm x✝ *ᵥ (mirror x✝¹) s ⬝ᵥ (Am x✝² * 1) *ᵥ t = mixed ((half x✝¹) s ⬝ᵥ Jm *ᵥ (half 0) t) (s (x✝¹, 0) * t (1, 0) / 4) (s (1 + x✝¹, 0) * t (0, 0) / 4) ((half (1 + x✝¹)) s ⬝ᵥ Jm *ᵥ (half 1) t) ((↑x✝ + 1) / 2) ((↑x✝² + 1) / 2)
  · simp [mixed, dot_half, half_D, A_mulVec, -mulVec_mulVec, mulVec_smul, half_T, D_apply, dotProduct_comm _ e₀]; ring
  --> ⊢ ↑(Fintype.card (Fin 4)) * ↑(Fintype.card (Fin 2)) * ↑(Fintype.card (Fin 4)) = 32
  · norm_num

namespace Ok
variable (ok : Ok) {k i j n e x l y m z o : ℕ} {α γ : ℝ}

/-- The three accumulators and their exponent stand for `exp v`. -/
def Holds (k e x l y m z o : ℕ) (v : ℝ) : Prop :=
  ∃ α γ, Dir k (widen x l * (widen y m * widen y m)) (exp α) ∧ Dir (1 - k) (widen z o) (exp γ) ∧ v = α - 4 * γ + (96 - e) * log 2

lemma Holds.le {v} (h : Holds k e x l y m z o v) (hk : k ≤ 1) (ne : finish e x l y m z o ≠ 0) : direction k * v ≤ direction k * finish e x l y m z o := by
  obtain ⟨α, γ, ⟨-, -, a⟩, ⟨-, -, b⟩, rfl⟩ := h
  --> α γ : ℝ
  --> a : (k = 0 → widen x l * (widen y m * widen y m) ≤ rexp α) ∧ (k = 1 → rexp α ≤ widen x l * (widen y m * widen y m))
  --> b : (1 - k = 0 → widen z o ≤ rexp γ) ∧ (1 - k = 1 → rexp γ ≤ widen z o)
  --> ⊢ direction k * (α - 4 * γ + (96 - ↑e) * log 2) ≤ direction k * finish e x l y m z o
  have c := (ite_ne_right_iff.1 ne).1
  --> c : 0 < x ∧ 0 < y ∧ 0 < z ∧ 0 < e
  rw [finish, if_pos c, LOG2, show widen x l * (widen y m / widen z o ^ 2) ^ 2 = widen x l * (widen y m * widen y m) / widen z o ^ 4 by ring]
  --> ⊢ … ≤ direction k * (log (widen x l * (widen y m * widen y m) / widen z o ^ 4) + (96 - ↑e) * log 2)
  obtain ⟨_, _, _, -⟩ := c
  --> left✝² : 0 < x;  left✝¹ : 0 < y;  left✝ : 0 < z
  obtain ⟨p, q⟩ : 0 < widen x l * (widen y m * widen y m) ∧ 0 < widen z o := by unfold widen; /-> ⊢ 0 < (↑x * 4294967296 + ↑(l % 4294967296)) * ((↑y * 4294967296 + ↑(m % 4294967296)) * (↑y * 4294967296 + ↑(m % 4294967296))) ∧ 0 < ↑z * 4294967296 + ↑(o % 4294967296) -/ constructor <;> positivity
  rw [log_div p.ne' (by positivity), log_pow]
  --> ⊢ … ≤ direction k * (log (widen x l * (widen y m * widen y m)) - ↑4 * log (widen z o) + (96 - ↑e) * log 2)
  rw [← log_le_iff_le_exp (by assumption), ← le_log_iff_exp_le (by assumption)] at a b
  --> a : (k = 0 → log (widen x l * (widen y m * widen y m)) ≤ α) ∧ (k = 1 → α ≤ log (widen x l * (widen y m * widen y m)))
  --> b : (1 - k = 0 → log (widen z o) ≤ γ) ∧ (1 - k = 1 → γ ≤ log (widen z o))
  interval_cases k <;> norm_num [direction] at a b ⊢ <;> linarith

include ok

lemma visit {v e' x' l' y' m' z' o'} (hi : i < POINTS) (hj : j < POINTS) (h : Holds k e x l y m z o v)
    (g : Is.visit k (1 - k) i j e x l y m z o e' x' l' y' m' z' o') (ne : 0 < e') : Holds k e' x' l' y' m' z' o' (v + pairTerm i j) := by
  obtain ⟨α, γ, X, Z, rfl⟩ := h
  --> α γ : ℝ;  X : Dir k (widen x l * (widen y m * widen y m)) (rexp α)
  --> Z : Dir (1 - k) (widen z o) (rexp γ)
  --> ⊢ Holds k e' x' l' y' m' z' o' (α - 4 * γ + (96 - ↑e) * log 2 + pairTerm i j)
  obtain ⟨hs, ht, n, m, p, q, -, a, s1, s2, b, s, t, c0, c1, c2, c3, l1, l2, he⟩ := g
  --> X : Dir k (widen x l * (widen y m✝ * widen y m✝)) (rexp α);  hs : s✝ = max (i * 120 + 17467) 17467
  --> ht : t✝ = max (j * 120 + 17527) 17467;  n : Is.fetch s✝ 0 0 n0✝ n1✝;  m : Is.fetch t✝ 0 0 m0✝ m1✝
  --> p : Is.tails i j 0 n0✝ n1✝ m0✝ m1✝ p0✝ p1✝ p2✝ p3✝
  --> q : Is.tails i j 1 n0✝ n1✝ m0✝ m1✝ q0✝ q1✝ q2✝ q3✝
  --> a : Is.dots s✝ t✝ 0 p0✝ p1✝ p2✝ p3✝ a0✝ a1✝ a2✝ a3✝;  s1 : Is.short (1 - k) z o a0✝ a3✝ z1✝ o1✝ e1✝
  --> s2 : Is.short (1 - k) z1✝ o1✝ a2✝ a1✝ z' o' e2✝;  b : Is.dots s✝ t✝ 1 q0✝ q1✝ q2✝ q3✝ b0✝ b1✝ b2✝ b3✝
  --> s : Is.fetch s✝ 0 1 s0✝ s1✝;  t : Is.fetch t✝ 0 1 t0✝ t1✝
  --> c0 : c0✝ = s0✝ % 4294967296 * (t0✝ % 4294967296);  c1 : c1✝ = s0✝ % 4294967296 * (t1✝ % 4294967296)
  --> c2 : c2✝ = s1✝ % 4294967296 * (t0✝ % 4294967296);  c3 : c3✝ = s1✝ % 4294967296 * (t1✝ % 4294967296)
  --> l1 : Is.long k x l y m✝ (b0✝ + c0✝) c1✝ c2✝ (b3✝ + c3✝) x1✝ l1✝ y1✝ w1✝ e3✝
  --> l2 : Is.long k x1✝ l1✝ y1✝ w1✝ (b2✝ + c2✝) c3✝ c0✝ (b1✝ + c1✝) x' l' y' m' e4✝
  --> he : e' = if 0 < min (min (min a0✝ a1✝) (min a2✝ a3✝)) (min (min b0✝ b1✝) (min b2✝ b3✝)) then e + (e4✝ + (e3✝ + (1024 - 4 * (e1✝ + e2✝)))) else 0
  obtain rfl : _ = address i 0 := hs.trans (by unfold address HEAD; /-> ⊢ max (i * 120 + 17467) 17467 = 17407 + (4 * 13 + 8) * (2 * i + 0 + 1) -/ omega)
  --> hs : address i 0 = max (i * 120 + 17467) 17467;  n : Is.fetch (address i 0) 0 0 n0✝ n1✝
  --> a : Is.dots (address i 0) t✝ 0 p0✝ p1✝ p2✝ p3✝ a0✝ a1✝ a2✝ a3✝
  --> b : Is.dots (address i 0) t✝ 1 q0✝ q1✝ q2✝ q3✝ b0✝ b1✝ b2✝ b3✝
  --> s : Is.fetch (address i 0) 0 1 s0✝ s1✝
  obtain rfl : _ = address j 1 := ht.trans (by unfold address HEAD; /-> ⊢ max (j * 120 + 17527) 17467 = 17407 + (4 * 13 + 8) * (2 * j + 1 + 1) -/ omega)
  --> ht : address j 1 = max (j * 120 + 17527) 17467;  m : Is.fetch (address j 1) 0 0 m0✝ m1✝
  --> t : Is.fetch (address j 1) 0 1 t0✝ t1✝
  --> a : Is.dots (address i 0) (address j 1) 0 p0✝ p1✝ p2✝ p3✝ a0✝ a1✝ a2✝ a3✝
  --> b : Is.dots (address i 0) (address j 1) 1 q0✝ q1✝ q2✝ q3✝ b0✝ b1✝ b2✝ b3✝
  obtain ⟨a0, a1, a2, a3⟩ := a.spec ok (by omega) p n m
  --> a0 : a0✝ = computed (i * 4 + (2 * 0 + 0)) (j * 4 + (2 * 0 + 0))
  --> a1 : a1✝ = computed (i * 4 + (2 * 0 + 0)) (j * 4 + (2 * 1 + 0))
  --> a2 : a2✝ = computed (i * 4 + (2 * 1 + 0)) (j * 4 + (2 * 0 + 0))
  --> a3 : a3✝ = computed (i * 4 + (2 * 1 + 0)) (j * 4 + (2 * 1 + 0))
  obtain ⟨b0, b1, b2, b3⟩ := b.spec ok (by omega) q n m
  --> b0 : b0✝ = computed (i * 4 + (2 * 0 + 1)) (j * 4 + (2 * 0 + 1))
  --> b1 : b1✝ = computed (i * 4 + (2 * 0 + 1)) (j * 4 + (2 * 1 + 1))
  --> b2 : b2✝ = computed (i * 4 + (2 * 1 + 1)) (j * 4 + (2 * 0 + 1))
  --> b3 : b3✝ = computed (i * 4 + (2 * 1 + 1)) (j * 4 + (2 * 1 + 1))
  have P := ok.products hi hj
  beta_reduce at *
  simp only [Fin.forall_fin_two, Fin.val_zero, Fin.val_one, ← s.spec.1, ← s.spec.2, ← t.spec.1, ← t.spec.2,
    ← a0, ← a1, ← a2, ← a3, ← b0, ← b1, ← b2, ← b3, ← c0, ← c1, ← c2, ← c3] at P
  have pos := (ite_ne_right_iff.1 (he ▸ ne.ne')).1
  --> pos : 0 < min (min (min a0✝ a1✝) (min a2✝ a3✝)) (min (min b0✝ b1✝) (min b2✝ b3✝))
  rw [if_pos pos] at he; simp only [lt_min_iff] at pos; simp only [pos, forall_const] at P
  --> he : e' = e + (e4✝ + (e3✝ + (1024 - 4 * (e1✝ + e2✝))))
  --> pos : ((0 < a0✝ ∧ 0 < a1✝) ∧ 0 < a2✝ ∧ 0 < a3✝) ∧ (0 < b0✝ ∧ 0 < b1✝) ∧ 0 < b2✝ ∧ 0 < b3✝
  obtain ⟨Z, _⟩ := s1.dir ok Z (by omega)
  --> Z : Dir (1 - k) (widen z1✝ o1✝) (rexp (γ + logs (2 ^ 60 * ↑a0✝) (2 ^ 60 * 0) (2 ^ 60 * 0) (2 ^ 60 * ↑a3✝) 1 + log (2 ^ e1✝ / (MINUS * 2 ^ 498))))
  --> right✝ : e1✝ < 128
  obtain ⟨Z, _⟩ := s2.dir ok Z (by omega)
  --> Z : Dir (1 - k) (widen z' o') (rexp (… + log (2 ^ e1✝ / (MINUS * 2 ^ 498)) + logs (2 ^ 60 * ↑a2✝) (2 ^ 60 * 0) (2 ^ 60 * 0) (2 ^ 60 * ↑a1✝) 1 + log (2 ^ e2✝ / (MINUS * 2 ^ 498))))
  --> right✝ : e2✝ < 128
  refine ⟨_, _, l2.dir ok (l1.dir ok X (by omega)) (by omega), Z, ?_⟩
  obtain ⟨_, _⟩ := minus_pos
  --> left✝ : 0 < MINUS;  right✝ : 0 < PLUS  ⊢ (long)
  rw [he, Nat.cast_add e, Nat.cast_add _ (_ + _), Nat.cast_add _ (_ - _), Nat.cast_sub (by omega)]
  simp only [pairTerm, ker_zero, ker_one, Fin.sum_univ_two, add_zero, Fin.reduceAdd, P, BIAS, LOG2, mul_zero]
  simp (disch := positivity) only [log_div, log_mul, log_pow]
  push_cast; ring

lemma run_spec {v} {run : ℕ → ℕ → ℕ → ℕ → ℕ → ℕ → ℕ → ℕ → ℕ → ℕ → ℝ} (hk : k ≤ 1)
    (g : ∀ n e x l y m z o, ∃ e' x' l' y' m' z' o', Is.visit k (1 - k) i (j + n) e x l y m z o e' x' l' y' m' z' o' ∧
      run i j n e x l y m z o = if min n e' = 0 then finish e' x' l' y' m' z' o' else run i j (n - 1) e' x' l' y' m' z' o')
    (hi : i < POINTS) (hj : j + n < POINTS) (h : Holds k e x l y m z o v) (ne : run i j n e x l y m z o ≠ 0) :
    direction k * (v + ∑ k ∈ range (n + 1), pairTerm i (j + k)) ≤ direction k * run i j n e x l y m z o := by
  induction n using Nat.strong_induction_on generalizing e x l y m z o v with | _ n ih
  --> ih : ∀ m < n, ∀ {e x l y m_1 z o : ℕ} {v : ℝ}, j + m < POINTS → Holds k e x l y m_1 z o v → run i j m e x l y m_1 z o ≠ 0 → direction k * (v + ∑ k ∈ range (m + 1), pairTerm i (j + k)) ≤ direction k * run i j m e x l y m_1 z o
  obtain ⟨e', _, _, _, _, _, _, call, eq⟩ := g n e x l y m z o
  --> e' : ℕ;  call : Is.visit k (1 - k) i (j + n) e x l y m z o e' w✝⁵ w✝⁴ w✝³ w✝² w✝¹ w✝
  --> eq : run i j n e x l y m z o = if min n e' = 0 then finish e' w✝⁵ w✝⁴ w✝³ w✝² w✝¹ w✝ else run i j (n - 1) e' w✝⁵ w✝⁴ w✝³ w✝² w✝¹ w✝
  rw [eq] at ne ⊢
  --> ne : (if min n e' = 0 then finish e' w✝⁵ w✝⁴ w✝³ w✝² w✝¹ w✝ else run i j (n - 1) e' w✝⁵ w✝⁴ w✝³ w✝² w✝¹ w✝) ≠ 0
  --> ⊢ … ≤ direction k * if min n e' = 0 then finish e' w✝⁵ w✝⁴ w✝³ w✝² w✝¹ w✝ else run i j (n - 1) e' w✝⁵ w✝⁴ w✝³ w✝² w✝¹ w✝
  have p : 0 < e' := Nat.pos_of_ne_zero fun h => by simp [h, finish] at ne
  have h := ok.visit hi hj h call p
  --> h : Holds k e' w✝⁵ w✝⁴ w✝³ w✝² w✝¹ w✝ (v + pairTerm i (j + n))
  rw [sum_range_succ_comm, ← add_assoc]
  --> ⊢ direction k * (v + pairTerm i (j + n) + ∑ x ∈ range n, pairTerm i (j + x)) ≤ …
  rcases n with _ | n
  --> ih : ∀ m < 0, ∀ {e x l y m_1 z o : ℕ} {v : ℝ}, j + m < POINTS → Holds k e x l y m_1 z o v → run i j m e x l y m_1 z o ≠ 0 → direction k * (v + ∑ k ∈ range (m + 1), pairTerm i (j + k)) ≤ direction k * run i j m e x l y m_1 z o
  --> hj : j + 0 < POINTS
  --> ne : (if min 0 e' = 0 then finish e' w✝⁵ w✝⁴ w✝³ w✝² w✝¹ w✝ else run i j (0 - 1) e' w✝⁵ w✝⁴ w✝³ w✝² w✝¹ w✝) ≠ 0
  --> call : Is.visit k (1 - k) i (j + 0) e x l y m z o e' w✝⁵ w✝⁴ w✝³ w✝² w✝¹ w✝
  --> eq : run i j 0 e x l y m z o = if min 0 e' = 0 then finish e' w✝⁵ w✝⁴ w✝³ w✝² w✝¹ w✝ else run i j (0 - 1) e' w✝⁵ w✝⁴ w✝³ w✝² w✝¹ w✝
  --> h : Holds k e' w✝⁵ w✝⁴ w✝³ w✝² w✝¹ w✝ (v + pairTerm i (j + 0))
  --> ⊢ direction k * (v + pairTerm i (j + 0) + ∑ x ∈ range 0, pairTerm i (j + x)) ≤ direction k * if min 0 e' = 0 then finish e' w✝⁵ w✝⁴ w✝³ w✝² w✝¹ w✝ else run i j (0 - 1) e' w✝⁵ w✝⁴ w✝³ w✝² w✝¹ w✝
  · rw [if_pos (by simp)] at ne ⊢; /-> ne : finish e' w✝⁵ w✝⁴ w✝³ w✝² w✝¹ w✝ ≠ 0  ⊢ … ≤ direction k * finish e' w✝⁵ w✝⁴ w✝³ w✝² w✝¹ w✝ -/ simpa using h.le hk ne
  --> ih : ∀ m < n + 1, …;  hj : j + (n + 1) < POINTS
  --> ne : (if min (n + 1) e' = 0 then finish e' w✝⁵ w✝⁴ w✝³ w✝² w✝¹ w✝ else run i j (n + 1 - 1) e' w✝⁵ w✝⁴ w✝³ w✝² w✝¹ w✝) ≠ 0
  --> call : Is.visit k (1 - k) i (j + (n + 1)) e x l y m z o e' w✝⁵ w✝⁴ w✝³ w✝² w✝¹ w✝
  --> eq : run i j (n + 1) e x l y m z o = if min (n + 1) e' = 0 then finish e' w✝⁵ w✝⁴ w✝³ w✝² w✝¹ w✝ else run i j (n + 1 - 1) e' w✝⁵ w✝⁴ w✝³ w✝² w✝¹ w✝
  --> h : Holds k e' w✝⁵ w✝⁴ w✝³ w✝² w✝¹ w✝ (v + pairTerm i (j + (n + 1)))
  --> ⊢ direction k * (v + pairTerm i (j + (n + 1)) + ∑ x ∈ range (n + 1), pairTerm i (j + x)) ≤ direction k * if min (n + 1) e' = 0 then finish e' w✝⁵ w✝⁴ w✝³ w✝² w✝¹ w✝ else run i j (n + 1 - 1) e' w✝⁵ w✝⁴ w✝³ w✝² w✝¹ w✝
  rw [if_neg (by omega), Nat.add_sub_cancel] at ne ⊢
  --> ne : run i j n e' w✝⁵ w✝⁴ w✝³ w✝² w✝¹ w✝ ≠ 0  ⊢ … ≤ direction k * run i j n e' w✝⁵ w✝⁴ w✝³ w✝² w✝¹ w✝
  exact ih n (by omega) (by omega) h ne

lemma group_spec {a b} (lt : a < b) (hb : b ≤ POINTS) (same : ∀ n < b - a, mass (NODES + (a + n)) = mass (NODES + a)) (ne : group a b ≠ 0) :
    letI Q (n) := ∑ i ∈ range n, ∑ j ∈ range n, mass (NODES + i) * mass (NODES + j) * pairTerm i j
    direction up * (Q b - Q a) ≤ direction up * (mass (NODES + a) * group a b) := by
  unfold group at ne ⊢; dsimp only at ne ⊢
  have c := (ite_ne_right_iff.1 ne).1
  --> c : ∀ i < b, (if negative i = negative a then run i a (b - a - 1) 1 9223372036854775808 0 9223372036854775808 0 9223372036854775808 0 else contrary i a (b - a - 1) 1 9223372036854775808 0 9223372036854775808 0 9223372036854775808 0) < 0
  --> ⊢ (long)
  obtain ⟨n, rfl⟩ := Nat.exists_eq_add_of_le lt.le
  --> n : ℕ;  lt : a < a + n;  hb : a + n ≤ POINTS
  --> same : ∀ n_1 < a + n - a, mass (NODES + (a + n_1)) = mass (NODES + a)
  --> c : ∀ i < a + n, (if negative i = negative a then run i a (a + n - a - 1) 1 9223372036854775808 0 9223372036854775808 0 9223372036854775808 0 else contrary i a (a + n - a - 1) 1 9223372036854775808 0 9223372036854775808 0 9223372036854775808 0) < 0
  --> ⊢ (long)
  have e (f : ℕ → ℕ → ℝ) (h : ∀ i j, f i j = f j i) : ∑ i ∈ range (a + n), ∑ j ∈ range (a + n), f i j - ∑ i ∈ range a, ∑ j ∈ range a, f i j =
      ∑ i ∈ range (a + n), (if i < a then 2 else 1) * ∑ j ∈ range n, f i (a + j) := by
    have : ∑ i ∈ range n, ∑ j ∈ range a, f (a + i) j = ∑ j ∈ range a, ∑ i ∈ range n, f j (a + i) := sum_comm.trans (by congr! 2; /-> a✝¹ : x✝¹ ∈ range a;  a✝ : x✝ ∈ range n  ⊢ f (a + x✝) x✝¹ = f x✝¹ (a + x✝) -/ apply h)
    simp only [sum_range_add, mul_add, sum_add_distrib, this]
    --> ⊢ ∑ x ∈ range a, ∑ j ∈ range a, f x j + ∑ j ∈ range a, ∑ i ∈ range n, f j (a + i) + (∑ j ∈ range a, ∑ i ∈ range n, f j (a + i) + ∑ x ∈ range n, ∑ i ∈ range n, f (a + x) (a + i)) - ∑ x ∈ range a, ∑ j ∈ range a, f x j = ∑ i ∈ range a, … + ∑ x ∈ range n, (if a + x < a then 2 else 1) * ∑ j ∈ range n, f (a + x) (a + j)
    simp [sum_range (n := a), ← mul_sum]; /-> ⊢ ∑ i, ∑ i_1, f ↑i ↑i_1 + ∑ i, ∑ i_1 ∈ range n, f (↑i) (a + i_1) + (∑ i, ∑ i_1 ∈ range n, f (↑i) (a + i_1) + …) - ∑ i, ∑ i_1, f ↑i ↑i_1 = 2 * ∑ i, ∑ i_1 ∈ range n, f (↑i) (a + i_1) + ∑ x ∈ range n, ∑ i ∈ range n, f (a + x) (a + i) -/ ring
  rw [if_pos c, e _ fun i j => by simp only [pairTerm, ker_symm _ (lowered (NODES + i)), mul_comm (mass (NODES + i))], mul_sum, mul_sum, mul_sum]
  refine sum_le_sum fun i hi => ?_
  --> i : ℕ;  hi : i ∈ range (a + n)  ⊢ (long)
  rw [mem_range] at hi
  --> hi : i < a + n  ⊢ (long)
  have w : widen 9223372036854775808 0 = 2 ^ 95 := by norm_num [widen]
  have h {k} : Holds k 1 9223372036854775808 0 9223372036854775808 0 9223372036854775808 0 0 :=
    ⟨log (2 ^ 285), log (2 ^ 95), by rw [w, exp_log (by simp), ← pow_add, ← pow_add]; /-> k : ℕ  ⊢ Dir k (2 ^ (95 + (95 + 95))) (2 ^ 285) -/ exact .refl,
      by rw [w, exp_log (by simp)]; exact .refl, by rw [log_pow, log_pow]; push_cast; /-> k : ℕ  ⊢ 0 = 285 * log 2 - 4 * (95 * log 2) + (96 - 1) * log 2 -/ ring⟩
  have r := ok.run_spec (run := run) (i := i) (j := a) (n := a + n - a - 1) ok.sizes.1
    (by intros; exact (open_run ..).elim fun E => ⟨_, _, _, _, _, _, _, E.call, E.out_eq⟩) (by omega) (by omega) h
  --> r : run i a (a + n - a - 1) 1 9223372036854775808 0 9223372036854775808 0 9223372036854775808 0 ≠ 0 → direction up * (0 + ∑ k ∈ range (a + n - a - 1 + 1), pairTerm i (a + k)) ≤ direction up * run i a (a + n - a - 1) 1 9223372036854775808 0 9223372036854775808 0 9223372036854775808 0
  --> ⊢ (long)
  have s := ok.run_spec (run := contrary) (i := i) (j := a) (n := a + n - a - 1) (Nat.sub_le 1 up)
    (by intros; exact (open_contrary ..).elim fun E => ⟨_, _, _, _, _, _, _, E.call, E.out_eq⟩) (by omega) (by omega) h
  --> s : contrary i a (a + n - a - 1) 1 9223372036854775808 0 9223372036854775808 0 9223372036854775808 0 ≠ 0 → direction (1 - up) * (0 + ∑ k ∈ range (a + n - a - 1 + 1), pairTerm i (a + k)) ≤ direction (1 - up) * contrary i a (a + n - a - 1) 1 9223372036854775808 0 9223372036854775808 0 9223372036854775808 0
  --> ⊢ (long)
  rw [show range (a + n - a - 1 + 1) = range n from congrArg _ (by omega)] at r s
  --> r : … → direction up * (0 + ∑ k ∈ range n, pairTerm i (a + k)) ≤ …
  --> s : … → direction (1 - up) * (0 + ∑ k ∈ range n, pairTerm i (a + k)) ≤ …  ⊢ (long)
  rw [show direction (1 - up) = -direction up by simp [direction, ok.sizes.1]; ring] at s
  --> s : … → -direction up * … ≤ -direction up * …  ⊢ (long)
  rw [sum_congr rfl fun j hj => by rw [same j (by simpa using hj)], ← mul_sum]
  replace c := (c i hi).ne
  --> c : (if negative i = negative a then run i a (a + n - a - 1) 1 9223372036854775808 0 9223372036854775808 0 9223372036854775808 0 else contrary i a (a + n - a - 1) 1 9223372036854775808 0 9223372036854775808 0 9223372036854775808 0) ≠ 0
  --> ⊢ (long)
  have p : 0 ≤ mass (NODES + i) * mass (NODES + a) * if negative i = negative a then 1 else -1 := by
    clear * -; unfold negative; /-> ⊢ 0 ≤ mass (NODES + i) * mass (NODES + a) * if (if mass (NODES + i) < 0 then 1 else 0) = if mass (NODES + a) < 0 then 1 else 0 then 1 else -1 -/ split_ifs <;> first | contradiction | nlinarith
  by_cases d : negative i = negative a <;> simp only [d, if_true, if_false] at c p ⊢
  --> d : negative i = negative a
  --> c : run i a (a + n - a - 1) 1 9223372036854775808 0 9223372036854775808 0 9223372036854775808 0 ≠ 0
  --> p : 0 ≤ mass (NODES + i) * mass (NODES + a) * 1
  --> ⊢ direction up * ((if i < a then 2 else 1) * (mass (NODES + i) * mass (NODES + a) * ∑ i_1 ∈ range n, pairTerm i (a + i_1))) ≤ direction up * (mass (NODES + a) * (↑(if i < a then 2 else 1) * mass (NODES + i) * run i a (a + n - a - 1) 1 9223372036854775808 0 9223372036854775808 0 9223372036854775808 0))
  · split_ifs <;> push_cast <;> linarith only [mul_le_mul_of_nonneg_left (r c) p]
  --> d : ¬negative i = negative a
  --> c : contrary i a (a + n - a - 1) 1 9223372036854775808 0 9223372036854775808 0 9223372036854775808 0 ≠ 0
  --> p : 0 ≤ mass (NODES + i) * mass (NODES + a) * -1
  --> ⊢ direction up * ((if i < a then 2 else 1) * (mass (NODES + i) * mass (NODES + a) * ∑ i_1 ∈ range n, pairTerm i (a + i_1))) ≤ direction up * (mass (NODES + a) * (↑(if i < a then 2 else 1) * mass (NODES + i) * contrary i a (a + n - a - 1) 1 9223372036854775808 0 9223372036854775808 0 9223372036854775808 0))
  · split_ifs <;> push_cast <;> linarith only [mul_le_mul_of_nonneg_left (s c) p]

lemma main_term : direction up * en (fun i : Fin POINTS => mass (NODES + i)) (fun i : Fin POINTS => mass (NODES + i))
    (fun i j => ker 1 (lowered (NODES + i)) (lowered (NODES + j)) - ker 0 (lowered (NODES + i)) (lowered (NODES + j))) ≤ direction up * MAIN := by
  obtain ⟨b0, b1, b⟩ := ok.borders
  --> b0 : border 0 = 0;  b1 : border GROUPS = POINTS
  --> b : ∀ g < GROUPS, border g < border (g + 1) ∧ ∀ n < border (g + 1) - border g, mass (NODES + (border g + n)) = mass (NODES + border g)
  have k (g) (hg : g ≤ GROUPS) (hb : border g ≤ POINTS) :
      direction up * ∑ i ∈ range (border g), ∑ j ∈ range (border g), mass (NODES + i) * mass (NODES + j) * pairTerm i j ≤
        direction up * ∑ g ∈ range g, mass (NODES + border g) * groups g := by
    induction g with
    --> hg : 0 ≤ GROUPS;  hb : border 0 ≤ POINTS
    --> ⊢ direction up * ∑ i ∈ range (border 0), ∑ j ∈ range (border 0), … ≤ direction up * ∑ g ∈ range 0, mass (NODES + border g) * groups g
    | zero => simp [b0]
    | succ g ih =>
      --> ih : g ≤ GROUPS → border g ≤ POINTS → direction up * ∑ i ∈ range (border g), ∑ j ∈ range (border g), mass (NODES + i) * mass (NODES + j) * pairTerm i j ≤ direction up * ∑ g ∈ range g, mass (NODES + border g) * groups g
      --> hg : g + 1 ≤ GROUPS;  hb : border (g + 1) ≤ POINTS
      --> ⊢ direction up * ∑ i ∈ range (border (g + 1)), ∑ j ∈ range (border (g + 1)), … ≤ direction up * ∑ g ∈ range (g + 1), mass (NODES + border g) * groups g
      obtain ⟨lt, same⟩ := b g hg
      --> lt : border g < border (g + 1)
      --> same : ∀ n < border (g + 1) - border g, mass (NODES + (border g + n)) = mass (NODES + border g)
      rw [sum_range_succ, groups]
      --> ⊢ … ≤ direction up * (∑ x ∈ range g, mass (NODES + border x) * groups x + mass (NODES + border g) * group (border g) (border (g + 1)))
      linarith [ih (by omega) (by omega), ok.group_spec lt hb same (abs_pos.1 (ok.finished g hg))]
  have := k _ le_rfl b1.le
  --> this : direction up * ∑ i ∈ range (border GROUPS), ∑ j ∈ range (border GROUPS), mass (NODES + i) * mass (NODES + j) * pairTerm i j ≤ direction up * ∑ g ∈ range GROUPS, mass (NODES + border g) * groups g
  simp only [b1, sum_range (n := POINTS), pairTerm, mul_sub _ _ BIAS, sum_sub_distrib, mul_left_comm _ (32 : ℝ), ← mul_sum, ← sum_mul] at this
  --> this : direction up * (32 * ∑ i, ∑ i_1, mass (NODES + ↑i) * mass (NODES + ↑i_1) * (ker 1 (lowered (NODES + ↑i)) (lowered (NODES + ↑i_1)) - ker 0 (lowered (NODES + ↑i)) (lowered (NODES + ↑i_1))) - ((∑ i, mass (NODES + ↑i)) * ∑ i, mass (NODES + ↑i)) * BIAS) ≤ …
  rw [MAIN, en, sum_range (n := POINTS)]; /-> ⊢ direction up * ∑ i, ∑ j, mass (NODES + ↑i) * mass (NODES + ↑j) * (… - …) ≤ direction up * ((∑ g ∈ range GROUPS, mass (NODES + border g) * groups g + BIAS * (∑ i, mass (NODES + ↑i)) ^ 2) / 32) -/ linarith

end Ok

theorem directed (h : Facts) : direction up * value ≤ direction up * TARGET := by
  obtain ⟨ok, h⟩ := ok_of h
  --> ok : Ok;  h : 1 / 10 ^ 9 < Chance.law.real {d | Pass d}
  have p := plausible h
  --> p : Plausible Pass
  have s : Plausible (sketches · = 1) := p.part 1 fun d h => h.small
  have r := rate (fun x ⟨b, h, k⟩ => ⟨b, h.trans_le ok.sizes.2.2, k⟩) (ok.summed p) ok.short ok.universal.comparable
    (fun n : Fin NODES => ok.atom_pos (Nat.lt_add_right _ n.2)) (ok.eta s) (ok.xi s)
  --> r : Rate ((∑ i, mass ↑i) ^ 2) (en (fun i => mass (NODES + ↑i)) (fun i => mass (NODES + ↑i)) fun i j => ker 1 (lowered (NODES + ↑i)) (lowered (NODES + ↑j)) - ker 0 (lowered (NODES + ↑i)) (lowered (NODES + ↑j))) (↑(LENGTH + 1) * TAIL * (certified 1 * certified 1) + 2 * certified 0 * (certified 1 + certified 0))
  rw [← sum_range mass, ← TOTAL] at r
  --> r : Rate TOTAL … …
  refine r.value (by rcases up_cases with h | h <;> norm_num [Directed, direction, corner_eq, CORNER, h]) ok.universal.comparable ok.bound.1 ?_
  --> ⊢ (direction up * en (fun i => mass (NODES + ↑i)) (fun i => mass (NODES + ↑i)) fun i j => ker 1 (lowered (NODES + ↑i)) (lowered (NODES + ↑j)) - ker 0 (lowered (NODES + ↑i)) (lowered (NODES + ↑j))) + (↑(LENGTH + 1) * TAIL * (certified 1 * certified 1) + 2 * certified 0 * (certified 1 + certified 0)) ≤ direction up * (2 * TOTAL * TARGET)
  have t := ok.bound.1; have b := ok.bound.2
  --> t : 0 < TOTAL;  b : ERROR / TOTAL ≤ (2 * ↑up - 1) * (2 * TARGET - MAIN / TOTAL)
  rw [← direction] at b; field_simp at b; rw [ERROR] at b
  --> b : ↑(LENGTH + 1) * TAIL * (certified 1 * certified 1) + 2 * certified 0 * (certified 1 + certified 0) ≤ direction up * (TOTAL * 2 * TARGET - MAIN)
  linarith [ok.main_term]

theorem upper {b} (h : up = 1) (e : TARGET = b) (f : Facts) : Upper b := by
  have := directed f; norm_num [direction, h, e] at this; /-> this : value ≤ b -/ exact this

theorem lower {b} (h : up = 0) (e : TARGET = b) (f : Facts) : Lower b := by
  have := directed f; norm_num [direction, h, e] at this; /-> this : b ≤ value -/ exact this

end Copolymer
end
end

section -- C.Final


theorem main : Facts → Lower (0.2687977519254048185489293030745134) :=
  Copolymer.lower rfl (by norm_num [Numerics.TARGET])

end
```

## Numerical facts for the upper bound

The proof assumes some finite numerical facts, as the proposition `Facts`, with their definitions in the namespace `Numerics`. They were checked in ball arithmetic by a generated program, which isn't shown.

Some assertions are random. `Passes d` says that those hold for a draw `d` of independent uniform numbers, whose law is `Chance.law`. Of them, `Facts` says only that they hold with probability above 10⁻⁹.

## Proof for the upper bound

What is the same as in the lower bound's proof, or nearly so, is left out.

```lean
-- Left out here: 559 repetitive declarations (dead₁, dead₂, dead₃, …, lower).
section


theorem main : Facts → Upper (0.2687977519254048185489294122494181) :=
  Copolymer.upper rfl (by norm_num [Numerics.TARGET])

end
```
